# C₂H⁵⁺: total scattering: bounds proved in Lean

## Problem

I want rigorous lower and upper bounds on the total X-ray scattering intensity, averaged over orientations, in the ground state of C₂H⁵⁺ in a linear arrangement. That is the mean of Σ sin(q rᵢⱼ)/(q rᵢⱼ) over all i and j, where each term with i = j counts as 1 and q = 4.2 bohr⁻¹. The Hamiltonian is the nonrelativistic Coulomb one, with fixed point nuclei, whose positions the Lean file below gives in bohr. If the lowest level is degenerate, I want the least value over its real wave functions.

## Result

The exact value is between 9.11866 and 11.34755. The bounds differ by 20% of the upper one.

## The claim in Lean 4

```lean
import Mathlib

open MeasureTheory

abbrev Space := EuclideanSpace ℝ (Fin 3)

/-- `N` quantum particles: their masses, their potential energy, and a condition on their wave function. -/
structure Particles (N : ℕ) where
  mass : Fin N → ℝ
  potential : (Fin N → Space) → ℝ
  Allowed : ((Fin N → Space) → ℝ) → Prop

def Particles.IsState {N : ℕ} (S : Particles N) (ψ : (Fin N → Space) → ℝ) : Prop :=
  ContDiff ℝ (⊤ : ℕ∞) ψ ∧ HasCompactSupport ψ ∧ S.Allowed ψ ∧ ∫ x, ψ x ^ 2 = 1

noncomputable def kinetic {N : ℕ} (mass : Fin N → ℝ) (ψ : (Fin N → Space) → ℝ)
    (x : Fin N → Space) : ℝ :=
  ∑ i, ∑ k, fderiv ℝ ψ x (Pi.single i (EuclideanSpace.single k 1)) ^ 2 / (2 * mass i)

noncomputable def Particles.energy {N : ℕ} (S : Particles N) (ψ : (Fin N → Space) → ℝ) : ℝ :=
  ∫ x, (kinetic S.mass ψ x + S.potential x * ψ x ^ 2)

noncomputable def Particles.groundEnergy {N : ℕ} (S : Particles N) : ℝ :=
  sInf (S.energy '' {ψ | S.IsState ψ})

/-- The Pauli principle for electrons, of which the first `up` have spin up and the rest spin down. -/
def Pauli {N : ℕ} (up : ℕ) (ψ : (Fin N → Space) → ℝ) : Prop :=
  ∀ i j : Fin N, i ≠ j → (i.val < up ↔ j.val < up) → ∀ x, ψ (x ∘ Equiv.swap i j) = -ψ x

/-- The Coulomb energy of electrons at `x`, among nuclei given as (charge, position). -/
noncomputable def coulomb {N : ℕ} (nuclei : List (ℝ × Space)) (x : Fin N → Space) : ℝ :=
  ∑ i, ((∑ j ∈ Finset.Iio i, 1 / ‖x i - x j‖) - (nuclei.map fun n => n.1 / ‖x i - n.2‖).sum)

/-- The Coulomb repulsion of the nuclei, with each pair counted once. -/
noncomputable def nuclearRepulsion : List (ℝ × Space) → ℝ
  | [] => 0
  | n :: rest => (rest.map fun m => n.1 * m.1 / ‖n.2 - m.2‖).sum + nuclearRepulsion rest

/-- `N` electrons, `up` of them with spin up, among fixed nuclei. -/
noncomputable def molecule (N up : ℕ) (nuclei : List (ℝ × Space)) : Particles N where
  mass _ := 1
  potential x := coulomb nuclei x + nuclearRepulsion nuclei
  Allowed := Pauli up

/-- The same particles, with a further condition on their wave function. -/
def Particles.restrict {N : ℕ} (S : Particles N) (P : ((Fin N → Space) → ℝ) → Prop) : Particles N :=
  { S with Allowed := fun ψ => S.Allowed ψ ∧ P ψ }

/-- The same particles, with `V` added to their potential energy. -/
def Particles.perturb {N : ℕ} (S : Particles N) (V : (Fin N → Space) → ℝ) : Particles N :=
  { S with potential := fun x => S.potential x + V x }

/-- The energy levels, by the min-max principle. They are counted from 0, with multiplicity. -/
noncomputable def Particles.level {N : ℕ} (S : Particles N) (k : ℕ) : ℝ :=
  sInf {E | ∃ ψ : Fin (k + 1) → (Fin N → Space) → ℝ, ∀ c : Fin (k + 1) → ℝ, ∑ a, c a ^ 2 = 1 →
    S.IsState (∑ a, c a • ψ a) ∧ S.energy (∑ a, c a • ψ a) ≤ E}

noncomputable def mean {N : ℕ} (f ψ : (Fin N → Space) → ℝ) : ℝ :=
  ∫ x, f x * ψ x ^ 2

/-- The value of `A` in the ground state, or its least value if there are several: the lower limit of
`A ψ` as the energy of `ψ` tends to the lowest. -/
noncomputable def Particles.groundValue {N : ℕ} (S : Particles N) (A : ((Fin N → Space) → ℝ) → ℝ) : ℝ :=
  sSup {a | ∃ ε > 0, ∀ ψ, S.IsState ψ → S.energy ψ ≤ S.groundEnergy + ε → a ≤ A ψ}

noncomputable def nuclei : List (ℝ × Space) :=
  [(6, !₂[0, 0, -1.286]), (6, !₂[0, 0, 1.889]), (1, !₂[0, 0, -3.621])]

noncomputable def quantity : ℝ :=
  (molecule 8 4 nuclei).groundValue (mean fun x => ∑ i, ∑ j, Real.sinc (4.2 * ‖x i - x j‖))

def Claim (bound : ℝ) : Prop :=
  bound ≤ quantity
```

## Numerical facts

These assertions were checked in ball arithmetic. The proof assumes them, as the proposition `Facts` about exact real numbers, with their definitions in the namespace `Numerics`. A body of `...` stands for an array in the certificate.

```python
def nt(i0: Nat) -> Nat: ...
def npr() -> Nat: ...
def pm(i0: Nat) -> Nat: ...
def pai(i0: Nat) -> Nat: ...
def pzi(i0: Nat) -> Nat: ...
def nal() -> Nat: ...
def nau() -> Nat: ...
def nzf() -> Nat: ...
def nf() -> Nat: ...
def fm(i0: Nat) -> Nat: ...
def fs(i0: Nat) -> Nat: ...
def fn(i0: Nat) -> Nat: ...
def fo(i0: Nat) -> Nat: ...
def zo(i0: Nat, i1: Nat) -> Nat: ...
def zto(i0: Nat) -> Nat: ...
def ztz(i0: Nat) -> Nat: ...
def ztt(i0: Nat) -> Nat: ...
def gid(i0: Nat, i1: Nat) -> Nat: ...
def go(i0: Nat) -> Nat: ...
def gp(i0: Nat) -> Nat: ...
def no(i0: Nat, i1: Nat) -> Nat: ...
def u0(i0: Nat, i1: Nat) -> Nat: ...
def orb(i0: Nat, i1: Nat, i2: Nat) -> Nat: ...
def xf(i0: Nat, i1: Nat, i2: Nat) -> Nat: ...
def kmax() -> Nat: ...
def MM(i0: Nat) -> Nat: ...
def Mx() -> Nat: ...
def om(i0: Nat, i1: Nat) -> Nat: ...
def oi(i0: Nat, i1: Nat) -> Nat: ...
def oo(i0: Nat, i1: Nat) -> Nat: ...
def ng(i0: Nat) -> Nat: ...
def ktd(i0: Nat, i1: Nat) -> Real: ...
def kad(i0: Nat, i1: Nat) -> Real: ...
def kr(i0: Nat, i1: Nat) -> Real: ...
def ki(i0: Nat, i1: Nat) -> Real: ...
def ald(i0: Nat) -> Real: ...
def zbd(i0: Nat) -> Real: ...
def zc(i0: Nat) -> Real: ...
def co(i0: Nat) -> Real: ...
def YY(i0: Nat, i1: Nat, i2: Nat, i3: Nat) -> Real: ...
def DD(i0: Nat, i1: Nat, i2: Nat, i3: Nat) -> Real: ...
def aa() -> Real: ...
def kk() -> Real: ...
def rho() -> Real: ...
def eta(i0: Nat) -> Real: ...
def kap(i0: Nat) -> Real: ...
def sig(i0: Nat) -> Real: ...
def knot(i0: Nat, i1: Nat) -> Real: ...
def Eup() -> Real: ...
cpi=pi
@table(3,40)
def kt(s: Nat, t: Nat) -> Real:
    return 0 if t==0 else abs(ktd(s,t))
@table(3,40)
def ka(s: Nat, t: Nat) -> Real:
    return 0 if s==2 else arctan(kad(s,t))
@table(3,40)
def tre(s: Nat, t: Nat) -> Real:
    return kt(s,t)*cos(ka(s,t))
@table(3,40)
def tim(s: Nat, t: Nat) -> Real:
    return kt(s,t)*sin(ka(s,t))
eps=(1/2-aa())/52
def Kv(s: Nat, v: Real) -> Real:
    return sum(exp(-tre(s,t)*v)*(kr(s,t)*cos(tim(s,t)*v)+ki(s,t)*sin(tim(s,t)*v)) for t in range(nt(s)))
def Kd(s: Nat, v: Real) -> Real:
    return sum(exp(-tre(s,t)*v)*((kr(s,t)*tre(s,t)-ki(s,t)*tim(s,t))*cos(tim(s,t)*v)+(kr(s,t)*tim(s,t)+ki(s,t)*tre(s,t))*sin(tim(s,t)*v)) for t in range(nt(s)))
def Ke(s: Nat, v: Real, h: Real) -> Real:
    return abs(Kd(s,v))*h+sum((abs(kr(s,t))+abs(ki(s,t)))*exp(-tre(s,t)*v)*((kt(s,t)*h)**2*exp(kt(s,t)*h)) for t in range(nt(s)))
def grid(s: Nat, i: Nat) -> Real:
    return 0 if i==0 else abs(knot(s,i//256)+(knot(s,i//256+1)-knot(s,i//256))*(i%256)/256)
def Kt(s: Nat) -> Real:
    return sum(0 if t==0 else (abs(kr(s,t))+abs(ki(s,t)))*exp(-tre(s,t)*grid(s,ng(s))**2) for t in range(nt(s)))
def chk(s: Nat, a: Real, b: Real, v: Real, e: Real) -> Real:
    return min(v-e,(v-e)*(1+kap(s)*sin(4.2*a)-abs(kap(s))*(4.2*(b-a))+sig(s)*a)-b) if s<2 else min(min(v-e-rho()/13,(v-e-rho()/13)*a**2+eps-b),14*aa()*kk()-(13*(v+e)+aa()*kk()**2)*b)
assert 0<aa() and 0<kk() and 0<eps and 0<nt(2) and 1<=(kr(2,0)-Kt(2)-rho()/13)*grid(2,ng(2)) and 13*(kr(2,0)+Kt(2))+aa()*kk()**2<=0
assert all(0<eta(s) and 0<sig(s) and abs(kap(s))<=1 and 0<nt(s) and 1<=(kr(s,0)-Kt(s))*sig(s) for s in range(2))
assert all(0<=chk(s,grid(s,i),grid(s,i+1),Kv(s,grid(s,i)**2),Ke(s,grid(s,i)**2,grid(s,i+1)**2-grid(s,i)**2)) for s in range(3) for i in range(ng(s)))
@table(nal())
def al(i: Nat) -> Real:
    return max(ald(i),1/1024)
@table(nzf())
def zb(i: Nat) -> Real:
    return max(zbd(i),1/1024)
assert all(fs(f)+c<npr() and pm(fs(f)+c)==fm(f) for f in range(nf()) for c in range(fn(f)))
def ont(o: Nat) -> Nat:
    return 2+nt(2) if o<3 else 3 if o==3 else 2
def oc(o: Nat, t: Nat) -> Real:
    return (aa() if o<3 else 0 if o==3 else 1) if t<2 else 1 if o==3 else -13*kr(2,t-2)
def pos(o: Nat) -> Real:
    return -1.286 if o==0 else 1.889 if o==1 else -3.621
@table(3)
def wt(o: Nat) -> Real:
    return 6/13 if o<2 else 1/13
assert all(go(gid(o,i))==o and gp(gid(o,i))==i and all(zto(zo(o,pzi(i))+t)==o and ztz(zo(o,pzi(i))+t)==pzi(i) and ztt(zo(o,pzi(i))+t)==t for t in range(ont(o))) for o in range(5) for i in range(npr()))
def rp0(m: Nat, a: Real, t: Nat) -> Real:
    return 4*a*(real(m)+1) if t==0 else 1
def rp1(a: Real, t: Nat) -> Real:
    return -4*a**2 if t==0 else 0
def zq0(b: Real, t: Nat) -> Real:
    return 2*b if t==1 else 1
def zq2(b: Real, t: Nat) -> Real:
    return -4*b**2 if t==1 else 0
def mom(n: Nat, a: Real) -> Real:
    return pi*factorial(n)/a**(n+1)
def rint(m: Nat, p: Real, q: Real, u: Real, v: Real, a: Real) -> Real:
    return p*u*mom(m,a)+(p*v+q*u)*mom(m+1,a)+q*v*mom(m+2,a)
def R1f(m: Nat, i: Nat, j: Nat, t: Nat, u: Nat) -> Real:
    return rint(m,rp0(m,al(i),t),rp1(al(i),t),rp0(m,al(j),u),rp1(al(j),u),(al(i)+kt(2,t-2))+(al(j)+kt(2,u-2)))
@table(6,nau(),nau(),ont(0),ont(0))
def R1T(m: Nat, i: Nat, j: Nat, t: Nat, u: Nat) -> Real:
    return R1f(m,i,j,t,u)
def zint(p: Real, q: Real, b: Real, c: Real, t: Real, r: Real, P: Real, Q: Real, B: Real, C: Real, T: Real, R: Real) -> Real:
    w=b+t+B+T
    z=(b*c+t*r+B*C+T*R)/w
    u=p+q*(z-c)**2
    v=P+Q*(z-C)**2
    return exp(-(b*(z-c)**2+t*(z-r)**2+B*(z-C)**2+T*(z-R)**2))*(sqrt(pi/w)*(u*v+(u*Q+v*q+4*q*Q*(z-c)*(z-C))/(2*w)+3*(q*Q)/(4*w**2)))
def zfast(p: Real, b: Real, c: Real, t: Real, r: Real, P: Real, B: Real, C: Real, T: Real, R: Real) -> Real:
    w=b+t+B+T
    z=(b*c+t*r+B*C+T*R)/w
    u=z-c
    v=z-r
    U=z-C
    V=z-R
    return exp(-(b*(u*u)+t*(v*v)+B*(U*U)+T*(V*V)))*(sqrt(cpi/w)*(p*P))
def zinf(p: Real, q: Real, b: Real, c: Real, t: Real, r: Real, P: Real, Q: Real, B: Real, C: Real, T: Real, R: Real) -> Real:
    return zfast(p,b,c,t,r,P,B,C,T,R) if q==0 and Q==0 else zint(p,q,b,c,t,r,P,Q,B,C,T,R)
def Z1g(o: Nat, i: Nat, t: Nat, O: Nat, j: Nat, u: Nat) -> Real:
    return oc(o,t)*oc(O,u)*zinf(zq0(zb(i),t),zq2(zb(i),t),zb(i),zc(i),kt(2,t-2),pos(o),zq0(zb(j),u),zq2(zb(j),u),zb(j),zc(j),kt(2,u-2),pos(O))
def Z1f(x: Nat, y: Nat) -> Real:
    return Z1g(zto(x),ztz(x),ztt(x),zto(y),ztz(y),ztt(y))
def Z1n() -> Nat: ...
def Z1lo(i0: Nat) -> Nat: ...
def Z1hi(i0: Nat) -> Nat: ...
@table(Z1n()+1)
def Z1st(x: Nat) -> Nat:
    return 4096 if x==0 else Z1st(x-1)+(Z1hi(x-1)-Z1lo(x-1)+31)//32
def Z1bs(k: Nat, c: Nat, x: Nat) -> Nat:
    return x if k==0 else Z1bs(k-1,c,x+2**(k-1) if x+2**(k-1)<Z1n() and Z1st(x+2**(k-1))<=c else x)
@table(Z1st(Z1n())+1)
def Z1row(c: Nat) -> Nat:
    return Z1bs(18,c,0)
@table(Z1n())
def Z1of(x: Nat) -> Nat:
    return 32*Z1st(x)-Z1lo(x)
@table(32*Z1st(Z1n()))
def Z1T(k: Nat) -> Real:
    x=Z1row(k//32)
    return Z1f(x,k-Z1of(x)) if Z1of(x)<=k and k-Z1of(x)<Z1hi(x) else 0
def Z1(x: Nat, y: Nat) -> Real:
    return Z1T(Z1of(x)+y) if y<Z1hi(x) and Z1row((Z1of(x)+y)//32)==x else Z1f(x,y)
def G1g(o: Nat, a: Nat, O: Nat, b: Nat) -> Real:
    m=pm(a)
    i=pai(a)
    j=pai(b)
    x=zo(o,pzi(a))
    y=zo(O,pzi(b))
    return sum((R1T(m,i,j,t,u) if i<nau() and j<nau() else R1f(m,i,j,t,u))*Z1(x+t,y+u) for t in range(ont(o)) for u in range(ont(O)))
def G1f(x: Nat, y: Nat) -> Real:
    return G1g(go(x),gp(x),go(y),gp(y))
def G1n() -> Nat: ...
def G1lo(i0: Nat) -> Nat: ...
def G1hi(i0: Nat) -> Nat: ...
@table(G1n()+1)
def G1st(x: Nat) -> Nat:
    return 4096 if x==0 else G1st(x-1)+(G1hi(x-1)-G1lo(x-1)+31)//32
def G1bs(k: Nat, c: Nat, x: Nat) -> Nat:
    return x if k==0 else G1bs(k-1,c,x+2**(k-1) if x+2**(k-1)<G1n() and G1st(x+2**(k-1))<=c else x)
@table(G1st(G1n())+1)
def G1row(c: Nat) -> Nat:
    return G1bs(18,c,0)
@table(G1n())
def G1of(x: Nat) -> Nat:
    return 32*G1st(x)-G1lo(x)
@table(32*G1st(G1n()))
def G1T(k: Nat) -> Real:
    x=G1row(k//32)
    return G1f(x,k-G1of(x)) if G1of(x)<=k and k-G1of(x)<G1hi(x) else 0
def G1(x: Nat, y: Nat) -> Real:
    return G1T(G1of(x)+y) if y<G1hi(x) and G1row((G1of(x)+y)//32)==x else G1f(x,y)
def G1s(x: Nat, y: Nat) -> Real:
    return G1(x,y) if y<=x else G1(y,x)
def HTf(x: Nat, y: Nat) -> Real:
    b0=fo(x//5)
    b1=fs(x//5)
    return sum(co(b0+c)*G1s(gid(x%5,b1+c),y) for c in range(fn(x//5)))
def HTn() -> Nat: ...
def HTlo(i0: Nat) -> Nat: ...
def HThi(i0: Nat) -> Nat: ...
@table(HTn()+1)
def HTst(x: Nat) -> Nat:
    return 4096 if x==0 else HTst(x-1)+(HThi(x-1)-HTlo(x-1)+31)//32
def HTbs(k: Nat, c: Nat, x: Nat) -> Nat:
    return x if k==0 else HTbs(k-1,c,x+2**(k-1) if x+2**(k-1)<HTn() and HTst(x+2**(k-1))<=c else x)
@table(HTst(HTn())+1)
def HTrow(c: Nat) -> Nat:
    return HTbs(18,c,0)
@table(HTn())
def HTof(x: Nat) -> Nat:
    return 32*HTst(x)-HTlo(x)
@table(32*HTst(HTn()))
def HTT(k: Nat) -> Real:
    x=HTrow(k//32)
    return HTf(x,k-HTof(x)) if HTof(x)<=k and k-HTof(x)<HThi(x) else 0
def HT(x: Nat, y: Nat) -> Real:
    return HTT(HTof(x)+y) if y<HThi(x) and HTrow((HTof(x)+y)//32)==x else HTf(x,y)
def GR(o: Nat, f: Nat, O: Nat, g: Nat) -> Real:
    b0=fo(g)
    b1=fs(g)
    return sum(co(b0+c)*HT(5*f+o,gid(O,b1+c)) for c in range(fn(g)))
def ab(u: Nat) -> Nat:
    return (u-5)+(5-u)
def nd(m: Nat) -> Nat:
    return (6-m)*(7-m)//2
def nk(s: Nat, m: Nat) -> Nat:
    return 3*nd(m)+no(s,m)
def Fo(m: Nat, j: Nat) -> Nat:
    return j//nd(m) if j<3*nd(m) else 3
def Ff(s: Nat, m: Nat, j: Nat) -> Nat:
    return u0(m,j) if j<3*nd(m) else orb(s,m,j-3*nd(m))
assert all(u0(m,j)<nf() and fm(u0(m,j))==m for m in range(6) for j in range(3*nd(m)))
assert all(orb(s,m,j)<nf() and fm(orb(s,m,j))==m for s in range(3) for m in range(6) for j in range(no(s,m)))
assert all(xf(s,m,j)<nf() and fm(xf(s,m,j))==m for s in range(2) for m in range(6) for j in range(nk(s,m)))
assert all(psd(nd(m),lambda i,j: -GR(o,u0(m,o*nd(m)+i),3,u0(m,o*nd(m)+j))-(real(1) if i==j else 0)) for o in range(3) for m in range(6))
@table(2,6,kmax(),kmax())
def LFF(s: Nat, m: Nat, i: Nat, j: Nat) -> Real:
    return GR(Fo(m,i),Ff(s,m,i),Fo(m,j),Ff(s,m,j)) if i<nk(s,m) and j<nk(s,m) else 0
@table(2,6,kmax(),kmax())
def LFR(s: Nat, m: Nat, i: Nat, j: Nat) -> Real:
    return sum(wt(o)*GR(Fo(m,i),Ff(s,m,i),o,xf(s,m,j)) for o in range(3))-sum(YY(s,m,l,j)*LFF(s,m,i,l) for l in range(nk(s,m))) if i<nk(s,m) and j<nk(s,m) else 0
@table(2,6,kmax(),kmax())
def LGF(s: Nat, m: Nat, i: Nat, j: Nat) -> Real:
    return sum(wt(o)*GR(o,xf(s,m,i),Fo(m,j),Ff(s,m,j)) for o in range(3)) if i<nk(s,m) and j<nk(s,m) else 0
@table(2,6,kmax(),kmax())
def LO(s: Nat, m: Nat, i: Nat, j: Nat) -> Real:
    return (real(1) if i==j else 0)-GR(Fo(m,i),Ff(s,m,i),3,xf(s,m,j)) if i<nk(s,m) and j<nk(s,m) else 0
def LRR(s: Nat, m: Nat, i: Nat, j: Nat) -> Real:
    return sum(wt(O)*sum(wt(o)*GR(o,xf(s,m,i),O,xf(s,m,j)) for o in range(3)) for O in range(3))-sum(YY(s,m,l,j)*LGF(s,m,i,l) for l in range(nk(s,m)))-sum(YY(s,m,l,i)*LFR(s,m,l,j) for l in range(nk(s,m)))
def LM(s: Nat, m: Nat, i: Nat, j: Nat) -> Real:
    return 2*YY(s,m,i,j)-sum(wt(o)*GR(o,xf(s,m,i),3,xf(s,m,j)) for o in range(3))-sum(wt(o)*sum(LO(s,m,o*nd(m)+l,i)*LO(s,m,o*nd(m)+l,j) for l in range(nd(m))) for o in range(3))-1/eta(s)*LRR(s,m,i,j)-(DD(s,m,i-3*nd(m),j-3*nd(m)) if 3*nd(m)<=i and 3*nd(m)<=j else 0)
assert all(psd(nk(s,m),lambda i,j: LM(s,m,i,j)) for s in range(2) for m in range(6))
assert all(om(s,p)<11 and oi(s,p)<no(s,ab(om(s,p))) and oo(s,om(s,p))+oi(s,p)==p for s in range(3) for p in range(MM(s)))
assert all(oo(s,u)+i<MM(s) and om(s,oo(s,u)+i)==u and oi(s,oo(s,u)+i)==i for s in range(2) for u in range(11) for i in range(no(s,ab(u))))
def ofn(s: Nat, p: Nat) -> Nat:
    return orb(s,ab(om(s,p)),oi(s,p))
def OG(s: Nat, o: Nat, p: Nat, q: Nat) -> Real:
    return GR(o,ofn(s,p),3,ofn(s,q)) if om(s,p)==om(s,q) else 0
assert all(psd(MM(s),lambda i,j: (real(1) if i==j else 0)-OG(s,3,i,j)) for s in range(2))
# two-electron integrals
def n0() -> Nat: ...
def n1() -> Nat: ...
def n2() -> Nat: ...
def xs(i0: Nat) -> Nat: ...
def xd(i0: Nat) -> Nat: ...
def xa(i0: Nat) -> Nat: ...
def xc(i0: Nat) -> Nat: ...
def xz(i0: Nat) -> Nat: ...
def xr(i0: Nat) -> Nat: ...
def us(i0: Nat) -> Nat: ...
def ud(i0: Nat) -> Nat: ...
def ua(i0: Nat) -> Nat: ...
def ur(i0: Nat) -> Nat: ...
def vs(i0: Nat) -> Nat: ...
def vd(i0: Nat) -> Nat: ...
def vp(i0: Nat) -> Nat: ...
def vr(i0: Nat) -> Nat: ...
def ix0(i0: Nat, i1: Nat, i2: Nat) -> Nat: ...
def ix1(i0: Nat, i1: Nat, i2: Nat) -> Nat: ...
def ix2(i0: Nat, i1: Nat, i2: Nat) -> Nat: ...
def rs(i0: Nat) -> Nat: ...
def rj(i0: Nat) -> Nat: ...
def rd(i0: Nat) -> Nat: ...
def ra1(i0: Nat) -> Nat: ...
def ra2(i0: Nat) -> Nat: ...
def zs(i0: Nat) -> Nat: ...
def za1(i0: Nat) -> Nat: ...
def za2(i0: Nat) -> Nat: ...
def lre(x: Real, y: Real) -> Real:
    return log(x*x+y*y)/2
def lang(x: Real, y: Real) -> Real:
    return arctan(y/x)
def Are(a: Real, b: Real, x: Real, y: Real) -> Real:
    return a+b-b*b*x/(x*x+y*y)
def Aim(b: Real, x: Real, y: Real) -> Real:
    return b*b*y/(x*x+y*y)
def cis(e: Nat, x: Real, y: Real) -> Real:
    return exp(x)*(cos(y) if e==0 else sin(y))
def R2g(s: Nat, t: Nat, e: Nat, j: Nat, k: Nat, d: Nat, a: Real, b: Real) -> Real:
    x=b+tre(s,t)
    y=tim(s,t)
    u=Are(a,b,x,y)
    v=Aim(b,x,y)
    return sum(choose(k,l)*choose(k+d,l)*factorial(l)*factorial(j+d+(k-l))*pi**2*kt(s,t)**((k-l)+(k+d-l))*cis(e,-(real(k+(k+d)-l+1)*lre(x,y))-real(j+d+(k-l)+1)*lre(u,v),real((k-l)+(k+d-l))*ka(s,t)-real(k+(k+d)-l+1)*lang(x,y)-real(j+d+(k-l)+1)*lang(u,v)) for l in range(k+1))
def Z2g(s: Nat, t: Nat, e: Nat, a: Real, b: Real, d: Real, k: Real) -> Real:
    x=b+tre(s,t)
    y=tim(s,t)
    u=Are(a,b,x,y)
    v=Aim(b,x,y)
    w=u*u+v*v
    X=-k-d**2*(a-a*a*u/w)-(lre(x,y)+lre(u,v))/2
    Y=-(d**2*(a*a*v/w))-(lang(x,y)+lang(u,v))/2
    return pi*(kr(s,t)*cis(0,X,Y)-ki(s,t)*cis(1,X,Y) if e==0 else kr(s,t)*cis(1,X,Y)+ki(s,t)*cis(0,X,Y))
def zm(i: Nat, j: Nat) -> Real:
    return (zb(i)*zc(i)+zb(j)*zc(j))/(zb(i)+zb(j))
def zk(i: Nat, j: Nat) -> Real:
    return zb(i)*zb(j)/(zb(i)+zb(j))*(zc(i)-zc(j))**2
def RRf(x: Nat, y: Nat) -> Real:
    z=y//2//nt(rs(x))
    return R2g(rs(x),y//2%nt(rs(x)),y%2,rj(x),rj(z),rd(x),al(ra1(x))+al(ra2(x)),al(ra1(z))+al(ra2(z)))
def RRn() -> Nat: ...
def RRlo(i0: Nat) -> Nat: ...
def RRhi(i0: Nat) -> Nat: ...
@table(RRn()+1)
def RRst(x: Nat) -> Nat:
    return 4096 if x==0 else RRst(x-1)+(RRhi(x-1)-RRlo(x-1)+31)//32
def RRbs(k: Nat, c: Nat, x: Nat) -> Nat:
    return x if k==0 else RRbs(k-1,c,x+2**(k-1) if x+2**(k-1)<RRn() and RRst(x+2**(k-1))<=c else x)
@table(RRst(RRn())+1)
def RRrow(c: Nat) -> Nat:
    return RRbs(18,c,0)
@table(RRn())
def RRof(x: Nat) -> Nat:
    return 32*RRst(x)-RRlo(x)
@table(32*RRst(RRn()))
def RRT(k: Nat) -> Real:
    x=RRrow(k//32)
    return RRf(x,k-RRof(x)) if RRof(x)<=k and k-RRof(x)<RRhi(x) else 0
def RR(x: Nat, y: Nat) -> Real:
    return RRT(RRof(x)+y) if y<RRhi(x) and RRrow((RRof(x)+y)//32)==x else RRf(x,y)
def ZZf(x: Nat, y: Nat) -> Real:
    z=y//2//nt(zs(x))
    return Z2g(zs(x),y//2%nt(zs(x)),y%2,zb(za1(x))+zb(za2(x)),zb(za1(z))+zb(za2(z)),zm(za1(x),za2(x))-zm(za1(z),za2(z)),zk(za1(x),za2(x))+zk(za1(z),za2(z)))
def ZZn() -> Nat: ...
def ZZlo(i0: Nat) -> Nat: ...
def ZZhi(i0: Nat) -> Nat: ...
@table(ZZn()+1)
def ZZst(x: Nat) -> Nat:
    return 4096 if x==0 else ZZst(x-1)+(ZZhi(x-1)-ZZlo(x-1)+31)//32
def ZZbs(k: Nat, c: Nat, x: Nat) -> Nat:
    return x if k==0 else ZZbs(k-1,c,x+2**(k-1) if x+2**(k-1)<ZZn() and ZZst(x+2**(k-1))<=c else x)
@table(ZZst(ZZn())+1)
def ZZrow(c: Nat) -> Nat:
    return ZZbs(18,c,0)
@table(ZZn())
def ZZof(x: Nat) -> Nat:
    return 32*ZZst(x)-ZZlo(x)
@table(32*ZZst(ZZn()))
def ZZT(k: Nat) -> Real:
    x=ZZrow(k//32)
    return ZZf(x,k-ZZof(x)) if ZZof(x)<=k and k-ZZof(x)<ZZhi(x) else 0
def ZZ(x: Nat, y: Nat) -> Real:
    return ZZT(ZZof(x)+y) if y<ZZhi(x) and ZZrow((ZZof(x)+y)//32)==x else ZZf(x,y)
def E0f(x: Nat, y: Nat) -> Real:
    n=nt(xs(x))
    a=xr(x)
    b=xr(y)
    c=xz(x)
    d=xz(y)
    return sum(RR(a,2*(b*n+t)+0)*ZZ(c,2*(d*n+t)+0)-RR(a,2*(b*n+t)+1)*ZZ(c,2*(d*n+t)+1) for t in range(n))
def E0n() -> Nat: ...
def E0lo(i0: Nat) -> Nat: ...
def E0hi(i0: Nat) -> Nat: ...
@table(E0n()+1)
def E0st(x: Nat) -> Nat:
    return 4096 if x==0 else E0st(x-1)+(E0hi(x-1)-E0lo(x-1)+31)//32
def E0bs(k: Nat, c: Nat, x: Nat) -> Nat:
    return x if k==0 else E0bs(k-1,c,x+2**(k-1) if x+2**(k-1)<E0n() and E0st(x+2**(k-1))<=c else x)
@table(E0st(E0n())+1)
def E0row(c: Nat) -> Nat:
    return E0bs(18,c,0)
@table(E0n())
def E0of(x: Nat) -> Nat:
    return 32*E0st(x)-E0lo(x)
@table(32*E0st(E0n()))
def E0T(k: Nat) -> Real:
    x=E0row(k//32)
    return E0f(x,k-E0of(x)) if E0of(x)<=k and k-E0of(x)<E0hi(x) else 0
def E0(x: Nat, y: Nat) -> Real:
    return E0T(E0of(x)+y) if y<E0hi(x) and E0row((E0of(x)+y)//32)==x else E0f(x,y)
def E0s(x: Nat, y: Nat) -> Real:
    return E0(x,y) if y<=x else E0(y,x)
def E1f(x: Nat, y: Nat) -> Real:
    b0=fo(ur(y))
    b1=fs(ur(y))
    return sum(co(b0+c)*E0s(x,ix0(ud(y),ua(y),b1+c)) for c in range(fn(ur(y))))
def E1n() -> Nat: ...
def E1lo(i0: Nat) -> Nat: ...
def E1hi(i0: Nat) -> Nat: ...
@table(E1n()+1)
def E1st(x: Nat) -> Nat:
    return 4096 if x==0 else E1st(x-1)+(E1hi(x-1)-E1lo(x-1)+31)//32
def E1bs(k: Nat, c: Nat, x: Nat) -> Nat:
    return x if k==0 else E1bs(k-1,c,x+2**(k-1) if x+2**(k-1)<E1n() and E1st(x+2**(k-1))<=c else x)
@table(E1st(E1n())+1)
def E1row(c: Nat) -> Nat:
    return E1bs(18,c,0)
@table(E1n())
def E1of(x: Nat) -> Nat:
    return 32*E1st(x)-E1lo(x)
@table(32*E1st(E1n()))
def E1T(k: Nat) -> Real:
    x=E1row(k//32)
    return E1f(x,k-E1of(x)) if E1of(x)<=k and k-E1of(x)<E1hi(x) else 0
def E1(x: Nat, y: Nat) -> Real:
    return E1T(E1of(x)+y) if y<E1hi(x) and E1row((E1of(x)+y)//32)==x else E1f(x,y)
def E2f(x: Nat, y: Nat) -> Real:
    b0=fo(vp(y))
    b1=fs(vp(y))
    return sum(co(b0+c)*E1(x,ix1(vd(y),vr(y),b1+c)) for c in range(fn(vp(y))))
def E2n() -> Nat: ...
def E2lo(i0: Nat) -> Nat: ...
def E2hi(i0: Nat) -> Nat: ...
@table(E2n()+1)
def E2st(x: Nat) -> Nat:
    return 4096 if x==0 else E2st(x-1)+(E2hi(x-1)-E2lo(x-1)+31)//32
def E2bs(k: Nat, c: Nat, x: Nat) -> Nat:
    return x if k==0 else E2bs(k-1,c,x+2**(k-1) if x+2**(k-1)<E2n() and E2st(x+2**(k-1))<=c else x)
@table(E2st(E2n())+1)
def E2row(c: Nat) -> Nat:
    return E2bs(18,c,0)
@table(E2n())
def E2of(x: Nat) -> Nat:
    return 32*E2st(x)-E2lo(x)
@table(32*E2st(E2n()))
def E2T(k: Nat) -> Real:
    x=E2row(k//32)
    return E2f(x,k-E2of(x)) if E2of(x)<=k and k-E2of(x)<E2hi(x) else 0
def E2(x: Nat, y: Nat) -> Real:
    return E2T(E2of(x)+y) if y<E2hi(x) and E2row((E2of(x)+y)//32)==x else E2f(x,y)
def E3f(x: Nat, y: Nat) -> Real:
    b0=fo(ur(x))
    b1=fs(ur(x))
    return sum(co(b0+c)*E2(ix0(ud(x),ua(x),b1+c),y) for c in range(fn(ur(x))))
def E3n() -> Nat: ...
def E3lo(i0: Nat) -> Nat: ...
def E3hi(i0: Nat) -> Nat: ...
@table(E3n()+1)
def E3st(x: Nat) -> Nat:
    return 4096 if x==0 else E3st(x-1)+(E3hi(x-1)-E3lo(x-1)+31)//32
def E3bs(k: Nat, c: Nat, x: Nat) -> Nat:
    return x if k==0 else E3bs(k-1,c,x+2**(k-1) if x+2**(k-1)<E3n() and E3st(x+2**(k-1))<=c else x)
@table(E3st(E3n())+1)
def E3row(c: Nat) -> Nat:
    return E3bs(18,c,0)
@table(E3n())
def E3of(x: Nat) -> Nat:
    return 32*E3st(x)-E3lo(x)
@table(32*E3st(E3n()))
def E3T(k: Nat) -> Real:
    x=E3row(k//32)
    return E3f(x,k-E3of(x)) if E3of(x)<=k and k-E3of(x)<E3hi(x) else 0
def E3(x: Nat, y: Nat) -> Real:
    return E3T(E3of(x)+y) if y<E3hi(x) and E3row((E3of(x)+y)//32)==x else E3f(x,y)
def E4f(x: Nat, y: Nat) -> Real:
    b0=fo(vp(x))
    b1=fs(vp(x))
    return sum(co(b0+c)*E3(ix1(vd(x),vr(x),b1+c),y) for c in range(fn(vp(x))))
def E4n() -> Nat: ...
def E4lo(i0: Nat) -> Nat: ...
def E4hi(i0: Nat) -> Nat: ...
@table(E4n()+1)
def E4st(x: Nat) -> Nat:
    return 4096 if x==0 else E4st(x-1)+(E4hi(x-1)-E4lo(x-1)+31)//32
def E4bs(k: Nat, c: Nat, x: Nat) -> Nat:
    return x if k==0 else E4bs(k-1,c,x+2**(k-1) if x+2**(k-1)<E4n() and E4st(x+2**(k-1))<=c else x)
@table(E4st(E4n())+1)
def E4row(c: Nat) -> Nat:
    return E4bs(18,c,0)
@table(E4n())
def E4of(x: Nat) -> Nat:
    return 32*E4st(x)-E4lo(x)
@table(32*E4st(E4n()))
def E4T(k: Nat) -> Real:
    x=E4row(k//32)
    return E4f(x,k-E4of(x)) if E4of(x)<=k and k-E4of(x)<E4hi(x) else 0
def E4(x: Nat, y: Nat) -> Real:
    return E4T(E4of(x)+y) if y<E4hi(x) and E4row((E4of(x)+y)//32)==x else E4f(x,y)
def E4s(x: Nat, y: Nat) -> Real:
    return E4(x,y) if y<=x else E4(y,x)
assert all(rs(xr(x))==xs(x) and zs(xz(x))==xs(x) and rd(xr(x))==xd(x) and rj(xr(x))==(pm(xa(x))+pm(xc(x))-xd(x))//2 and al(ra1(xr(x)))+al(ra2(xr(x)))==al(pai(xa(x)))+al(pai(xc(x))) and za1(xz(x))==pzi(xa(x)) and za2(xz(x))==pzi(xc(x)) for x in range(n0()))
assert all(ix0(ud(u),ua(u),fs(ur(u))+c)<n0() and xs(ix0(ud(u),ua(u),fs(ur(u))+c))==us(u) and xd(ix0(ud(u),ua(u),fs(ur(u))+c))==ud(u) and (xa(ix0(ud(u),ua(u),fs(ur(u))+c))==ua(u) and xc(ix0(ud(u),ua(u),fs(ur(u))+c))==fs(ur(u))+c or xc(ix0(ud(u),ua(u),fs(ur(u))+c))==ua(u) and xa(ix0(ud(u),ua(u),fs(ur(u))+c))==fs(ur(u))+c) for u in range(n1()) for c in range(fn(ur(u))))
assert all(ix1(vd(v),vr(v),fs(vp(v))+c)<n1() and us(ix1(vd(v),vr(v),fs(vp(v))+c))==vs(v) and ud(ix1(vd(v),vr(v),fs(vp(v))+c))==vd(v) and ua(ix1(vd(v),vr(v),fs(vp(v))+c))==fs(vp(v))+c and ur(ix1(vd(v),vr(v),fs(vp(v))+c))==vr(v) for v in range(n2()) for c in range(fn(vp(v))))
assert all(ix2(s,p,r)<n2() and vs(ix2(s,p,r))==s and vd(ix2(s,p,r))==(om(s,p)-om(s,r))+(om(s,r)-om(s,p)) and (vp(ix2(s,p,r))==ofn(s,p) and vr(ix2(s,p,r))==ofn(s,r) or vr(ix2(s,p,r))==ofn(s,p) and vp(ix2(s,p,r))==ofn(s,r)) for s in range(3) for p in range(MM(s)) for r in range(MM(s)))
def JJ(s: Nat, p: Nat, q: Nat, r: Nat, t: Nat) -> Real:
    return E4s(ix2(s,p,r),ix2(s,q,t)) if om(s,p)+om(s,q)==om(s,r)+om(s,t) else 0
# trial state
def nst() -> Nat: ...
def ndet() -> Nat: ...
def stg(i0: Nat, i1: Nat) -> Nat: ...
def du(i0: Nat) -> Nat: ...
def dn(i0: Nat) -> Nat: ...
def dc(i0: Nat) -> Real: ...
def pcode(k: Nat) -> Nat:
    return 228 if k==0 else 436 if k==1 else 472 if k==2 else 120 if k==3 else 156 if k==4 else 364 if k==5 else 481 if k==6 else 177 if k==7 else 201 if k==8 else 313 if k==9 else 397 if k==10 else 45 if k==11 else 210 if k==12 else 370 if k==13 else 454 if k==14 else 54 if k==15 else 78 if k==16 else 286 if k==17 else 403 if k==18 else 99 if k==19 else 135 if k==20 else 295 if k==21 else 331 if k==22 else 27 if k==23 else 0
@table(24,5)
def prm(k: Nat, i: Nat) -> Nat:
    return pcode(k)//4**i%4
@table(2)
def sgn(e: Nat) -> Real:
    return 1 if e==0 else -1
th=13/(14*aa()*kk())
@table(MM(2),MM(2))
def TS(p: Nat, q: Nat) -> Real:
    return OG(2,3,p,q)
@table(MM(2),MM(2))
def TH(p: Nat, q: Nat) -> Real:
    return th*sum(wt(o)*OG(2,o,p,q) for o in range(3))+(1/2+14*eps-th*aa())*OG(2,4,p,q)
@table(MM(2),MM(2),MM(2),MM(2))
def TJ(p: Nat, r: Nat, q: Nat, t: Nat) -> Real:
    return JJ(2,p,q,r,t)
@table(nst(),nst())
def SS(a: Nat, b: Nat) -> Real:
    return sum(sgn(prm(k,4))*prod(TS(stg(a,l),stg(b,prm(k,l))) for l in range(4)) for k in range(24))
@table(nst(),nst(),4,4)
def CF(a: Nat, b: Nat, i: Nat, j: Nat) -> Real:
    return sum(sgn(prm(k,4))*prod(1 if l==i else TS(stg(a,l),stg(b,prm(k,l))) for l in range(4)) if prm(k,i)==j else 0 for k in range(24))
@table(nst(),nst())
def HH(a: Nat, b: Nat) -> Real:
    return sum(CF(a,b,i,j)*TH(stg(a,i),stg(b,j)) for i in range(4) for j in range(4))+sum(sgn(prm(k,4))*sum(0 if i==j else TJ(stg(a,i),stg(b,prm(k,i)),stg(a,j),stg(b,prm(k,j)))*prod(1 if l==i or l==j else TS(stg(a,l),stg(b,prm(k,l))) for l in range(4)) for i in range(4) for j in range(4)) for k in range(24))/2
def HD(a: Nat, b: Nat, c: Nat, d: Nat) -> Real:
    return HH(a,b)*SS(c,d)+SS(a,b)*HH(c,d)+sum(CF(a,b,i,j)*sum(CF(c,d,k,l)*TJ(stg(a,i),stg(b,j),stg(c,k),stg(d,l)) for k in range(4) for l in range(4)) for i in range(4) for j in range(4))
TN=sum(dc(i)*dc(j)*(SS(du(i),du(j))*SS(dn(i),dn(j))) for i in range(ndet()) for j in range(ndet()))
TE=sum(dc(i)*dc(j)*HD(du(i),du(j),dn(i),dn(j)) for i in range(ndet()) for j in range(ndet()))
TC=8*th*aa()*kk()**2+28*rho()/13
assert all(stg(du(i),l)<MM(2) and stg(dn(i),l)<MM(2) for i in range(ndet()) for l in range(4))
assert 0<TN and show(TE/TN-TC)<=Eup()
# many-body certificate
def gi(i0: Nat, i1: Nat, i2: Nat) -> Nat: ...
def g0(i0: Nat) -> Nat: ...
def ln(i0: Nat) -> Nat: ...
def lo(i0: Nat) -> Nat: ...
def bn(i0: Nat, i1: Nat) -> Nat: ...
def bp(i0: Nat, i1: Nat, i2: Nat) -> Nat: ...
def bq(i0: Nat, i1: Nat, i2: Nat) -> Nat: ...
def bi(i0: Nat, i1: Nat, i2: Nat) -> Nat: ...
def bo(i0: Nat, i1: Nat, i2: Nat) -> Nat: ...
def nrow() -> Nat: ...
def bmax() -> Nat: ...
def wS(i0: Nat) -> Nat: ...
def wE(i0: Nat) -> Nat: ...
def wL(i0: Nat) -> Nat: ...
def LL(i0: Nat) -> Real: ...
def yd(i0: Nat, i1: Nat) -> Real: ...
def qd(i0: Nat) -> Real: ...
def GMf(x: Nat, y: Nat) -> Real:
    a=lo(x)
    b=lo(2*y+x%2)
    return sum(LL(a+k)*LL(b+k) for k in range(min(ln(x),ln(2*y+x%2))))
def GMn() -> Nat: ...
def GMlo(i0: Nat) -> Nat: ...
def GMhi(i0: Nat) -> Nat: ...
@table(GMn()+1)
def GMst(x: Nat) -> Nat:
    return 4096 if x==0 else GMst(x-1)+(GMhi(x-1)-GMlo(x-1)+31)//32
def GMbs(k: Nat, c: Nat, x: Nat) -> Nat:
    return x if k==0 else GMbs(k-1,c,x+2**(k-1) if x+2**(k-1)<GMn() and GMst(x+2**(k-1))<=c else x)
@table(GMst(GMn())+1)
def GMrow(c: Nat) -> Nat:
    return GMbs(18,c,0)
@table(GMn())
def GMof(x: Nat) -> Nat:
    return 32*GMst(x)-GMlo(x)
@table(32*GMst(GMn()))
def GMT(k: Nat) -> Real:
    x=GMrow(k//32)
    return GMf(x,k-GMof(x)) if GMof(x)<=k and k-GMof(x)<GMhi(x) else 0
def GM(x: Nat, y: Nat) -> Real:
    return GMT(GMof(x)+y) if y<GMhi(x) and GMrow((GMof(x)+y)//32)==x else GMf(x,y)
def Lam(s: Nat, e: Nat, p: Nat, r: Nat, q: Nat, t: Nat) -> Real:
    return GM(2*gi(s,p,r)+e,gi(s,q,t)) if om(s,p)+om(s,t)==om(s,q)+om(s,r) else 0
@table(2)
def ty(s: Nat) -> Real:
    return sum(abs(yd(s,p)) for p in range(MM(s)))
def hP(s: Nat, p: Nat, q: Nat) -> Real:
    return DD(s,ab(om(s,p)),oi(s,p),oi(s,q)) if om(s,p)==om(s,q) else 0
def Lin(s: Nat, p: Nat, r: Nat) -> Real:
    return GM(2*gi(s,p,r)+0,g0(s)) if om(s,p)==om(s,r) else 0
def Xf(s: Nat, r: Nat, t: Nat) -> Real:
    return (hP(s,r,t)-2*Lin(s,r,t)-sum(Lam(s,0,p,r,p,t) for p in range(MM(s)))-3*sum(Lam(s,1,p,r,p,t) for p in range(MM(s)))+(2*ty(s)+14*abs(qd(s)) if r==t else 0))/7
@table(2,Mx(),Mx())
def XT(s: Nat, r: Nat, t: Nat) -> Real:
    return Xf(s,r,t) if r<MM(s) and t<MM(s) else 0
def Xe(s: Nat, r: Nat, t: Nat) -> Real:
    return XT(s,r,t) if r<MM(s) and t<MM(s) else Xf(s,r,t)
assert all(psd(MM(s),lambda i,j: Xf(s,i,j)+(abs(yd(s,i)) if i==j else 0)) for s in range(2))
def CC(s: Nat, a: Nat, b: Nat, c: Nat, d: Nat) -> Real:
    return (Xe(s,a,c)-(abs(qd(s)) if a==c else 0) if b==d else 0)-Lam(s,0,c,a,b,d)+Lam(s,1,c,a,b,d)+2*Lam(s,1,d,a,b,c)
assert all(bi(s,p,q)<bn(s,om(s,p)+om(s,q)) and max(bp(s,om(s,p)+om(s,q),bi(s,p,q)),bq(s,om(s,p)+om(s,q),bi(s,p,q)))==p and min(bp(s,om(s,p)+om(s,q),bi(s,p,q)),bq(s,om(s,p)+om(s,q),bi(s,p,q)))==q for s in range(2) for p in range(MM(s)) for q in range(p+1))
assert all(bp(s,L,i)<MM(s) and bq(s,L,i)<MM(s) and om(s,bp(s,L,i))+om(s,bq(s,L,i))==L and bi(s,max(bp(s,L,i),bq(s,L,i)),min(bp(s,L,i),bq(s,L,i)))==i for s in range(2) for L in range(21) for i in range(bn(s,L)))
def R4(s: Nat, e: Nat, L: Nat, i: Nat, j: Nat) -> Real:
    p=bp(s,L,i)
    q=bq(s,L,i)
    r=bp(s,L,j)
    t=bq(s,L,j)
    return 2*(JJ(s,p,q,r,t)+sgn(e)*JJ(s,p,q,t,r))
@table(Mx(),Mx())
def ww(p: Nat, q: Nat) -> Real:
    return 1/2 if p==q else 1
def C4(s: Nat, e: Nat, L: Nat, i: Nat, j: Nat) -> Real:
    p=bp(s,L,i)
    q=bq(s,L,i)
    r=bp(s,L,j)
    t=bq(s,L,j)
    return ww(p,q)*ww(r,t)*(CC(s,p,q,r,t)+CC(s,q,p,t,r)+sgn(e)*(CC(s,p,q,t,r)+CC(s,q,p,r,t)))/2
def rnd(k: Nat, x: Real, a: Nat, h: Nat) -> Nat:
    return a if k==0 else rnd(k-1,x,a+h if a+h<x else a,h//2)
def rnf(x: Real, k: Nat, h: Nat) -> Nat:
    return rnd(6,x,h-32,32) if abs(x-h)<30 else rnd(12,x,h-2048,2048) if abs(x-h)<2000 else rnd(k,x,0,4*h)
@table(nrow(),bmax())
def Rl(x: Nat, j: Nat) -> Nat:
    s=wS(x)
    e=wE(x)
    L=wL(x)
    b=bo(s,e,L)
    i=x-b
    n=bn(s,L)
    return rnf(R4(s,e,L,i,j)*2097152+33554432.5,31,33554432)+(26 if i==j else 0) if j<=i else 0
@table(nrow(),bmax())
def Cl(x: Nat, j: Nat) -> Nat:
    s=wS(x)
    e=wE(x)
    L=wL(x)
    b=bo(s,e,L)
    i=x-b
    n=bn(s,L)
    return rnf(C4(s,e,L,i,j)*1048576+134217728.5,31,134217728)-(26 if i==j else 0) if j<=i else 0
@table(nrow(),bmax())
def Rn(x: Nat, j: Nat) -> Nat:
    s=wS(x)
    e=wE(x)
    L=wL(x)
    b=bo(s,e,L)
    i=x-b
    n=bn(s,L)
    return Rl(x,j) if j<=i else Rl(b+j,i) if j<n else 0
@table(nrow(),bmax())
def Cn(x: Nat, j: Nat) -> Nat:
    s=wS(x)
    e=wE(x)
    L=wL(x)
    b=bo(s,e,L)
    i=x-b
    n=bn(s,L)
    return Cl(x,j) if j<=i else Cl(b+j,i) if j<n else 0
@table(nrow())
def Rs(x: Nat) -> Nat:
    return sum(Rn(x,j) for j in range(bn(wS(x),wL(x))))
@table(nrow())
def Cs(x: Nat) -> Nat:
    return sum(Cn(x,j) for j in range(bn(wS(x),wL(x))))
@table(nrow(),bmax())
def T0(x: Nat, j: Nat) -> Nat:
    s=wS(x)
    e=wE(x)
    L=wL(x)
    b=bo(s,e,L)
    i=x-b
    n=bn(s,L)
    return sum(Rn(x,k)*Cn(b+j,k) for k in range(n)) if j<n else 0
@table(nrow(),bmax())
def Tn(x: Nat, j: Nat) -> Nat:
    s=wS(x)
    e=wE(x)
    L=wL(x)
    b=bo(s,e,L)
    i=x-b
    n=bn(s,L)
    return T0(x,j)+n*4503599627370496+1125899906842624-(134217728*Rs(x)+33554432*Cs(b+j)) if j<n else 0
@table(nrow())
def Ts(x: Nat) -> Nat:
    return sum(Tn(x,j) for j in range(bn(wS(x),wL(x))))
def FM(n: Nat, x: Nat, b: Nat, j: Nat) -> Real:
    y=b+j
    return (real(Rn(x,j))-33554432)*2199023255552+(real(sum(Tn(x,k)//16777216*Rn(y,k) for k in range(n)))*16777216+real(sum(Tn(x,k)%16777216*Rn(y,k) for k in range(n)))-real(Ts(x))*33554432-real(Rs(y))*1125899906842624+real(n)*33554432*1125899906842624)
assert all(bn(wS(bo(s,e,L)+i),wL(bo(s,e,L)+i))==bn(s,L) and bo(wS(bo(s,e,L)+i),wE(bo(s,e,L)+i),wL(bo(s,e,L)+i))==bo(s,e,L) and all(Rn(bo(s,e,L)+i,j)==Rn(bo(s,e,L)+j,i) and Cn(bo(s,e,L)+i,j)==Cn(bo(s,e,L)+j,i) and Tn(bo(s,e,L)+i,j)+(134217728*Rs(bo(s,e,L)+i)+33554432*Cs(bo(s,e,L)+j))==T0(bo(s,e,L)+i,j)+bn(s,L)*4503599627370496+1125899906842624 for j in range(bn(s,L))) for s in range(2) for e in range(2) for L in range(21) for i in range(bn(s,L)))
assert all(bo(s,e,20-L)==bo(s,e,L) and bn(s,20-L)==bn(s,L) for s in range(2) for e in range(2) for L in range(21))
assert all(psd(bn(s,min(4*u+v-1,10)),lambda i,j: 0 if i<j else (real(1) if i==j else 2)*FM(bn(s,min(4*u+v-1,10)),bo(s,e,min(4*u+v-1,10))+i,bo(s,e,min(4*u+v-1,10)),j)-(real(1) if i==j else 0)) for s in range(2) for e in range(2) for u in range(3) for v in range(4))
assert all(psd(bn(s,(7*u+v)),lambda i,j: (real(Rn(bo(s,e,(7*u+v))+i,j))-33554432)/2097152-R4(s,e,(7*u+v),i,j)) for s in range(2) for e in range(2) for u in range(3) for v in range(7))
assert all(psd(bn(s,(7*u+v)),lambda i,j: C4(s,e,(7*u+v),i,j)-(real(Cn(bo(s,e,(7*u+v))+i,j))-134217728)/1048576) for s in range(2) for e in range(2) for u in range(3) for v in range(7))
def Elo(s: Nat) -> Real:
    return 8*(rho()-eta(s))-28*sig(s)-GM(2*g0(s)+0,g0(s))-16*ty(s)-56*abs(qd(s))
def bnd(s: Nat) -> Real:
    return 8+(Elo(s)-Eup())/(2.1*kap(s))
assert 0<kap(0) and kap(1)<0 and 9.11866<show(bnd(0)) and show(bnd(1))<11.34755
```

## Proof

Comments that start with `-->` or `/->` are Lean's own output: what is new in the first goal and its hypotheses before the next tactic, apart from very long entries. In them, … is a subterm that hasn't changed since that goal or hypothesis was last shown.

```lean
section
open Numerics
lemma Z1_eq (x y) : Z1 x y = Z1f x y := by
  unfold Z1; split_ifs with h
  --> h : y < Z1hi x ∧ Z1row ((Z1of x + y) / 32) = x  ⊢ Z1T (Z1of x + y) = Z1f x y
  · simp [Z1T, h.1, h.2]
  --> h : ¬(y < Z1hi x ∧ Z1row ((Z1of x + y) / 32) = x)  ⊢ Z1f x y = Z1f x y
  · rfl
lemma G1_eq (x y) : G1 x y = G1f x y := by
  unfold G1; split_ifs with h
  --> h : y < G1hi x ∧ G1row ((G1of x + y) / 32) = x  ⊢ G1T (G1of x + y) = G1f x y
  · simp [G1T, h.1, h.2]
  --> h : ¬(y < G1hi x ∧ G1row ((G1of x + y) / 32) = x)  ⊢ G1f x y = G1f x y
  · rfl
lemma HT_eq (x y) : HT x y = HTf x y := by
  unfold HT; split_ifs with h
  --> h : y < HThi x ∧ HTrow ((HTof x + y) / 32) = x  ⊢ HTT (HTof x + y) = HTf x y
  · simp [HTT, h.1, h.2]
  --> h : ¬(y < HThi x ∧ HTrow ((HTof x + y) / 32) = x)  ⊢ HTf x y = HTf x y
  · rfl
lemma RR_eq (x y) : RR x y = RRf x y := by
  unfold RR; split_ifs with h
  --> h : y < RRhi x ∧ RRrow ((RRof x + y) / 32) = x  ⊢ RRT (RRof x + y) = RRf x y
  · simp [RRT, h.1, h.2]
  --> h : ¬(y < RRhi x ∧ RRrow ((RRof x + y) / 32) = x)  ⊢ RRf x y = RRf x y
  · rfl
lemma ZZ_eq (x y) : ZZ x y = ZZf x y := by
  unfold ZZ; split_ifs with h
  --> h : y < ZZhi x ∧ ZZrow ((ZZof x + y) / 32) = x  ⊢ ZZT (ZZof x + y) = ZZf x y
  · simp [ZZT, h.1, h.2]
  --> h : ¬(y < ZZhi x ∧ ZZrow ((ZZof x + y) / 32) = x)  ⊢ ZZf x y = ZZf x y
  · rfl
lemma E0_eq (x y) : E0 x y = E0f x y := by
  unfold E0; split_ifs with h
  --> h : y < E0hi x ∧ E0row ((E0of x + y) / 32) = x  ⊢ E0T (E0of x + y) = E0f x y
  · simp [E0T, h.1, h.2]
  --> h : ¬(y < E0hi x ∧ E0row ((E0of x + y) / 32) = x)  ⊢ E0f x y = E0f x y
  · rfl
lemma E1_eq (x y) : E1 x y = E1f x y := by
  unfold E1; split_ifs with h
  · simp [E1T, h.1, h.2]
  · rfl
lemma E2_eq (x y) : E2 x y = E2f x y := by
  unfold E2; split_ifs with h
  · simp [E2T, h.1, h.2]
  · rfl
lemma E3_eq (x y) : E3 x y = E3f x y := by
  unfold E3; split_ifs with h
  · simp [E3T, h.1, h.2]
  · rfl
lemma E4_eq (x y) : E4 x y = E4f x y := by
  unfold E4; split_ifs with h
  · simp [E4T, h.1, h.2]
  · rfl
lemma GM_eq (x y) : GM x y = GMf x y := by
  unfold GM; split_ifs with h
  · simp [GMT, h.1, h.2]
  · rfl
lemma zinf_e : zinf = zint := by
  funext p q b c t r P Q B C T R; unfold zinf; split_ifs with h
  --> p q b c t r P Q B C T R : ℝ;  h : q = 0 ∧ Q = 0
  --> ⊢ zfast p b c t r P B C T R = zint p q b c t r P Q B C T R
  · simp [zfast, zint, h.1, h.2, cpi, sq]
  --> p q b c t r P Q B C T R : ℝ;  h : ¬(q = 0 ∧ Q = 0)
  --> ⊢ zint p q b c t r P Q B C T R = zint p q b c t r P Q B C T R
  · rfl

-- Left out here: 31 repetitive declarations (par_, pars_, grid_, …, nsq).
end
noncomputable section
open MeasureTheory Finset Filter Topology
open scoped RealInnerProductSpace
lemma ae_co (j : Fin 3) : ∀ᵐ x : Space, x j ≠ 0 :=
  (PiLp.volume_preserving_ofLp (Fin 3)).quasiMeasurePreserving.ae (Measure.ae_eval_ne (fun _ : Fin 3 => (volume : Measure ℝ)) j 0)
lemma ae_nz (R : Space) : ∀ᵐ x : Space, x ≠ R := by simp [ae_iff]
abbrev M2 (f : Space → ℝ) := MemLp f 2 volume
lemma imul {f g} (a : M2 f) (b : M2 g) : Integrable fun x => f x * g x := a.integrable_mul b
structure WD (i : Fin 3) (f g : Space → ℝ) : Prop where
  a : M2 f
  b : M2 g
  d : ∀ x ≠ 0, HasLineDerivAt ℝ f (g x) x (ee i)
lemma WD.fix {i f g} (h : WD i f g) : ∃ F G : Space → ℝ, F =ᵐ[volume] f ∧ G =ᵐ[volume] g ∧ ∀ x, HasLineDerivAt ℝ F (G x) x (ee i) := by
  obtain ⟨j, hj⟩ := exists_ne i
  --> j : Fin 3;  hj : j ≠ i
  refine ⟨fun x => if x j = 0 then 0 else f x, fun x => if x j = 0 then 0 else g x, (ae_co j).mono fun x h => if_neg h, (ae_co j).mono fun x h => if_neg h, fun x => ?_⟩
  --> x : Space
  --> ⊢ HasLineDerivAt ℝ (fun x => if x.ofLp j = 0 then 0 else f x) ((fun x => if x.ofLp j = 0 then 0 else g x) x) x (ee i)
  by_cases hx : x j = 0
  --> hx : x.ofLp j = 0
  · simpa [HasLineDerivAt, ee_ap, hj, hx] using hasDerivAt_const (0:ℝ) (0:ℝ)
  --> hx : ¬x.ofLp j = 0
  · simpa [HasLineDerivAt, ee_ap, hj, hx] using h.d x (by rintro rfl; /-> hx : ¬WithLp.ofLp 0 j = 0  ⊢ False -/ simp at hx)
lemma WD.ibp {i f f' g g'} (h : WD i f f') (k : WD i g g') : ∫ x, f x * g' x = - ∫ x, f' x * g x := by
  obtain ⟨F, F', a, b, c⟩ := h.fix
  --> F F' : Space → ℝ;  a : F =ᵐ[volume] f;  b : F' =ᵐ[volume] f'
  --> c : ∀ (x : Space), HasLineDerivAt ℝ F (F' x) x (ee i)
  obtain ⟨G, G', d, e, l⟩ := k.fix
  --> G G' : Space → ℝ;  d : G =ᵐ[volume] g;  e : G' =ᵐ[volume] g'
  --> l : ∀ (x : Space), HasLineDerivAt ℝ G (G' x) x (ee i)
  have := integral_bilinear_hasLineDerivAt_right_eq_neg_left_of_integrable (μ := volume) (f := F) (f' := F') (g := G) (g' := G') (B := ContinuousLinearMap.mul ℝ ℝ)
    ((imul h.b k.a).congr (b.mul d).symm) ((imul h.a k.b).congr (a.mul e).symm) ((imul h.a k.a).congr (a.mul d).symm) (fun x _ => c x) (fun x _ => l x)
  --> this : ∫ (x : Space), ((ContinuousLinearMap.mul ℝ ℝ) (F x)) (G' x) = -∫ (x : Space), ((ContinuousLinearMap.mul ℝ ℝ) (F' x)) (G x)
  exact (integral_congr_ae (a.mul e)).symm.trans (this.trans (congrArg _ (integral_congr_ae (b.mul d))))
lemma m2div {f} (c : Continuous f) (h : M2 f) : M2 fun x => f x / ‖x‖ := by
  have m : Measurable fun x => f x / ‖x‖ := by fun_prop
  refine (memLp_two_iff_integrable_sq m.aestronglyMeasurable).2 ?_
  --> ⊢ Integrable (fun x => (f x / ‖x‖) ^ 2) volume
  obtain ⟨C, hC⟩ := (isCompact_closedBall (0:Space) 1).exists_bound_of_continuousOn (f := fun x => f x^2 * Real.exp ‖x‖) (by fun_prop)
  --> C : ℝ;  hC : ∀ x ∈ Metric.closedBall 0 1, ‖f x ^ 2 * Real.exp ‖x‖‖ ≤ C
  have i : Integrable fun x : Space => Real.exp (-‖x‖) / ‖x‖^2 := by
    refine (integrable_fun_norm_addHaar volume (f := fun r => Real.exp (-r)/r^2)).2 ((integrableOn_exp_neg_Ioi 0).congr_fun (fun r (hr : 0 < r) => ?_) measurableSet_Ioi)
    --> r : ℝ;  hr : 0 < r
    --> ⊢ (fun x => Real.exp (-x)) r = r ^ (Module.finrank ℝ Space - 1) • (Real.exp (-r) / r ^ 2)
    simp; /-> ⊢ Real.exp (-r) = r ^ 2 * (Real.exp (-r) / r ^ 2) -/ field_simp
  refine ((i.const_mul |C|).add h.integrable_sq).mono' (m.pow_const 2).aestronglyMeasurable (.of_forall fun x => ?_)
  --> x : Space  ⊢ ‖(f x / ‖x‖) ^ 2‖ ≤ ((fun x => |C| * (Real.exp (-‖x‖) / ‖x‖ ^ 2)) + fun x => f x ^ 2) x
  rw [Real.norm_of_nonneg (sq_nonneg _), div_pow]
  --> ⊢ f x ^ 2 / ‖x‖ ^ 2 ≤ ((fun x => |C| * (Real.exp (-‖x‖) / ‖x‖ ^ 2)) + fun x => f x ^ 2) x
  rcases le_total ‖x‖ 1 with l | l
  --> l : ‖x‖ ≤ 1
  · refine le_add_of_le_of_nonneg ?_ (sq_nonneg _)
    --> ⊢ f x ^ 2 / ‖x‖ ^ 2 ≤ (fun x => |C| * (Real.exp (-‖x‖) / ‖x‖ ^ 2)) x
    simp only [← mul_div_assoc]; gcongr
    --> ⊢ f x ^ 2 ≤ |C| * Real.exp (-‖x‖)
    rw [Real.exp_neg, le_mul_inv_iff₀ (Real.exp_pos _)]
    --> ⊢ f x ^ 2 * Real.exp ‖x‖ ≤ |C|
    exact (le_abs_self _).trans ((hC x (by simpa)).trans (le_abs_self _))
  --> l : 1 ≤ ‖x‖
  · exact le_add_of_nonneg_of_le (by positivity) (div_le_self (sq_nonneg _) (by nlinarith))
def un (i : Fin 3) (x : Space) := x i / ‖x‖
lemma m2un {f} (i) (h : M2 f) : M2 fun x => un i x * f x := by
  refine h.of_le ((Measurable.aestronglyMeasurable (by unfold un; fun_prop)).mul h.1) (.of_forall fun x => ?_)
  --> x : Space  ⊢ ‖un i x * f x‖ ≤ ‖f x‖
  rw [norm_mul, un, norm_div, norm_norm]
  --> ⊢ ‖x.ofLp i‖ / ‖x‖ * ‖f x‖ ≤ ‖f x‖
  exact mul_le_of_le_one_left (norm_nonneg _) (div_le_one_of_le₀ (PiLp.norm_apply_le x i) (norm_nonneg _))
lemma dco (x : Space) (i j) : HasDerivAt (fun t : ℝ => (x + t • ee i) j) (ee i j) 0 := by
  simpa using ((hasDerivAt_id (0:ℝ)).mul_const (ee i j)).const_add (x j)
lemma dnorm {x : Space} (h : x ≠ 0) (i) : HasDerivAt (fun t : ℝ => ‖x + t • ee i‖) (un i x) 0 := by
  have := ((((hasDerivAt_id (0:ℝ)).smul_const (ee i)).const_add x).norm_sq).sqrt (by simpa)
  --> this : HasDerivAt (fun y => √(‖x + id y • ee i‖ ^ 2)) (2 * ⟪x + id 0 • ee i, 1 • ee i⟫ / (2 * √(‖x + id 0 • ee i‖ ^ 2))) 0
  simpa [un, ee, EuclideanSpace.inner_single_right, mul_div_mul_left] using this
lemma WD.un {i f g} (h : WD i f g) (c : Continuous f) : WD i (fun x => un i x * f x) (fun x => f x/‖x‖ - un i x * (un i x * (f x/‖x‖)) + un i x * g x) := by
  have m := m2div c h.a
  --> m : M2 fun x => f x / ‖x‖
  refine ⟨m2un i h.a, (m.sub (m2un i (m2un i m))).add (m2un i h.b), fun x hx => ?_⟩
  --> x : Space;  hx : x ≠ 0
  --> ⊢ HasLineDerivAt ℝ (fun x => _root_.un i x * f x) (… + _root_.un i x * g x) x (ee i)
  refine (((dco x i i).fun_div (dnorm hx i) (by simpa)).fun_mul (h.d x hx)).congr_deriv ?_
  --> ⊢ ((ee i).ofLp i * ‖x + 0 • ee i‖ - (x + 0 • ee i).ofLp i * _root_.un i x) / ‖x + 0 • ee i‖ ^ 2 * f (x + 0 • ee i) + (x + 0 • ee i).ofLp i / ‖x + 0 • ee i‖ * g x = … + _root_.un i x * g x
  have := norm_ne_zero_iff.2 hx
  --> this : ‖x‖ ≠ 0
  simp [_root_.un, ee_ap]; /-> ⊢ (‖x‖ - x.ofLp i * (x.ofLp i / ‖x‖)) / ‖x‖ ^ 2 * f x = f x / ‖x‖ - x.ofLp i / ‖x‖ * (x.ofLp i / ‖x‖ * (f x / ‖x‖)) -/ field_simp
lemma unsq {x : Space} (h : x ≠ 0) : un 0 x^2+un 1 x^2+un 2 x^2 = 1 := by
  have := norm_ne_zero_iff.2 h
  unfold un; field_simp; exact (nsq x).symm
lemma int_d {i} {f g : Space → ℝ} (a : Integrable f) (b : Integrable g) (d : ∀ x ≠ 0, HasLineDerivAt ℝ f (g x) x (ee i)) : ∫ x, g x = 0 := by
  obtain ⟨j, hj⟩ := exists_ne i
  --> j : Fin 3;  hj : j ≠ i
  have e (f : Space → ℝ) : f =ᵐ[volume] fun x => 1 * if x j = 0 then 0 else f x := (ae_co j).mono fun x h => by simp [h]
  have := integral_bilinear_hasLineDerivAt_right_eq_neg_left_of_integrable (μ := volume) (v := ee i) (f := fun _ => 1) (f' := fun _ => 0) (g := fun x : Space => if x j = 0 then 0 else f x) (g' := fun x => if x j = 0 then 0 else g x) (B := ContinuousLinearMap.mul ℝ ℝ)
    (by simp) (by simp only [ContinuousLinearMap.mul_apply']; exact b.congr (e g)) (by simp only [ContinuousLinearMap.mul_apply']; exact a.congr (e f)) (fun x _ => hasDerivAt_const (0:ℝ) (1:ℝ)) (fun x _ => by
      --> x : Space;  x✝ : x ∈ tsupport fun x => 1
      --> ⊢ HasLineDerivAt ℝ (fun x => if x.ofLp j = 0 then 0 else f x) (if x.ofLp j = 0 then 0 else g x) x (ee i)
      by_cases hx : x j = 0
      --> hx : x.ofLp j = 0
      · simpa [HasLineDerivAt, ee_ap, hj, hx] using hasDerivAt_const (0:ℝ) (0:ℝ)
      --> hx : ¬x.ofLp j = 0
      · simpa [HasLineDerivAt, ee_ap, hj, hx] using d x (by rintro rfl; /-> x✝ : 0 ∈ tsupport fun x => 1;  hx : ¬WithLp.ofLp 0 j = 0  ⊢ False -/ simp at hx))
  --> this : ∫ (x : Space), ((ContinuousLinearMap.mul ℝ ℝ) 1) (if x.ofLp j = 0 then 0 else g x) = -∫ (x : Space), ((ContinuousLinearMap.mul ℝ ℝ) 0) (if x.ofLp j = 0 then 0 else f x)
  exact (integral_congr_ae (e g)).trans (this.trans (by simp))
lemma hardy0 {f} {g : Fin 3 → Space → ℝ} (c : Continuous f) (h : ∀ i, WD i f (g i)) : ∫ x, (f x/‖x‖)^2 ≤ 4 * ∑ i, ∫ x, g i x^2 := by
  have m := m2div c (h 0).a
  --> m : M2 fun x => f x / ‖x‖
  let D i x := (f x/‖x‖)^2 - 2*(un i x*(f x/‖x‖))^2 + 2*(un i x*(f x/‖x‖)*g i x)
  have I i : Integrable (D i) := (m.integrable_sq.sub ((m2un i m).integrable_sq.const_mul 2)).add ((imul (m2un i m) (h i).b).const_mul 2)
  have Z i : ∫ x, D i x = 0 := by
    refine int_d (i := i) (imul (m2un i (h 0).a) m) (I i) fun x hx => ?_
    --> x : Space;  hx : x ≠ 0  ⊢ HasLineDerivAt ℝ (fun x => un i x * f x * (f x / ‖x‖)) (D i x) x (ee i)
    refine (HasDerivAt.fun_mul (((h i).un c).d x hx) (HasDerivAt.fun_div ((h i).d x hx) (dnorm hx i) (by simpa))).congr_deriv ?_
    --> ⊢ (f x / ‖x‖ - un i x * (un i x * (f x / ‖x‖)) + un i x * g i x) * (f (x + 0 • ee i) / ‖x + 0 • ee i‖) + (fun x => un i x * f x) (x + 0 • ee i) * ((g i x * ‖x + 0 • ee i‖ - f (x + 0 • ee i) * un i x) / ‖x + 0 • ee i‖ ^ 2) = D i x
    have := norm_ne_zero_iff.2 hx
    --> this : ‖x‖ ≠ 0
    simp [D]; field_simp; /-> ⊢ f x * (f x * (1 - un i x ^ 2) + ‖x‖ * un i x * g i x + un i x * (‖x‖ * g i x - f x * un i x)) = f x * (f x * (1 - un i x ^ 2 * 2) + ‖x‖ * un i x * g i x * 2) -/ ring
  have J i := (h i).b.integrable_sq.const_mul 4
  --> J : ∀ (i : Fin 3), Integrable (fun x => 4 * g i x ^ 2) volume
  have K i : Integrable fun x => 4*g i x^2+2*D i x := (J i).add ((I i).const_mul 2)
  calc _ ≤ ∫ x, ∑ i, (4*g i x^2+2*D i x) := by
        refine integral_mono_ae m.integrable_sq (integrable_finset_sum _ fun i _ => K i) ((ae_nz 0).mono fun x hx => ?_)
        --> x : Space;  hx : x ≠ 0
        --> ⊢ (fun x => (f x / ‖x‖) ^ 2) x ≤ (fun x => ∑ i, (4 * g i x ^ 2 + 2 * D i x)) x
        have s i := sq_nonneg (2*g i x+un i x*(f x/‖x‖))
        --> s : ∀ (i : Fin 3), 0 ≤ (2 * g i x + un i x * (f x / ‖x‖)) ^ 2
        simp only [D, Fin.sum_univ_three]
        --> ⊢ (f x / ‖x‖) ^ 2 ≤ 4 * g 0 x ^ 2 + 2 * ((f x / ‖x‖) ^ 2 - 2 * (un 0 x * (f x / ‖x‖)) ^ 2 + 2 * (un 0 x * (f x / ‖x‖) * g 0 x)) + (4 * g 1 x ^ 2 + 2 * ((f x / ‖x‖) ^ 2 - 2 * (un 1 x * (f x / ‖x‖)) ^ 2 + 2 * (un 1 x * (f x / ‖x‖) * g 1 x))) + (4 * g 2 x ^ 2 + 2 * ((f x / ‖x‖) ^ 2 - 2 * (un 2 x * (f x / ‖x‖)) ^ 2 + 2 * (un 2 x * (f x / ‖x‖) * g 2 x)))
        linear_combination s 0 + s 1 + s 2 + 5*(f x/‖x‖)^2 * unsq hx
    _ = _ := by
        rw [integral_finset_sum _ fun i _ => K i, mul_sum]
        --> ⊢ ∑ i, ∫ (a : Space), 4 * g i a ^ 2 + 2 * D i a = ∑ i, 4 * ∫ (x : Space), g i x ^ 2
        refine sum_congr rfl fun i _ => ?_
        --> i : Fin 3;  x✝ : i ∈ univ  ⊢ ∫ (a : Space), 4 * g i a ^ 2 + 2 * D i a = 4 * ∫ (x : Space), g i x ^ 2
        rw [integral_add (J i) ((I i).const_mul 2)]; /-> ⊢ (∫ (a : Space), 4 * g i a ^ 2) + ∫ (a : Space), 2 * D i a = 4 * ∫ (x : Space), g i x ^ 2 -/ simp [integral_const_mul, Z]

lemma ladder {H W} [NormedAddCommGroup H] [InnerProductSpace ℝ H] [CompleteSpace H] [AddCommGroup W] [Module ℝ W]
    (J : W →ₗ[ℝ] H) (N : W → W) (V : ℕ → Submodule ℝ W) (fd : ∀ d, (V d).FG) (mo : Monotone V) (l : ℕ → ℝ) (ml : Monotone l)
    (sy : ∀ v w, ⟪J (N v), J w⟫ = ⟪J (N w), J v⟫) (tr : ∀ d, ∀ v ∈ V (d+1), N v - l d • v ∈ V d)
    (co : ∀ y, (∀ d, ∀ v ∈ V d, ⟪J v, y⟫ = 0) → y = 0) (y : H) (E : ℝ) (hE : ∀ v, 2*⟪J (N v), y⟫ - ⟪J (N v), J v⟫ ≤ E)
    (L) (hy : ∀ v ∈ V L, ⟪J v, y⟫ = 0) : l L * ⟪y, y⟫ ≤ E := by
  let U d := (V d).map J
  have (d : ℕ) : FiniteDimensional ℝ (U d) := Module.Finite.iff_fg.2 ((fd d).map J)
  have ex d : ∃ v ∈ V d, J v = (U d).starProjection y := (U d).starProjection_apply_mem y
  choose v hv e using ex
  --> v : ℕ → W;  hv : ∀ (d : ℕ), v d ∈ V d;  e : ∀ (d : ℕ), J (v d) = (U d).starProjection y
  have o d w (hw : w ∈ V d) : ⟪J w, J (v d)⟫ = ⟪J w, y⟫ := by
    rw [e, ← Submodule.inner_starProjection_left_eq_right, Submodule.starProjection_eq_self_iff.2 (Submodule.mem_map_of_mem hw)]
  have nv d : N (v d) ∈ V d := by simpa using add_mem (tr d _ (mo d.le_succ (hv d))) ((V d).smul_mem (l d) (hv d))
  have k d (hd : L ≤ d) : l L * ⟪J (v d), J (v d)⟫ ≤ ⟪J (N (v d)), J (v d)⟫ := by
    induction d, hd using Nat.le_induction with
    --> ⊢ l L * ⟪J (v L), J (v L)⟫ ≤ ⟪J (N (v L)), J (v L)⟫
    | base => rw [o _ _ (hv _), o _ _ (nv _), hy _ (hv _), hy _ (nv _)]; /-> ⊢ l L * 0 ≤ 0 -/ simp
    | succ d hd ih =>
      --> ih : l L * ⟪J (v d), J (v d)⟫ ≤ ⟪J (N (v d)), J (v d)⟫
      --> ⊢ l L * ⟪J (v (d + 1)), J (v (d + 1))⟫ ≤ ⟪J (N (v (d + 1))), J (v (d + 1))⟫
      obtain ⟨w, hw⟩ : ∃ w, w = v (d+1) - v d := ⟨_, rfl⟩
      have z u (hu : u ∈ V d) : ⟪J u, J w⟫ = 0 := by rw [hw, map_sub, inner_sub_right, o _ _ hu, o _ _ (mo d.le_succ hu), sub_self]
      have a := z _ (tr d w (hw ▸ sub_mem (hv _) (mo d.le_succ (hv d))))
      --> a : ⟪J (N w - l d • w), J w⟫ = 0
      rw [map_sub, map_smul, inner_sub_left, real_inner_smul_left] at a
      --> a : ⟪J (N w), J w⟫ - l d * ⟪J w, J w⟫ = 0
      rw [show v (d+1) = v d + w by simp [hw], map_add, real_inner_add_add_self, inner_add_right, sy (_+_), sy (_+_), map_add, inner_add_right, inner_add_right, sy w (v d), z _ (nv d), z _ (hv d)]
      --> ⊢ l L * (⟪J (v d), J (v d)⟫ + 2 * 0 + ⟪J w, J w⟫) ≤ ⟪J (N (v d)), J (v d)⟫ + 0 + (0 + ⟪J (N w), J w⟫)
      nlinarith [ml hd, real_inner_self_nonneg (x := J w)]
  have t : Tendsto (fun d => J (v d)) atTop (𝓝 y) := by
    simp only [e]
    --> ⊢ Tendsto (fun d => (U d).starProjection y) atTop (𝓝 y)
    refine Submodule.starProjection_tendsto_self U (fun a b h => Submodule.map_mono (mo h)) y (Submodule.topologicalClosure_eq_top_iff.2 ?_).ge
    --> ⊢ (⨆ t, U t)ᗮ = ⊥
    exact (Submodule.eq_bot_iff _).2 fun z hz => co z fun d w hw => hz _ (Submodule.mem_iSup_of_mem d (Submodule.mem_map_of_mem hw))
  refine le_of_tendsto ((t.inner t).const_mul _) (eventually_atTop.2 ⟨L, fun d hd => ?_⟩)
  --> d : ℕ;  hd : L ≤ d  ⊢ l L * ⟪J (v d), J (v d)⟫ ≤ E
  linarith [k d hd, hE (v d), o d _ (nv d)]

section
open MvPolynomial
abbrev Po := MvPolynomial (Fin 3) ℝ
def pe (p : Po) (x : Space) : ℝ := eval (fun i => x i) p
@[fun_prop] lemma pe_c (p) : Continuous (pe p) := (continuous_eval p).comp (by fun_prop)
lemma pe_b (p : Po) : ∀ k > 0, ∃ C, ∀ x, |pe p x| ≤ C * Real.exp (k*‖x‖) := by
  induction p using MvPolynomial.induction_on with
  --> a : ℝ  ⊢ ∀ k > 0, ∃ C, ∀ (x : Space), |pe (MvPolynomial.C a) x| ≤ C * Real.exp (k * ‖x‖)
  | C a => exact fun k hk => ⟨|a|, fun x => by simpa [pe] using le_mul_of_one_le_right (abs_nonneg a) (Real.one_le_exp (by positivity))⟩
  | add p q a b =>
    --> p q : MvPolynomial (Fin 3) ℝ;  a : ∀ k > 0, ∃ C, ∀ (x : Space), |pe p x| ≤ C * Real.exp (k * ‖x‖)
    --> b : ∀ k > 0, ∃ C, ∀ (x : Space), |pe q x| ≤ C * Real.exp (k * ‖x‖)
    --> ⊢ ∀ k > 0, ∃ C, ∀ (x : Space), |pe (p + q) x| ≤ C * Real.exp (k * ‖x‖)
    intro k hk; obtain ⟨A, a⟩ := a k hk; obtain ⟨B, b⟩ := b k hk
    --> k : ℝ;  hk : k > 0;  A : ℝ;  a : ∀ (x : Space), |pe p x| ≤ A * Real.exp (k * ‖x‖);  B : ℝ
    --> b : ∀ (x : Space), |pe q x| ≤ B * Real.exp (k * ‖x‖)
    refine ⟨A+B, fun x => ?_⟩
    --> x : Space  ⊢ |pe (p + q) x| ≤ (A + B) * Real.exp (k * ‖x‖)
    rw [pe, map_add, add_mul]; /-> ⊢ |(eval fun i => x.ofLp i) p + (eval fun i => x.ofLp i) q| ≤ A * Real.exp (k * ‖x‖) + B * Real.exp (k * ‖x‖) -/ exact (abs_add_le _ _).trans (add_le_add (a x) (b x))
  | mul_X p i a =>
    --> p : MvPolynomial (Fin 3) ℝ;  i : Fin 3
    --> a : ∀ k > 0, ∃ C, ∀ (x : Space), |pe p x| ≤ C * Real.exp (k * ‖x‖)
    --> ⊢ ∀ k > 0, ∃ C, ∀ (x : Space), |pe (p * X i) x| ≤ C * Real.exp (k * ‖x‖)
    intro k hk; obtain ⟨A, a⟩ := a (k/2) (by positivity)
    --> k : ℝ;  hk : k > 0;  A : ℝ;  a : ∀ (x : Space), |pe p x| ≤ A * Real.exp (k / 2 * ‖x‖)
    refine ⟨A/(k/2), fun x => ?_⟩
    --> x : Space  ⊢ |pe (p * X i) x| ≤ A / (k / 2) * Real.exp (k * ‖x‖)
    have : |x i| ≤ Real.exp (k/2*‖x‖)/(k/2) := (PiLp.norm_apply_le x i).trans (by rw [le_div_iff₀ (by positivity)]; /-> ⊢ ‖x‖ * (k / 2) ≤ Real.exp (k / 2 * ‖x‖) -/ linarith [Real.add_one_le_exp (k/2*‖x‖)])
    rw [pe, map_mul, eval_X, abs_mul]
    --> ⊢ |(eval fun i => x.ofLp i) p| * |x.ofLp i| ≤ A / (k / 2) * Real.exp (k * ‖x‖)
    refine (mul_le_mul (a x) this (abs_nonneg _) ((abs_nonneg _).trans (a x))).trans_eq ?_
    --> ⊢ A * Real.exp (k / 2 * ‖x‖) * (Real.exp (k / 2 * ‖x‖) / (k / 2)) = A / (k / 2) * Real.exp (k * ‖x‖)
    rw [show k*‖x‖ = k/2*‖x‖+k/2*‖x‖ by ring, Real.exp_add]; /-> ⊢ … = A / (k / 2) * (Real.exp (k / 2 * ‖x‖) * Real.exp (k / 2 * ‖x‖)) -/ ring
lemma iexp {k : ℝ} (hk : 0 < k) : Integrable fun x : Space => Real.exp (-k*‖x‖) := by
  refine (integrable_fun_norm_addHaar volume (f := fun r => Real.exp (-k*r))).2 ?_
  simpa using integrableOn_rpow_mul_exp_neg_mul_rpow (p := 1) (s := 2) (by norm_num) one_pos hk
def sl (k : ℝ) (p : Po) (x : Space) := pe p x * Real.exp (-k*‖x‖)
@[fun_prop] lemma sl_c (k p) : Continuous (sl k p) := by unfold sl; /-> ⊢ Continuous fun x => pe p x * Real.exp (-k * ‖x‖) -/ fun_prop
lemma sl_m {k} (hk : 0 < k) (p) : M2 (sl k p) := by
  obtain ⟨A, a⟩ := pe_b p (k/2) (by positivity)
  --> A : ℝ;  a : ∀ (x : Space), |pe p x| ≤ A * Real.exp (k / 2 * ‖x‖)
  have : M2 fun x => Real.exp (k/2*‖x‖) * Real.exp (-k*‖x‖) := by
    refine (memLp_two_iff_integrable_sq (by fun_prop)).2 ((iexp hk).congr (.of_forall fun x => ?_))
    --> x : Space
    --> ⊢ (fun x => Real.exp (-k * ‖x‖)) x = (fun x => (Real.exp (k / 2 * ‖x‖) * Real.exp (-k * ‖x‖)) ^ 2) x
    simp only [sq, ← Real.exp_add]; congr 1; /-> ⊢ -k * ‖x‖ = k / 2 * ‖x‖ + -k * ‖x‖ + (k / 2 * ‖x‖ + -k * ‖x‖) -/ ring
  refine (this.const_mul A).mono' (by fun_prop) (.of_forall fun x => ?_)
  --> x : Space  ⊢ ‖sl k p x‖ ≤ A * (Real.exp (k / 2 * ‖x‖) * Real.exp (-k * ‖x‖))
  simp only [sl, norm_mul, Real.norm_eq_abs, Real.abs_exp, ← mul_assoc]; gcongr; /-> ⊢ |pe p x| ≤ A * Real.exp (k / 2 * ‖x‖) -/ exact a x
lemma pe_d (p : Po) (x i) : HasDerivAt (fun t : ℝ => pe p (x+t•ee i)) (pe (pderiv i p) x) 0 := by
  induction p using MvPolynomial.induction_on with
  | C a => simpa [pe] using hasDerivAt_const (0:ℝ) a
  | add p q a b => simpa [pe] using a.fun_add b
  | mul_X p j a =>
    simp only [pe, map_mul, eval_X]
    refine (a.fun_mul (dco x i j)).congr_deriv ?_
    by_cases h : j = i <;> simp [pe, ee_ap, h, Pi.single_apply] <;> ring
lemma sl_w {k} (hk : 0 < k) (p i) : WD i (sl k p) (fun x => sl k (pderiv i p) x - k*(un i x*sl k p x)) := by
  refine ⟨sl_m hk _, (sl_m hk _).sub ((m2un i (sl_m hk _)).const_mul k), fun x hx => ?_⟩
  --> x : Space;  hx : x ≠ 0
  --> ⊢ HasLineDerivAt ℝ (sl k p) (sl k ((pderiv i) p) x - k * (un i x * sl k p x)) x (ee i)
  refine ((pe_d p x i).fun_mul ((dnorm hx i).const_mul (-k)).exp).congr_deriv ?_
  --> ⊢ pe ((pderiv i) p) x * Real.exp (-k * ‖x + 0 • ee i‖) + pe p (x + 0 • ee i) * (Real.exp (-k * ‖x + 0 • ee i‖) * (-k * un i x)) = sl k ((pderiv i) p) x - k * (un i x * sl k p x)
  simp [sl]; /-> ⊢ pe ((pderiv i) p) x * Real.exp (-(k * ‖x‖)) + -(pe p x * (Real.exp (-(k * ‖x‖)) * (k * un i x))) = pe ((pderiv i) p) x * Real.exp (-(k * ‖x‖)) - k * (un i x * (pe p x * Real.exp (-(k * ‖x‖)))) -/ ring
lemma WD.add {i f g a b} (h : WD i f g) (k : WD i a b) : WD i (fun x => f x+a x) (fun x => g x+b x) :=
  ⟨h.a.add k.a, h.b.add k.b, fun x hx => HasDerivAt.fun_add (h.d x hx) (k.d x hx)⟩
def R2 (p : Po) : Po := ∑ i, X i * (X i * p)
def Eu (p : Po) : Po := ∑ i, X i * pderiv i p
def La (p : Po) : Po := ∑ i, pderiv i (pderiv i p)
lemma sl_R2 (k p x) : sl k (R2 p) x = ‖x‖^2 * sl k p x := by
  rw [nsq]; simp [sl, pe, R2, Fin.sum_univ_three]; /-> ⊢ (x.ofLp 0 * (x.ofLp 0 * (eval fun i => x.ofLp i) p) + x.ofLp 1 * (x.ofLp 1 * (eval fun i => x.ofLp i) p) + x.ofLp 2 * (x.ofLp 2 * (eval fun i => x.ofLp i) p)) * Real.exp (-(k * ‖x‖)) = (x.ofLp 0 ^ 2 + x.ofLp 1 ^ 2 + x.ofLp 2 ^ 2) * ((eval fun i => x.ofLp i) p * Real.exp (-(k * ‖x‖))) -/ ring
def sv (k) (v : Po × Po) (x : Space) := sl k v.1 x + ‖x‖ * sl k v.2 x
lemma sv_c (k v) : Continuous (sv k v) := by unfold sv; /-> ⊢ Continuous fun x => sl k v.1 x + ‖x‖ * sl k v.2 x -/ fun_prop
lemma sv_m {k} (hk : 0 < k) (v) : M2 (sv k v) := by
  refine (sl_m hk _).add ((m2div (sl_c k (R2 v.2)) (sl_m hk _)).ae_eq ((ae_nz 0).mono fun x hx => ?_))
  --> x : Space;  hx : x ≠ 0  ⊢ sl k (R2 v.2) x / ‖x‖ = (fun x => ‖x‖ * sl k v.2 x) x
  have := norm_ne_zero_iff.2 hx
  --> this : ‖x‖ ≠ 0
  simp only [sl_R2]; /-> ⊢ ‖x‖ ^ 2 * sl k v.2 x / ‖x‖ = ‖x‖ * sl k v.2 x -/ field_simp
def dv (k : ℝ) (i : Fin 3) (v : Po × Po) : Po × Po := (pderiv i v.1 - k • (X i * v.2), pderiv i v.2)
def sd (k i v x) := sv k (dv k i v) x + un i x * sl k (v.2 - k • v.1) x
lemma sv_w {k} (hk : 0 < k) (v i) : WD i (sv k v) (sd k i v) := by
  refine ⟨sv_m hk _, (sv_m hk _).add (m2un i (sl_m hk _)), fun x hx => ?_⟩
  --> x : Space;  hx : x ≠ 0  ⊢ HasLineDerivAt ℝ (sv k v) (sd k i v x) x (ee i)
  refine (HasDerivAt.fun_add ((sl_w hk v.1 i).d x hx) ((dnorm hx i).fun_mul ((sl_w hk v.2 i).d x hx))).congr_deriv ?_
  --> ⊢ sl k ((pderiv i) v.1) x - k * (un i x * sl k v.1 x) + (un i x * sl k v.2 (x + 0 • ee i) + ‖x + 0 • ee i‖ * (sl k ((pderiv i) v.2) x - k * (un i x * sl k v.2 x))) = sd k i v x
  have := norm_ne_zero_iff.2 hx
  --> this : ‖x‖ ≠ 0
  simp [sd, sv, dv, sl, pe, un]; field_simp; ring
def NN (k : ℝ) (v : Po × Po) : Po × Po := ((2*k) • (Eu v.1+v.1) - (R2 (La v.2) + (2:ℝ) • (Eu v.2+v.2)), (2*k) • (Eu v.2+(2:ℝ)•v.2) - La v.1)
lemma weak {k} (hk : 0 < k) (v) {f} {g : Fin 3 → Space → ℝ} (h : ∀ i, WD i f (g i)) :
    ∫ x, sv k (NN k v) x / ‖x‖ * f x = k^2 * (∫ x, sv k v x * f x) + ∑ i, ∫ x, sd k i v x * g i x := by
  obtain ⟨D, w, e⟩ : ∃ D : Fin 3 → Space → ℝ, (∀ i, WD i (sd k i v) (D i)) ∧ ∀ x ≠ 0, sv k (NN k v) x / ‖x‖ = k^2*sv k v x - ∑ i, D i x := by
    refine ⟨_, fun i => (sv_w hk (dv k i v) i).add ((sl_w hk (v.2-k•v.1) i).un (sl_c _ _)), fun x hx => ?_⟩
    --> x : Space;  hx : x ≠ 0
    --> ⊢ sv k (NN k v) x / ‖x‖ = k ^ 2 * sv k v x - ∑ i, (sd k i (dv k i v) x + (sl k (v.2 - k • v.1) x / ‖x‖ - un i x * (un i x * (sl k (v.2 - k • v.1) x / ‖x‖)) + un i x * (sl k ((pderiv i) (v.2 - k • v.1)) x - k * (un i x * sl k (v.2 - k • v.1) x))))
    have := norm_ne_zero_iff.2 hx
    --> this : ‖x‖ ≠ 0
    linear_combination (norm := skip) (-(sl k (v.2-k•v.1) x*(1/‖x‖+k)) - ‖x‖*sl k (La v.2) x + k^2*‖x‖*sl k v.2 x) * unsq hx
    --> ⊢ sv k (NN k v) x / ‖x‖ + (-(sl k (v.2 - k • v.1) x * (1 / ‖x‖ + k)) - ‖x‖ * sl k (La v.2) x + k ^ 2 * ‖x‖ * sl k v.2 x) * 1 - (… + (-(sl k (v.2 - k • v.1) x * (1 / ‖x‖ + k)) - ‖x‖ * sl k (La v.2) x + k ^ 2 * ‖x‖ * sl k v.2 x) * (un 0 x ^ 2 + un 1 x ^ 2 + un 2 x ^ 2)) = 0
    simp [sd, sv, dv, sl, pe, un, NN, Eu, La, R2, Fin.sum_univ_three]
    field_simp
    ring
  simp only [fun i => (w i).ibp (h i)]
  --> ⊢ … = … + ∑ x, -∫ (x_1 : Space), D x x_1 * f x_1
  have I i (_ : i ∈ univ) := imul (w i).b (h 0).a
  --> I : ∀ i ∈ univ, Integrable (fun x => D i x * f x) volume
  rw [sum_neg_distrib, ← sub_eq_add_neg, ← integral_finset_sum _ I, ← integral_const_mul, ← integral_sub ((imul (sv_m hk v) (h 0).a).const_mul _) (integrable_finset_sum _ I)]
  --> ⊢ ∫ (x : Space), sv k (NN k v) x / ‖x‖ * f x = ∫ (a : Space), k ^ 2 * (sv k v a * f a) - ∑ i, D i a * f a
  refine integral_congr_ae ((ae_nz 0).mono fun x hx => ?_)
  --> x : Space;  hx : x ≠ 0
  --> ⊢ (fun x => sv k (NN k v) x / ‖x‖ * f x) x = (fun a => k ^ 2 * (sv k v a * f a) - ∑ i, D i a * f a) x
  simp only [e x hx, ← sum_mul]; /-> ⊢ (k ^ 2 * sv k v x - ∑ i, D i x) * f x = k ^ 2 * (sv k v x * f x) - (∑ i, D i x) * f x -/ ring
def Pd (d : ℤ) : Submodule ℝ Po := .span ℝ ((fun a => monomial a 1) '' {a | ((∑ i, a i : ℕ) : ℤ) < d})
lemma Pd_mo {d e p} (h : p ∈ Pd d) (l : d ≤ e) : p ∈ Pd e := Submodule.span_mono (Set.image_mono fun a (h : _ < d) => h.trans_le l) h
lemma Pd_m {d} (a : Fin 3 →₀ ℕ) (c : ℝ) (h : ((∑ i, a i : ℕ) : ℤ) < d) : monomial a c ∈ Pd d := by
  simpa [smul_monomial] using (Pd d).smul_mem c (Submodule.subset_span ⟨a, h, rfl⟩)
lemma Pd_map {d e p} (f : Po →ₗ[ℝ] Po) (h : p ∈ Pd d) (k : ∀ a : Fin 3 →₀ ℕ, ((∑ i, a i : ℕ) : ℤ) < d → f (monomial a 1) ∈ Pd e) : f p ∈ Pd e :=
  (Submodule.span_le (p := (Pd e).comap f)).2 (by rintro _ ⟨a, h, rfl⟩; exact k a h) h
lemma Pd_X {d p} (i) (h : p ∈ Pd d) : X i * p ∈ Pd (d+1) := by
  refine Pd_map (LinearMap.mulLeft ℝ (X i)) h fun a h => ?_
  --> a : Fin 3 →₀ ℕ;  h : ↑(∑ i, a i) < d  ⊢ (LinearMap.mulLeft ℝ (X i)) ((monomial a) 1) ∈ Pd (d + 1)
  simp only [LinearMap.mulLeft_apply, X, monomial_mul]
  --> ⊢ (monomial ((fun₀ | i => 1) + a)) (1 * 1) ∈ Pd (d + 1)
  apply Pd_m; /-> ⊢ ↑(∑ i_1, ((fun₀ | i => 1) + a) i_1) < d + 1 -/ fin_cases i <;> simp [Fin.sum_univ_three] at h ⊢ <;> omega
lemma Pd_d {d p} (i) (h : p ∈ Pd d) : pderiv i p ∈ Pd (d-1) := by
  refine Pd_map (pderiv i).toLinearMap h fun a h => ?_
  --> a : Fin 3 →₀ ℕ;  h : ↑(∑ i, a i) < d  ⊢ ↑(pderiv i) ((monomial a) 1) ∈ Pd (d - 1)
  simp only [Derivation.coeFn_coe, pderiv_monomial]
  --> ⊢ (monomial (a - fun₀ | i => 1)) (1 * ↑(a i)) ∈ Pd (d - 1)
  by_cases z : a i = 0
  --> z : a i = 0
  · simp [z]
  --> z : ¬a i = 0
  apply Pd_m; /-> ⊢ ↑(∑ i_1, (a - fun₀ | i => 1) i_1) < d - 1 -/ fin_cases i <;> simp [Fin.sum_univ_three] at h z ⊢ <;> omega
lemma Pd_E {d : ℤ} {p} (h : p ∈ Pd (d+1)) : Eu p - (d:ℝ) • p ∈ Pd d := by
  let f : Po →ₗ[ℝ] Po := ∑ i, (LinearMap.mulLeft ℝ (X i)).comp (pderiv i).toLinearMap - (d:ℝ) • LinearMap.id
  have e p : f p = Eu p - (d:ℝ) • p := by simp [f, Eu]
  rw [← e]; refine Pd_map f h fun a h => ?_
  --> a : Fin 3 →₀ ℕ;  h : ↑(∑ i, a i) < d + 1  ⊢ f ((monomial a) 1) ∈ Pd d
  simp only [e, Eu, X_mul_pderiv_monomial, ← sum_smul]
  --> ⊢ (∑ i, a i) • (monomial a) 1 - ↑d • (monomial a) 1 ∈ Pd d
  rw [← Nat.cast_smul_eq_nsmul ℝ, ← sub_smul]
  --> ⊢ (↑(∑ i, a i) - ↑d) • (monomial a) 1 ∈ Pd d
  rcases (Int.lt_add_one_iff.1 h).eq_or_lt with h | h
  --> h : ↑(∑ i, a i) = d
  · rw [← h]; /-> ⊢ (↑(∑ i, a i) - ↑↑(∑ i, a i)) • (monomial a) 1 ∈ Pd ↑(∑ i, a i) -/ simp
  --> h : ↑(∑ i, a i) < d
  · exact Submodule.smul_mem _ _ (Pd_m _ _ h)
def ixs (n : ℕ) : Finset (Fin 3 → ℕ) := (Fintype.piFinset fun _ => range n).filter fun a => ∑ i, a i < n
lemma Pd_fg (d : ℤ) : ∃ s : Finset Po, s.card ≤ (ixs d.toNat).card ∧ Submodule.span ℝ (s : Set Po) = Pd d := by
  classical
  refine ⟨(ixs d.toNat).image fun a => monomial (Finsupp.equivFunOnFinite.symm a) 1, card_image_le, congrArg _ ?_⟩
  --> ⊢ ↑(image (fun a => (monomial (Finsupp.equivFunOnFinite.symm a)) 1) (ixs d.toNat)) = (fun a => (monomial a) 1) '' {a | ↑(∑ i, a i) < d}
  ext p; simp only [coe_image, Set.mem_image, mem_coe, ixs, mem_filter, Fintype.mem_piFinset, mem_range]
  --> p : Po
  --> ⊢ (∃ x, ((∀ (a : Fin 3), x a < d.toNat) ∧ ∑ i, x i < d.toNat) ∧ (monomial (Finsupp.equivFunOnFinite.symm x)) 1 = p) ↔ ∃ x ∈ {a | ↑(∑ i, a i) < d}, (monomial x) 1 = p
  constructor
  --> ⊢ (∃ x, ((∀ (a : Fin 3), x a < d.toNat) ∧ ∑ i, x i < d.toNat) ∧ (monomial (Finsupp.equivFunOnFinite.symm x)) 1 = p) → ∃ x ∈ {a | ↑(∑ i, a i) < d}, (monomial x) 1 = p
  · rintro ⟨a, ⟨_, h⟩, rfl⟩; /-> a : Fin 3 → ℕ;  left✝ : ∀ (a_1 : Fin 3), a a_1 < d.toNat;  h : ∑ i, a i < d.toNat  ⊢ ∃ x ∈ {a | ↑(∑ i, a i) < d}, (monomial x) 1 = (monomial (Finsupp.equivFunOnFinite.symm a)) 1 -/ exact ⟨_, Int.lt_toNat.1 h, rfl⟩
  --> ⊢ (∃ x ∈ {a | ↑(∑ i, a i) < d}, (monomial x) 1 = p) → ∃ x, …
  · rintro ⟨a, h, rfl⟩
    --> a : Fin 3 →₀ ℕ;  h : a ∈ {a | ↑(∑ i, a i) < d}  ⊢ ∃ x, … ∧ … = (monomial a) 1
    have := Int.lt_toNat.2 h
    --> this : ∑ i, a i < d.toNat
    exact ⟨a, ⟨fun i => (single_le_sum (f := a) (by simp) (mem_univ i)).trans_lt this, this⟩, by simp⟩
lemma Pd_all (p : Po) : ∃ d : ℕ, p ∈ Pd d := by
  induction p using MvPolynomial.induction_on' with
  --> a : Fin 3 →₀ ℕ;  c : ℝ  ⊢ ∃ d, (monomial a) c ∈ Pd ↑d
  | monomial a c => exact ⟨∑ i, a i+1, Pd_m _ _ (by omega)⟩
  --> p q : MvPolynomial (Fin 3) ℝ;  a : ∃ d, p ∈ Pd ↑d;  b : ∃ d, q ∈ Pd ↑d  ⊢ ∃ d, p + q ∈ Pd ↑d
  | add p q a b => obtain ⟨d, a⟩ := a; obtain ⟨e, b⟩ := b; /-> d : ℕ;  a : p ∈ Pd ↑d;  e : ℕ;  b : q ∈ Pd ↑e -/ exact ⟨d+e, add_mem (Pd_mo a (by omega)) (Pd_mo b (by omega))⟩
open scoped FourierTransform in
lemma moments {k : ℝ} (hk : 0 < k) (G : Space → ℝ) (I0 : Integrable G) (I : ∀ p, Integrable fun x => pe p x * G x * Real.exp (k*‖x‖))
    (Z : ∀ p, ∫ x, pe p x * G x = 0) : ∀ᵐ x, G x = 0 := by
  have A (w : Space) (hw : ‖w‖ ≤ k) (n : ℕ) : ∀ p, ∫ x, (pe p x * G x : ℝ) * Complex.exp ((n*⟪x,w⟫:ℝ) * .I) = 0 := by
    induction n with
    --> ⊢ ∀ (p : Po), ∫ (x : Space), ↑(pe p x * G x) * Complex.exp (↑(↑0 * ⟪x, w⟫) * Complex.I) = 0
    | zero => intro p; simp only [Nat.cast_zero, zero_mul, Complex.ofReal_zero, Complex.exp_zero, mul_one]; rw [integral_complex_ofReal, Z]; /-> p : Po  ⊢ ↑0 = 0 -/ rfl
    | succ n ih =>
      --> ih : ∀ (p : Po), ∫ (x : Space), ↑(pe p x * G x) * Complex.exp (↑(↑n * ⟪x, w⟫) * Complex.I) = 0
      --> ⊢ ∀ (p : Po), ∫ (x : Space), ↑(pe p x * G x) * Complex.exp (↑(↑(n + 1) * ⟪x, w⟫) * Complex.I) = 0
      intro p
      --> p : Po
      have S (x : Space) : HasSum (fun j : ℕ => |pe p x * G x| * ((k*‖x‖)^j/j.factorial)) (|pe p x * G x| * Real.exp (k*‖x‖)) := by
        apply HasSum.mul_left; rw [Real.exp_eq_exp_ℝ]; /-> ⊢ HasSum (fun i => (k * ‖x‖) ^ i / ↑i.factorial) (NormedSpace.exp (k * ‖x‖)) -/ exact NormedSpace.expSeries_div_hasSum_exp (k*‖x‖)
      have m := I0.1
      --> m : AEStronglyMeasurable G volume
      have := hasSum_integral_of_dominated_convergence (μ := volume) (F := fun (j : ℕ) x => (pe p x * G x : ℝ) * Complex.exp ((n*⟪x,w⟫:ℝ) * .I) * (((⟪x,w⟫:ℝ)*Complex.I)^j/j.factorial))
        (f := fun x => (pe p x * G x : ℝ) * Complex.exp ((n*⟪x,w⟫:ℝ) * .I) * Complex.exp ((⟪x,w⟫:ℝ)*.I))
        (fun j x => |pe p x * G x| * ((k*‖x‖)^j/j.factorial)) (fun j => by fun_prop) (fun j => .of_forall fun x => by
          --> j : ℕ;  x : Space
          --> ⊢ ‖↑(pe p x * G x) * Complex.exp (↑(↑n * ⟪x, w⟫) * Complex.I) * ((↑⟪x, w⟫ * Complex.I) ^ j / ↑j.factorial)‖ ≤ |pe p x * G x| * ((k * ‖x‖) ^ j / ↑j.factorial)
          simp only [norm_mul, Complex.norm_exp_ofReal_mul_I, norm_div, norm_pow, Complex.norm_real, Complex.norm_I, mul_one, Complex.norm_natCast, Real.norm_eq_abs, abs_mul]
          --> ⊢ |pe p x| * |G x| * (|⟪x, w⟫| ^ j / ↑j.factorial) ≤ |pe p x| * |G x| * ((k * ‖x‖) ^ j / ↑j.factorial)
          gcongr; nlinarith [abs_real_inner_le_norm x w, norm_nonneg x]) (.of_forall fun x => (S x).summable)
        (by simp only [fun x => (S x).tsum_eq]; simpa using (I p).abs) (.of_forall fun x => by
          --> x : Space
          --> ⊢ HasSum (fun n_1 => ↑(pe p x * G x) * Complex.exp (↑(↑n * ⟪x, w⟫) * Complex.I) * ((↑⟪x, w⟫ * Complex.I) ^ n_1 / ↑n_1.factorial)) (↑(pe p x * G x) * Complex.exp (↑(↑n * ⟪x, w⟫) * Complex.I) * Complex.exp (↑⟪x, w⟫ * Complex.I))
          apply HasSum.mul_left; rw [Complex.exp_eq_exp_ℂ]; /-> ⊢ HasSum (fun i => (↑⟪x, w⟫ * Complex.I) ^ i / ↑i.factorial) (NormedSpace.exp (↑⟪x, w⟫ * Complex.I)) -/ exact NormedSpace.expSeries_div_hasSum_exp _)
      --> this : HasSum (fun n_1 => ∫ (a : Space), ↑(pe p a * G a) * Complex.exp (↑(↑n * ⟪a, w⟫) * Complex.I) * ((↑⟪a, w⟫ * Complex.I) ^ n_1 / ↑n_1.factorial)) (∫ (a : Space), ↑(pe p a * G a) * Complex.exp (↑(↑n * ⟪a, w⟫) * Complex.I) * Complex.exp (↑⟪a, w⟫ * Complex.I))
      refine Eq.trans ?_ (this.unique (hasSum_zero.congr_fun fun j => ?_))
      --> ⊢ … = ∫ (a : Space), ↑(pe p a * G a) * Complex.exp (↑(↑n * ⟪a, w⟫) * Complex.I) * Complex.exp (↑⟪a, w⟫ * Complex.I)
      · congr 1; ext x; rw [mul_assoc, ← Complex.exp_add]; congr 2; push_cast; /-> x : Space  ⊢ (↑n + 1) * ↑⟪x, w⟫ * Complex.I = ↑n * ↑⟪x, w⟫ * Complex.I + ↑⟪x, w⟫ * Complex.I -/ ring
      --> j : ℕ
      --> ⊢ ∫ (a : Space), ↑(pe p a * G a) * Complex.exp (↑(↑n * ⟪a, w⟫) * Complex.I) * ((↑⟪a, w⟫ * Complex.I) ^ j / ↑j.factorial) = 0
      · have := congrArg (· * (Complex.I^j/j.factorial)) (ih (p * (∑ i, C (w i) * X i)^j))
        --> this : (∫ (x : Space), ↑(pe (p * (∑ i, C (w.ofLp i) * X i) ^ j) x * G x) * Complex.exp (↑(↑n * ⟪x, w⟫) * Complex.I)) * (Complex.I ^ j / ↑j.factorial) = 0 * (Complex.I ^ j / ↑j.factorial)
        simp only [zero_mul, ← integral_mul_const] at this
        --> this : ∫ (a : Space), ↑(pe (p * (∑ x, C (w.ofLp x) * X x) ^ j) a * G a) * Complex.exp (↑(↑n * ⟪a, w⟫) * Complex.I) * (Complex.I ^ j / ↑j.factorial) = 0
        rw [← this]; congr 1; ext x
        --> x : Space
        --> ⊢ ↑(pe p x * G x) * Complex.exp (↑(↑n * ⟪x, w⟫) * Complex.I) * ((↑⟪x, w⟫ * Complex.I) ^ j / ↑j.factorial) = ↑(pe (p * (∑ x, C (w.ofLp x) * X x) ^ j) x * G x) * Complex.exp (↑(↑n * ⟪x, w⟫) * Complex.I) * (Complex.I ^ j / ↑j.factorial)
        have : pe (p * (∑ i, C (w i) * X i)^j) x = pe p x * ⟪x,w⟫^j := by simp [pe, PiLp.inner_apply]
        rw [this]; push_cast; /-> ⊢ ↑(pe p x) * ↑(G x) * Complex.exp (↑n * ↑⟪x, w⟫ * Complex.I) * … = ↑(pe p x) * ↑⟪x, w⟫ ^ j * ↑(G x) * Complex.exp (↑n * ↑⟪x, w⟫ * Complex.I) * (Complex.I ^ j / ↑j.factorial) -/ ring
  have B (w : Space) : ∫ x, Complex.exp ((⟪x,w⟫:ℝ) * .I) * G x = 0 := by
    obtain ⟨n, hn⟩ := exists_nat_gt (‖w‖/k)
    --> n : ℕ;  hn : ‖w‖ / k < ↑n
    have p : (0:ℝ) < n := lt_of_le_of_lt (by positivity) hn
    have := A ((n:ℝ)⁻¹ • w) (by rw [norm_smul, norm_inv, Real.norm_natCast, inv_mul_le_iff₀ p]; exact ((div_lt_iff₀ hk).1 hn).le) n 1
    --> this : ∫ (x : Space), ↑(pe 1 x * G x) * Complex.exp (↑(↑n * ⟪x, (↑n)⁻¹ • w⟫) * Complex.I) = 0
    simp only [real_inner_smul_right, mul_inv_cancel_left₀ p.ne', pe, map_one, one_mul] at this
    --> this : ∫ (x : Space), ↑(G x) * Complex.exp (↑⟪x, w⟫ * Complex.I) = 0
    simpa only [mul_comm] using this
  have F w : 𝓕 (fun x => (G x : ℂ)) w = 0 := by
    rw [Real.fourier_eq']; /-> ⊢ ∫ (v : Space), Complex.exp (↑(-2 * Real.pi * ⟪v, w⟫) * Complex.I) • ↑(G v) = 0 -/ simpa only [real_inner_smul_right, smul_eq_mul] using B ((-2*Real.pi) • w)
  refine ae_eq_zero_of_integral_contDiff_smul_eq_zero I0.locallyIntegrable fun g d c => ?_
  --> g : Space → ℝ;  d : ContDiff ℝ (↑⊤) g;  c : HasCompactSupport g  ⊢ ∫ (x : Space), g x • G x = 0
  let s : SchwartzMap Space ℂ := (c.comp_left (g := Complex.ofReal) rfl).toSchwartzMap (Complex.ofRealCLM.contDiff.comp d)
  have := VectorFourier.integral_fourierIntegral_smul_eq_flip (L := innerₗ Space) (μ := volume) (ν := volume) Real.continuous_fourierChar continuous_inner (𝓕⁻ s : SchwartzMap Space ℂ).integrable (I0.ofReal (𝕜 := ℂ))
  --> this : ∫ (ξ : Space), VectorFourier.fourierIntegral 𝐞 volume (innerₗ Space) (⇑(𝓕⁻ s)) ξ • ↑(G ξ) = ∫ (x : Space), (𝓕⁻ s) x • VectorFourier.fourierIntegral 𝐞 volume (innerₗ Space).flip (fun x => ↑(G x)) x
  rw [flip_innerₗ] at this
  --> this : … = ∫ (x : Space), (𝓕⁻ s) x • VectorFourier.fourierIntegral 𝐞 volume (innerₗ Space) (fun x => ↑(G x)) x
  change ∫ x, (𝓕 (𝓕⁻ s : SchwartzMap Space ℂ) : SchwartzMap Space ℂ) x * (G x : ℂ) = ∫ x, _ * 𝓕 (fun x => (G x : ℂ)) x at this
  --> this : ∫ (x : Space), (𝓕 (𝓕⁻ s)) x * ↑(G x) = ∫ (x : Space), (𝓕⁻ s) x * 𝓕 (fun x => ↑(G x)) x
  simp only [F, mul_zero, integral_zero, FourierTransform.fourier_fourierInv_eq] at this
  --> this : ∫ (x : Space), s x * ↑(G x) = 0
  change ∫ x, (g x : ℂ) * G x = 0 at this
  simpa only [← Complex.ofReal_mul, integral_complex_ofReal, Complex.ofReal_eq_zero, smul_eq_mul] using this
lemma sqr (a b : ℝ) (x : Space) : a / √‖x‖ * (b / √‖x‖) = a/‖x‖*b := by
  rw [div_mul_div_comm, Real.mul_self_sqrt (norm_nonneg _)]; ring
lemma m2sq {f} (c : Continuous f) (h : M2 f) : M2 fun x => f x / √‖x‖ :=
  (memLp_two_iff_integrable_sq (Measurable.aestronglyMeasurable (by fun_prop))).2 (by simpa only [sq, sqr] using imul (m2div c h) h)
lemma inl {f} (a : M2 f) (y : Lp ℝ 2 (volume : Measure Space)) : ⟪a.toLp f, y⟫ = ∫ x, f x * y x :=
  integral_congr_ae (a.coeFn_toLp.mono fun x h => by simp [h, mul_comm])
lemma inll {f g} (a : M2 f) (b : M2 g) : ⟪a.toLp f, b.toLp g⟫ = ∫ x, f x * g x :=
  (inl a _).trans (integral_congr_ae (b.coeFn_toLp.mono fun x h => by simp [h]))
lemma amgm {f g} (a : M2 f) (b : M2 g) : 2*(∫ x, f x*g x) - ∫ x, f x*f x ≤ ∫ x, g x^2 := by
  have := real_inner_self_nonneg (x := a.toLp f - b.toLp g)
  --> this : 0 ≤ ⟪MemLp.toLp f a - MemLp.toLp g b, MemLp.toLp f a - MemLp.toLp g b⟫
  rw [real_inner_sub_sub_self, inll, inll, inll] at this
  --> this : 0 ≤ ((∫ (x : Space), f x * f x) - 2 * ∫ (x : Space), f x * g x) + ∫ (x : Space), g x * g x
  simp only [sq]; /-> ⊢ (2 * ∫ (x : Space), f x * g x) - ∫ (x : Space), f x * f x ≤ ∫ (x : Space), g x * g x -/ linarith
theorem hydrogen {k : ℝ} (hk : 0 < k) : ∃ s : Finset (Space → ℝ), s.card ≤ 91 ∧ (∀ b ∈ s, M2 b) ∧ ∀ (f : Space → ℝ) (g : Fin 3 → Space → ℝ), Continuous f → (∀ i, WD i f (g i)) →
    (∀ b ∈ s, ∫ x, b x * f x = 0) → 14*k * ∫ x, f x/‖x‖*f x ≤ k^2*(∫ x, f x^2) + ∑ i, ∫ x, g i x^2 := by
  classical
  obtain ⟨s, cs, es⟩ := Pd_fg 6
  --> s : Finset Po;  cs : #s ≤ #(ixs (Int.toNat 6));  es : Submodule.span ℝ ↑s = Pd 6
  obtain ⟨t, ct, et⟩ := Pd_fg 5
  --> t : Finset Po;  ct : #t ≤ #(ixs (Int.toNat 5));  et : Submodule.span ℝ ↑t = Pd 5
  refine ⟨(s.image (fun p => (p,(0:Po))) ∪ t.image (fun p => ((0:Po),p))).image fun v x => sv k v x/‖x‖, ?_, ?_, fun f g c h z => ?_⟩
  --> ⊢ #(image (fun v x => sv k v x / ‖x‖) (image (fun p => (p, 0)) s ∪ image (fun p => (0, p)) t)) ≤ 91
  · exact card_image_le.trans ((card_union_le _ _).trans ((add_le_add (card_image_le.trans cs) (card_image_le.trans ct)).trans (by decide +kernel)))
  --> ⊢ ∀ b ∈ image (fun v x => sv k v x / ‖x‖) (image (fun p => (p, 0)) s ∪ image (fun p => (0, p)) t), M2 b
  · exact forall_mem_image.2 fun v _ => m2div (sv_c k v) (sv_m hk v)
  --> f : Space → ℝ;  g : Fin 3 → Space → ℝ;  c : Continuous f;  h : ∀ (i : Fin 3), WD i f (g i)
  --> z : ∀ b ∈ image (fun v x => sv k v x / ‖x‖) (image (fun p => (p, 0)) s ∪ image (fun p => (0, p)) t), ∫ (x : Space), b x * f x = 0
  rw [forall_mem_image] at z
  --> z : ∀ ⦃x : Po × Po⦄, x ∈ image (fun p => (p, 0)) s ∪ image (fun p => (0, p)) t → ∫ (x_1 : Space), (fun x_2 => sv k x x_2 / ‖x_2‖) x_1 * f x_1 = 0
  have m v := m2sq (sv_c k v) (sv_m hk v)
  --> m : ∀ (v : Po × Po), M2 fun x => sv k v x / √‖x‖
  let J : Po × Po →ₗ[ℝ] Lp ℝ 2 (volume : Measure Space) := ⟨⟨fun v => (m v).toLp _, fun v w => by
    --> v w : Po × Po
    --> ⊢ MemLp.toLp (fun x => sv k (v + w) x / √‖x‖) ⋯ = MemLp.toLp (fun x => sv k v x / √‖x‖) ⋯ + MemLp.toLp (fun x => sv k w x / √‖x‖) ⋯
    rw [← MemLp.toLp_add]; exact MemLp.toLp_congr _ _ (.of_forall fun x => by simp [sv, sl, pe]; ring)⟩, fun a v => by
    --> a : ℝ;  v : Po × Po
    --> ⊢ { toFun := fun v => MemLp.toLp (fun x => sv k v x / √‖x‖) ⋯, map_add' := ⋯ }.toFun (a • v) = (RingHom.id ℝ) a • { toFun := fun v => MemLp.toLp (fun x => sv k v x / √‖x‖) ⋯, map_add' := ⋯ }.toFun v
    simp only [RingHom.id_apply]; rw [← MemLp.toLp_const_smul]; /-> ⊢ MemLp.toLp (fun x => sv k (a • v) x / √‖x‖) ⋯ = MemLp.toLp (a • fun x => sv k v x / √‖x‖) ⋯ -/ exact MemLp.toLp_congr _ _ (.of_forall fun x => by simp [sv, sl, pe]; /-> x : Space  ⊢ (a * (eval fun i => x.ofLp i) v.1 * Real.exp (-(k * ‖x‖)) + ‖x‖ * (a * (eval fun i => x.ofLp i) v.2 * Real.exp (-(k * ‖x‖)))) / √‖x‖ = a * (((eval fun i => x.ofLp i) v.1 * Real.exp (-(k * ‖x‖)) + ‖x‖ * ((eval fun i => x.ofLp i) v.2 * Real.exp (-(k * ‖x‖)))) / √‖x‖) -/ ring)⟩
  have eJ v : J v = (m v).toLp _ := rfl
  --> eJ : ∀ (v : Po × Po), J v = MemLp.toLp (fun x => sv k v x / √‖x‖) ⋯
  have := ladder J (NN k) (fun d => (Pd d).prod (Pd (d-1))) (fun d => Submodule.FG.prod ((Pd_fg _).imp fun _ h => h.2) ((Pd_fg _).imp fun _ h => h.2))
    (fun a b h v hv => ⟨Pd_mo hv.1 (by omega), Pd_mo hv.2 (by omega)⟩) (fun d => 2*k*(d+1)) (fun a b h => by dsimp only; gcongr) ?_ ?_ ?_
    ((m2sq c (h 0).a).toLp _) (k^2*(∫ x, f x^2) + ∑ i, ∫ x, g i x^2) ?_ 6 ?_
  --> this : 2 * k * (↑6 + 1) * ⟪MemLp.toLp (fun x => f x / √‖x‖) ⋯, MemLp.toLp (fun x => f x / √‖x‖) ⋯⟫ ≤ (k ^ 2 * ∫ (x : Space), f x ^ 2) + ∑ i, ∫ (x : Space), g i x ^ 2
  · rw [inll] at this; simp only [sqr] at this; push_cast at this; /-> this : 2 * k * (6 + 1) * ∫ (x : Space), f x / ‖x‖ * f x ≤ … -/ linarith
  --> ⊢ ∀ (v w : Po × Po), ⟪J (NN k v), J w⟫ = ⟪J (NN k w), J v⟫
  · intro v w; simp only [eJ, inll, sqr]; rw [weak hk v (sv_w hk w), weak hk w (sv_w hk v)]; /-> v w : Po × Po  ⊢ (k ^ 2 * ∫ (x : Space), sv k v x * sv k w x) + ∑ i, ∫ (x : Space), sd k i v x * sd k i w x = (k ^ 2 * ∫ (x : Space), sv k w x * sv k v x) + ∑ i, ∫ (x : Space), sd k i w x * sd k i v x -/ simp only [mul_comm]
  --> ⊢ ∀ (d : ℕ), ∀ v ∈ (Pd ↑(d + 1)).prod (Pd (↑(d + 1) - 1)), NN k v - (2 * k * (↑d + 1)) • v ∈ (Pd ↑d).prod (Pd (↑d - 1))
  · rintro d ⟨p, q⟩ ⟨a, b⟩
    --> d : ℕ;  p q : Po;  a : (p, q).1 ∈ ↑(Pd ↑(d + 1));  b : (p, q).2 ∈ ↑(Pd (↑(d + 1) - 1))
    --> ⊢ NN k (p, q) - (2 * k * (↑d + 1)) • (p, q) ∈ (Pd ↑d).prod (Pd (↑d - 1))
    have a : p ∈ Pd (d+1) := a
    have b : q ∈ Pd d := Pd_mo b (by omega)
    have la {d p} (h : p ∈ Pd d) : La p ∈ Pd (d-1-1) := sum_mem fun i _ => Pd_d i (Pd_d i h)
    constructor
    --> ⊢ (NN k (p, q) - (2 * k * (↑d + 1)) • (p, q)).1 ∈ ↑(Pd ↑d)
    · have r : R2 (La q) ∈ Pd d := sum_mem fun i _ => Pd_mo (Pd_X i (Pd_X i (la b))) (by omega)
      have e : Eu q ∈ Pd d := sum_mem fun i _ => Pd_mo (Pd_X i (Pd_d i b)) (by omega)
      refine Set.mem_of_eq_of_mem ?_ (sub_mem (Submodule.smul_mem _ (2*k) (Pd_E a)) (add_mem r (Submodule.smul_mem _ (2:ℝ) (add_mem e b))))
      --> ⊢ (NN k (p, q) - (2 * k * (↑d + 1)) • (p, q)).1 = (2 * k) • (Eu p - ↑↑d • p) - (R2 (La q) + 2 • (Eu q + q))
      simp only [NN, Prod.fst_sub, Prod.smul_fst]; push_cast; /-> ⊢ (2 * k) • (Eu p + p) - (R2 (La q) + 2 • (Eu q + q)) - (2 * k * (↑d + 1)) • p = (2 * k) • (Eu p - ↑d • p) - (R2 (La q) + 2 • (Eu q + q)) -/ module
    --> ⊢ (NN k (p, q) - (2 * k * (↑d + 1)) • (p, q)).2 ∈ ↑(Pd (↑d - 1))
    · refine Set.mem_of_eq_of_mem ?_ (sub_mem (Submodule.smul_mem _ (2*k) (Pd_E (d := d-1) (Pd_mo b (by omega)))) (Pd_mo (la a) (by omega)))
      --> ⊢ (NN k (p, q) - (2 * k * (↑d + 1)) • (p, q)).2 = (2 * k) • (Eu q - ↑(↑d - 1) • q) - La p
      simp only [NN, Prod.snd_sub, Prod.smul_snd]; push_cast; /-> ⊢ (2 * k) • (Eu q + 2 • q) - La p - (2 * k * (↑d + 1)) • q = (2 * k) • (Eu q - (↑d - 1) • q) - La p -/ module
  --> ⊢ ∀ (y : ↥(Lp ℝ 2 volume)), (∀ (d : ℕ), ∀ v ∈ (Pd ↑d).prod (Pd (↑d - 1)), ⟪J v, y⟫ = 0) → y = 0
  · intro y hy
    --> y : ↥(Lp ℝ 2 volume);  hy : ∀ (d : ℕ), ∀ v ∈ (Pd ↑d).prod (Pd (↑d - 1)), ⟪J v, y⟫ = 0
    have I {k} (hk : 0 < k) p := imul (m2sq (sl_c k p) (sl_m hk p)) (Lp.memLp y)
    --> I : ∀ {k : ℝ}, 0 < k → ∀ (p : Po), Integrable (fun x => sl k p x / √‖x‖ * ↑↑y x) volume
    have := moments (half_pos hk) _ (I hk 1) (fun p => (I (half_pos hk) p).congr (.of_forall fun x => by
      --> p : Po;  x : Space
      --> ⊢ (fun x => sl (k / 2) p x / √‖x‖ * ↑↑y x) x = (fun x => pe p x * (sl k 1 x / √‖x‖ * ↑↑y x) * Real.exp (k / 2 * ‖x‖)) x
      simp only [sl]; rw [show -(k/2)*‖x‖ = -k*‖x‖+k/2*‖x‖ by ring, Real.exp_add]; simp [pe]; ring)) (fun p => by
      --> p : Po  ⊢ ∫ (x : Space), pe p x * (sl k 1 x / √‖x‖ * ↑↑y x) = 0
      obtain ⟨d, hd⟩ := Pd_all p
      --> d : ℕ;  hd : p ∈ Pd ↑d
      rw [← hy d (p,0) ⟨hd, zero_mem _⟩, eJ, inl]; congr 1; ext x; simp [sv, sl, pe]; /-> x : Space  ⊢ (eval fun i => x.ofLp i) p * (Real.exp (-(k * ‖x‖)) / √‖x‖ * ↑↑y x) = (eval fun i => x.ofLp i) p * Real.exp (-(k * ‖x‖)) / √‖x‖ * ↑↑y x -/ ring)
    --> this : ∀ᵐ (x : Space), sl k 1 x / √‖x‖ * ↑↑y x = 0
    rw [Lp.eq_zero_iff_ae_eq_zero]
    --> ⊢ ↑↑y =ᵐ[volume] 0
    filter_upwards [this, ae_nz 0] with x a b
    --> x : Space;  a : sl k 1 x / √‖x‖ * ↑↑y x = 0;  b : x ≠ 0  ⊢ ↑↑y x = 0 x
    simpa [sl, pe, b] using a
  --> ⊢ ∀ (v : Po × Po), 2 * ⟪J (NN k v), MemLp.toLp (fun x => f x / √‖x‖) ⋯⟫ - ⟪J (NN k v), J v⟫ ≤ …
  · intro v; simp only [eJ, inll, sqr]; rw [weak hk v h, weak hk v (sv_w hk v)]
    --> v : Po × Po
    --> ⊢ 2 * ((k ^ 2 * ∫ (x : Space), sv k v x * f x) + ∑ i, ∫ (x : Space), sd k i v x * g i x) - ((k ^ 2 * ∫ (x : Space), sv k v x * sv k v x) + ∑ i, ∫ (x : Space), sd k i v x * sd k i v x) ≤ …
    have a i := amgm (sv_w hk v i).b (h i).b
    --> a : ∀ (i : Fin 3), (2 * ∫ (x : Space), sd k i v x * g i x) - ∫ (x : Space), sd k i v x * sd k i v x ≤ ∫ (x : Space), g i x ^ 2
    simp only [Fin.sum_univ_three]
    --> ⊢ 2 * (… + (((∫ (x : Space), sd k 0 v x * g 0 x) + ∫ (x : Space), sd k 1 v x * g 1 x) + ∫ (x : Space), sd k 2 v x * g 2 x)) - (… + (((∫ (x : Space), sd k 0 v x * sd k 0 v x) + ∫ (x : Space), sd k 1 v x * sd k 1 v x) + ∫ (x : Space), sd k 2 v x * sd k 2 v x)) ≤ (k ^ 2 * ∫ (x : Space), f x ^ 2) + (((∫ (x : Space), g 0 x ^ 2) + ∫ (x : Space), g 1 x ^ 2) + ∫ (x : Space), g 2 x ^ 2)
    linear_combination a 0 + a 1 + a 2 + k^2 * amgm (sv_m hk v) (h 0).a
  --> ⊢ ∀ v ∈ (Pd ↑6).prod (Pd (↑6 - 1)), ⟪J v, MemLp.toLp (fun x => f x / √‖x‖) ⋯⟫ = 0
  · intro v hv
    --> v : Po × Po;  hv : v ∈ (Pd ↑6).prod (Pd (↑6 - 1))
    have hv : v ∈ (Pd 6).prod (Pd 5) := hv
    rw [← es, ← et, ← LinearMap.span_inl_union_inr] at hv
    --> hv : v ∈ Submodule.span ℝ (⇑(LinearMap.inl ℝ Po Po) '' ↑s ∪ ⇑(LinearMap.inr ℝ Po Po) '' ↑t)
    refine Submodule.span_induction (p := fun v _ => ⟪J v, (m2sq c (h 0).a).toLp _⟫ = 0) (fun v hv => ?_) (by simp) (fun _ _ _ _ a b => by simp [inner_add_left, a, b]) (fun _ _ _ a => by simp [inner_smul_left, a]) hv
    --> hv✝¹ : v✝ ∈ (Pd ↑6).prod (Pd (↑6 - 1))
    --> hv✝ : v✝ ∈ Submodule.span ℝ (⇑(LinearMap.inl ℝ Po Po) '' ↑s ∪ ⇑(LinearMap.inr ℝ Po Po) '' ↑t)
    --> hv : v ∈ ⇑(LinearMap.inl ℝ Po Po) '' ↑s ∪ ⇑(LinearMap.inr ℝ Po Po) '' ↑t
    simp only [eJ, inll, sqr]; /-> ⊢ ∫ (x : Space), sv k v x / ‖x‖ * f x = 0 -/ exact z (by simpa using hv)
end
end
noncomputable section
open MeasureTheory Finset Filter Topology
open scoped ComplexConjugate Real
lemma ipg {b : ℝ} (hb : 0 < b) (n : ℕ) : Integrable fun x : ℝ => x^n * Real.exp (-b*x^2) := by
  simpa using integrable_rpow_mul_exp_neg_mul_sq hb (s := n) (by linarith [n.cast_nonneg (α := ℝ)])
def rg (α u v : ℂ) (a b : ℕ) (w : ℂ) : ℂ := w^a * conj w^b * Complex.exp (-α*(w*conj w)+u*conj w+v*w)
@[fun_prop] lemma rg_c (α u v a b) : Continuous (rg α u v a b) := by unfold rg; /-> ⊢ Continuous fun w => w ^ a * (starRingEnd ℂ) w ^ b * Complex.exp (-α * (w * (starRingEnd ℂ) w) + u * (starRingEnd ℂ) w + v * w) -/ fun_prop
lemma rg_i {α : ℂ} (h : 0 < α.re) (u v a b) : Integrable (rg α u v a b) := by
  have : Integrable fun w : ℂ => ‖w‖^(a+b) * Real.exp (-(α.re/2)*‖w‖^2) := by
    refine (integrable_fun_norm_addHaar volume (f := fun r => r^(a+b)*Real.exp (-(α.re/2)*r^2))).2 (((ipg (half_pos h) (a+b+1)).congr (.of_forall fun x => ?_)).integrableOn)
    --> x : ℝ
    --> ⊢ (fun x => x ^ (a + b + 1) * rexp (-(α.re / 2) * x ^ 2)) x = x ^ (Module.finrank ℝ ℂ - 1) • (x ^ (a + b) * rexp (-(α.re / 2) * x ^ 2))
    simp; /-> ⊢ x ^ (a + b + 1) * rexp (-(α.re / 2 * x ^ 2)) = x * (x ^ (a + b) * rexp (-(α.re / 2 * x ^ 2))) -/ ring
  refine (this.mul_const (Real.exp ((‖u‖+‖v‖)^2/(2*α.re)))).mono' (by fun_prop) (.of_forall fun w => ?_)
  --> w : ℂ
  --> ⊢ ‖rg α u v a b w‖ ≤ ‖w‖ ^ (a + b) * rexp (-(α.re / 2) * ‖w‖ ^ 2) * rexp ((‖u‖ + ‖v‖) ^ 2 / (2 * α.re))
  simp only [rg, norm_mul, norm_pow, Complex.norm_conj, Complex.norm_exp, ← pow_add]
  --> ⊢ ‖w‖ ^ (a + b) * rexp (-α * (w * (starRingEnd ℂ) w) + u * (starRingEnd ℂ) w + v * w).re ≤ …
  rw [mul_assoc, ← Real.exp_add]; gcongr _ * Real.exp ?_
  --> ⊢ … ≤ -(α.re / 2) * ‖w‖ ^ 2 + (‖u‖ + ‖v‖) ^ 2 / (2 * α.re)
  have a := Complex.re_le_norm (u*conj w)
  --> this : Integrable (fun w => ‖w‖ ^ (a✝ + b) * rexp (-(α.re / 2) * ‖w‖ ^ 2)) volume
  --> a : (u * (starRingEnd ℂ) w).re ≤ ‖u * (starRingEnd ℂ) w‖
  have b := Complex.re_le_norm (v*w)
  --> this : Integrable (fun w => ‖w‖ ^ (a✝ + b✝) * rexp (-(α.re / 2) * ‖w‖ ^ 2)) volume
  --> b : (v * w).re ≤ ‖v * w‖
  simp only [norm_mul, Complex.norm_conj] at a b
  --> a : (u * (starRingEnd ℂ) w).re ≤ ‖u‖ * ‖w‖;  b : (v * w).re ≤ ‖v‖ * ‖w‖
  rw [Complex.add_re, Complex.add_re, Complex.mul_conj, Complex.re_mul_ofReal, Complex.normSq_eq_norm_sq, Complex.neg_re]
  --> ⊢ -α.re * ‖w‖ ^ 2 + (u * (starRingEnd ℂ) w).re + (v * w).re ≤ …
  have : (‖u‖+‖v‖)*‖w‖ - α.re/2*‖w‖^2 ≤ (‖u‖+‖v‖)^2/(2*α.re) := by
    rw [le_div_iff₀ (by positivity)]; /-> ⊢ ((‖u‖ + ‖v‖) * ‖w‖ - α.re / 2 * ‖w‖ ^ 2) * (2 * α.re) ≤ (‖u‖ + ‖v‖) ^ 2 -/ nlinarith [sq_nonneg (‖u‖+‖v‖-α.re*‖w‖)]
  linarith
lemma rg_d (α u v : ℂ) (a b : ℕ) (w e : ℂ) : HasDerivAt (fun t : ℝ => rg α u v a b (w+t•e))
    (e*(a*rg α u v (a-1) b w - α*rg α u v a (b+1) w + v*rg α u v a b w) + conj e*(b*rg α u v a (b-1) w - α*rg α u v (a+1) b w+u*rg α u v a b w)) 0 := by
  have A : HasDerivAt (fun t : ℝ => w+t•e) e 0 := by simpa using ((hasDerivAt_id (0:ℝ)).smul_const e).const_add w
  have B : HasDerivAt (fun t : ℝ => conj (w+t•e)) (conj e) 0 := A.star
  refine (((A.fun_pow a).fun_mul (B.fun_pow b)).fun_mul ((((A.fun_mul B).const_mul (-α)).fun_add (B.const_mul u)).fun_add (A.const_mul v)).cexp).congr_deriv ?_
  simp only [rg, zero_smul, add_zero]; ring
structure HI {X} [MeasureSpace X] (f : X → ℂ) (c : ℂ) : Prop where
  i : Integrable f
  e : ∫ x, f x = c
section
variable {X : Type} [MeasureSpace X] {f g : X → ℂ} {c d : ℂ}
lemma HI.add (h : HI f c) (k : HI g d) : HI (fun x => f x+g x) (c+d) := ⟨h.i.add k.i, by rw [integral_add h.i k.i, h.e, k.e]⟩
lemma HI.sub (h : HI f c) (k : HI g d) : HI (fun x => f x-g x) (c-d) := ⟨h.i.sub k.i, by rw [integral_sub h.i k.i, h.e, k.e]⟩
lemma HI.mul (h : HI f c) (a : ℂ) : HI (fun x => a*f x) (a*c) := ⟨h.i.const_mul a, by rw [integral_const_mul, h.e]⟩
lemma HI.co (h : HI f c) (a : ∀ x, g x = f x) (b : d = c) : HI g d := by rwa [funext a, b]
lemma HI.sum {ι} (s : Finset ι) {f : ι → X → ℂ} {c : ι → ℂ} (h : ∀ i ∈ s, HI (f i) (c i)) : HI (fun x => ∑ i ∈ s, f i x) (∑ i ∈ s, c i) :=
  ⟨integrable_finset_sum _ fun i m => (h i m).i, (integral_finset_sum _ fun i m => (h i m).i).trans (sum_congr rfl fun i m => (h i m).e)⟩
end
lemma rg_rec {α : ℂ} (h : 0 < α.re) (u v) (a b : ℕ) :
    α*(∫ w, rg α u v a (b+1) w) = a*(∫ w, rg α u v (a-1) b w)+v*(∫ w, rg α u v a b w) ∧
    α*(∫ w, rg α u v (a+1) b w) = b*(∫ w, rg α u v a (b-1) w)+u*(∫ w, rg α u v a b w) := by
  have I a b : HI (rg α u v a b) _ := ⟨rg_i h u v a b, rfl⟩
  --> I : ∀ (a b : ℕ), HI (rg α u v a b) (∫ (x : ℂ), rg α u v a b x)
  have J (e : ℂ) := (((((I (a-1) b).mul a).sub ((I a (b+1)).mul α)).add ((I a b).mul v)).mul e).add (((((I a (b-1)).mul b).sub ((I (a+1) b).mul α)).add ((I a b).mul u)).mul (conj e))
  have K (e : ℂ) {g c} (j : HI g c) (d : ∀ x, HasLineDerivAt ℝ (rg α u v a b) (g x) x e) : c = 0 := by
    have := integral_bilinear_hasLineDerivAt_right_eq_neg_left_of_integrable (μ := volume) (v := e) (f := fun _ => (1:ℝ)) (f' := fun _ => 0) (g := rg α u v a b) (g' := g) (B := ContinuousLinearMap.lsmul ℝ ℝ)
      (by simp) (by simpa using j.i) (by simpa using (I a b).i) (fun x _ => by exact hasDerivAt_const (0:ℝ) (1:ℝ)) (fun x _ => d x)
    --> this : ∫ (x : ℂ), ((ContinuousLinearMap.lsmul ℝ ℝ) 1) (g x) = -∫ (x : ℂ), ((ContinuousLinearMap.lsmul ℝ ℝ) 0) (rg α u v a b x)
    simpa [j.e] using this
  have p := K 1 (J 1) fun x => rg_d _ _ _ _ _ _ _
  --> p : 1 * (((↑a * ∫ (x : ℂ), rg α u v (a - 1) b x) - α * ∫ (x : ℂ), rg α u v a (b + 1) x) + v * ∫ (x : ℂ), rg α u v a b x) + (starRingEnd ℂ) 1 * (((↑b * ∫ (x : ℂ), rg α u v a (b - 1) x) - α * ∫ (x : ℂ), rg α u v (a + 1) b x) + u * ∫ (x : ℂ), rg α u v a b x) = 0
  have q := K .I (J .I) fun x => rg_d _ _ _ _ _ _ _
  --> q : Complex.I * (((↑a * ∫ (x : ℂ), rg α u v (a - 1) b x) - α * ∫ (x : ℂ), rg α u v a (b + 1) x) + v * ∫ (x : ℂ), rg α u v a b x) + (starRingEnd ℂ) Complex.I * (((↑b * ∫ (x : ℂ), rg α u v a (b - 1) x) - α * ∫ (x : ℂ), rg α u v (a + 1) b x) + u * ∫ (x : ℂ), rg α u v a b x) = 0
  rw [Complex.conj_I, neg_mul, ← sub_eq_add_neg, ← mul_sub] at q
  --> q : Complex.I * (… - …) = 0
  have q := (mul_eq_zero.1 q).resolve_left Complex.I_ne_zero
  --> q : (((↑a * ∫ (x : ℂ), rg α u v (a - 1) b x) - α * ∫ (x : ℂ), rg α u v a (b + 1) x) + v * ∫ (x : ℂ), rg α u v a b x) - (((↑b * ∫ (x : ℂ), rg α u v a (b - 1) x) - α * ∫ (x : ℂ), rg α u v (a + 1) b x) + u * ∫ (x : ℂ), rg α u v a b x) = 0
  rw [map_one] at p
  --> p : 1 * (((↑a * ∫ (x : ℂ), rg α u v (a - 1) b x) - α * ∫ (x : ℂ), rg α u v a (b + 1) x) + v * ∫ (x : ℂ), rg α u v a b x) + 1 * (((↑b * ∫ (x : ℂ), rg α u v a (b - 1) x) - α * ∫ (x : ℂ), rg α u v (a + 1) b x) + u * ∫ (x : ℂ), rg α u v a b x) = 0
  exact ⟨by linear_combination -(p+q)/2, by linear_combination (q-p)/2⟩
lemma nz {α : ℂ} (h : 0 < α.re) : α ≠ 0 := by rintro rfl; simp at h
lemma rg_0 {α : ℂ} (h : 0 < α.re) (u v) : ∫ w, rg α u v 0 0 w = π/α*Complex.exp (u*v/α) := by
  have n := nz h
  --> n : α ≠ 0
  rw [← Complex.volume_preserving_equiv_real_prod.symm.integral_comp']
  --> ⊢ ∫ (x : ℝ × ℝ), rg α u v 0 0 (Complex.measurableEquivRealProd.symm x) ∂volume = ↑π / α * Complex.exp (u * v / α)
  have e (p : ℝ × ℝ) : rg α u v 0 0 (Complex.measurableEquivRealProd.symm p) = Complex.exp (-α*p.1^2+(u+v)*p.1+0)*Complex.exp (-α*p.2^2+((v-u)*.I)*p.2+0) := by
    rw [← Complex.exp_add]; simp [rg, Complex.mk_eq_add_mul_I]; congr 1; /-> ⊢ -(α * ((↑p.1 + ↑p.2 * Complex.I) * (↑p.1 + -(↑p.2 * Complex.I)))) + u * (↑p.1 + -(↑p.2 * Complex.I)) + v * (↑p.1 + ↑p.2 * Complex.I) = -(α * ↑p.1 ^ 2) + (u + v) * ↑p.1 + (-(α * ↑p.2 ^ 2) + (v - u) * Complex.I * ↑p.2) -/ linear_combination α*p.2^2*Complex.I_sq
  simp only [e]
  --> ⊢ ∫ (x : ℝ × ℝ), Complex.exp (-α * ↑x.1 ^ 2 + (u + v) * ↑x.1 + 0) * Complex.exp (-α * ↑x.2 ^ 2 + (v - u) * Complex.I * ↑x.2 + 0) ∂volume = ↑π / α * Complex.exp (u * v / α)
  refine (integral_prod_mul (μ := volume) (ν := volume) (fun x : ℝ => Complex.exp (-α*x^2+(u+v)*x+0)) (fun x : ℝ => Complex.exp (-α*x^2+((v-u)*.I)*x+0))).trans ?_
  --> ⊢ (∫ (x : ℝ), Complex.exp (-α * ↑x ^ 2 + (u + v) * ↑x + 0)) * ∫ (y : ℝ), Complex.exp (-α * ↑y ^ 2 + (v - u) * Complex.I * ↑y + 0) = ↑π / α * Complex.exp (u * v / α)
  rw [integral_cexp_quadratic (by simpa), integral_cexp_quadratic (by simpa), mul_mul_mul_comm, ← Complex.cpow_add _ _ (by simp [n]), ← Complex.exp_add, mul_pow, Complex.I_sq]
  --> ⊢ (↑π / - -α) ^ (1 / 2 + 1 / 2) * Complex.exp (0 - (u + v) ^ 2 / (4 * -α) + (0 - (v - u) ^ 2 * -1 / (4 * -α))) = ↑π / α * Complex.exp (u * v / α)
  congr 1; norm_num; congr 1; field_simp; /-> ⊢ 0 * 4 * α - -(u + v) ^ 2 + (0 * 4 * α - (v - u) ^ 2) = u * v * 4 -/ ring
def wk (i u v : ℂ) (a b : ℕ) := ∑ l ∈ range (a+1), (a.choose l : ℂ) * (b.descFactorial l * i^l * u^(a-l) * v^(b-l))
lemma wk_s (i u v a b) : wk i u v (a+1) b = u*wk i u v a b + b*i*wk i u v a (b-1) := by
  unfold wk
  --> ⊢ ∑ l ∈ range (a + 1 + 1), ↑((a + 1).choose l) * (↑(b.descFactorial l) * i ^ l * u ^ (a + 1 - l) * v ^ (b - l)) = u * ∑ l ∈ range (a + 1), ↑(a.choose l) * (↑(b.descFactorial l) * i ^ l * u ^ (a - l) * v ^ (b - l)) + ↑b * i * ∑ l ∈ range (a + 1), ↑(a.choose l) * (↑((b - 1).descFactorial l) * i ^ l * u ^ (a - l) * v ^ (b - 1 - l))
  rw [sum_choose_succ_mul (fun l n => (b.descFactorial l : ℂ) * i^l * u^n * v^(b-l)), mul_sum, mul_sum]
  congr 1 <;> refine sum_congr rfl fun l hl => ?_
  --> l : ℕ;  hl : l ∈ range (a + 1)  ⊢ ↑(a.choose l) * … = u * (↑(a.choose l) * …)
  · rw [show a+1-l = a-l+1 by simp at hl; omega]; /-> ⊢ ↑(a.choose l) * (↑(b.descFactorial l) * i ^ l * u ^ (a - l + 1) * v ^ (b - l)) = … -/ ring
  --> l : ℕ;  hl : l ∈ range (a + 1)
  --> ⊢ ↑(a.choose l) * (↑(b.descFactorial (l + 1)) * i ^ (l + 1) * u ^ (a - l) * v ^ (b - (l + 1))) = ↑b * i * (↑(a.choose l) * …)
  · cases b with
    --> ⊢ ↑(a.choose l) * (↑(Nat.descFactorial 0 (l + 1)) * i ^ (l + 1) * u ^ (a - l) * v ^ (0 - (l + 1))) = ↑0 * i * (↑(a.choose l) * (↑((0 - 1).descFactorial l) * i ^ l * u ^ (a - l) * v ^ (0 - 1 - l)))
    | zero => simp
    --> ⊢ ↑(a.choose l) * (↑((b + 1).descFactorial (l + 1)) * i ^ (l + 1) * u ^ (a - l) * v ^ (b + 1 - (l + 1))) = ↑(b + 1) * i * (↑(a.choose l) * (↑((b + 1 - 1).descFactorial l) * i ^ l * u ^ (a - l) * v ^ (b + 1 - 1 - l)))
    | succ b => rw [Nat.succ_descFactorial_succ]; simp; /-> ⊢ ↑(a.choose l) * ((↑b + 1) * ↑(b.descFactorial l) * i ^ (l + 1) * u ^ (a - l) * v ^ (b - l)) = (↑b + 1) * i * (↑(a.choose l) * (↑(b.descFactorial l) * i ^ l * u ^ (a - l) * v ^ (b - l))) -/ ring
lemma rg_int {α : ℂ} (h : 0 < α.re) (u v a b) : ∫ w, rg α u v a b w = π/α*Complex.exp (u*v/α) * wk α⁻¹ (u/α) (v/α) a b := by
  have n := nz h
  --> n : α ≠ 0
  induction a generalizing b with
  --> ⊢ ∫ (w : ℂ), rg α u v 0 b w = ↑π / α * Complex.exp (u * v / α) * wk α⁻¹ (u / α) (v / α) 0 b
  | zero => induction b with
    --> ⊢ ∫ (w : ℂ), rg α u v 0 0 w = ↑π / α * Complex.exp (u * v / α) * wk α⁻¹ (u / α) (v / α) 0 0
    | zero => simp [rg_0 h, wk]
    --> ih : ∫ (w : ℂ), rg α u v 0 b w = ↑π / α * Complex.exp (u * v / α) * wk α⁻¹ (u / α) (v / α) 0 b
    --> ⊢ ∫ (w : ℂ), rg α u v 0 (b + 1) w = ↑π / α * Complex.exp (u * v / α) * wk α⁻¹ (u / α) (v / α) 0 (b + 1)
    | succ b ih => apply mul_left_cancel₀ n; rw [(rg_rec h u v 0 b).1, ih]; simp [wk, pow_succ]; /-> ⊢ v * (↑π / α * Complex.exp (u * v / α) * (v / α) ^ b) = α * (↑π / α * Complex.exp (u * v / α) * ((v / α) ^ b * (v / α))) -/ field_simp
  --> ih : ∀ (b : ℕ), ∫ (w : ℂ), rg α u v a b w = ↑π / α * Complex.exp (u * v / α) * wk α⁻¹ (u / α) (v / α) a b
  --> ⊢ ∫ (w : ℂ), rg α u v (a + 1) b w = ↑π / α * Complex.exp (u * v / α) * wk α⁻¹ (u / α) (v / α) (a + 1) b
  | succ a ih => apply mul_left_cancel₀ n; rw [(rg_rec h u v a b).2, ih, ih, wk_s]; field_simp; /-> ⊢ ↑b * wk (1 / α) (u / α) (v / α) a (b - 1) + u * wk (1 / α) (u / α) (v / α) a b = u * wk (1 / α) (u / α) (v / α) a b + ↑b * wk (1 / α) (u / α) (v / α) a (b - 1) -/ ring
abbrev rad (α : ℂ) := rg α 0 0
lemma rad_int {α : ℂ} (h : 0 < α.re) (a b) : HI (rad α a b) (if a = b then π*a.factorial/α^(a+1) else 0) := by
  refine ⟨rg_i h _ _ _ _, ?_⟩
  --> ⊢ ∫ (x : ℂ), rad α a b x = if a = b then ↑π * ↑a.factorial / α ^ (a + 1) else 0
  rw [rg_int h, wk, sum_range_succ, sum_eq_zero (fun l hl => by simp [show a-l ≠ 0 by simp at hl; /-> l : ℕ;  hl : l < a -/ omega])]
  --> ⊢ ↑π / α * Complex.exp (0 * 0 / α) * (0 + ↑(a.choose a) * (↑(b.descFactorial a) * α⁻¹ ^ a * (0 / α) ^ (a - a) * (0 / α) ^ (b - a))) = …
  rcases lt_trichotomy a b with l | rfl | l
  --> l : a < b
  · simp [l.ne, show b-a ≠ 0 by omega]
  --> ⊢ ↑π / α * Complex.exp (0 * 0 / α) * (0 + ↑(a.choose a) * (↑(a.descFactorial a) * α⁻¹ ^ a * (0 / α) ^ (a - a) * (0 / α) ^ (a - a))) = if a = a then ↑π * ↑a.factorial / α ^ (a + 1) else 0
  · simp [Nat.descFactorial_self]; /-> ⊢ ↑π / α * (↑a.factorial * (α ^ a)⁻¹) = ↑π * ↑a.factorial / α ^ (a + 1) -/ ring
  --> l : b < a
  · simp [l.ne', Nat.descFactorial_of_lt l]
lemma rad_mul (α β : ℝ) (a b c d w) : conj (rad α a b w) * rad β c d w = rad (α+β:ℝ) (b+c) (a+d) w := by
  simp [rg, ← Complex.exp_conj, add_mul, Complex.exp_add]; /-> ⊢ (starRingEnd ℂ) w ^ a * w ^ b * Complex.exp (-(↑α * ((starRingEnd ℂ) w * w))) * (w ^ c * (starRingEnd ℂ) w ^ d * Complex.exp (-(↑β * (w * (starRingEnd ℂ) w)))) = w ^ (b + c) * (starRingEnd ℂ) w ^ (a + d) * (Complex.exp (-(↑β * (w * (starRingEnd ℂ) w))) * Complex.exp (-(↑α * (w * (starRingEnd ℂ) w)))) -/ ring_nf
def AA (a b : ℝ) (t : ℂ) : ℂ := a+b-b*b/(b+t)
lemma BB_p {b : ℝ} {t : ℂ} (hb : 0 < b) (ht : 0 ≤ t.re) : 0 < (b+t).re := by simp; /-> ⊢ 0 < b + t.re -/ linarith
lemma AA_p {a b : ℝ} {t : ℂ} (ha : 0 < a) (hb : 0 < b) (ht : 0 ≤ t.re) : 0 < (AA a b t).re := by
  have h : b ≤ ‖b+t‖ := le_trans (by simpa) (Complex.re_le_norm _)
  have : (b*b/(b+t)).re ≤ b := (Complex.re_le_norm _).trans (by
    --> ⊢ ‖↑b * ↑b / (↑b + t)‖ ≤ b
    rw [norm_div, div_le_iff₀ (by linarith)]; simp; /-> ⊢ b * b ≤ b * ‖↑b + t‖ -/ nlinarith)
  simp only [AA, Complex.sub_re, Complex.add_re, Complex.ofReal_re]; /-> ⊢ 0 < a + b - (↑b * ↑b / (↑b + t)).re -/ linarith
lemma ebd {t : ℂ} (ht : 0 ≤ t.re) {r : ℝ} (h : 0 ≤ r) : ‖Complex.exp (-t*r)‖ ≤ 1 := by
  simp [Complex.norm_exp]; /-> ⊢ 0 ≤ t.re * r -/ positivity
def RF (α β : ℝ) (t : ℂ) (n c d : ℕ) : ℂ := ∑ l ∈ range (min c d+1), c.choose l * d.choose l * l.factorial * (n-l).factorial * π^2 * t^((c-l)+(d-l)) / (β+t)^(c+d-l+1) / AA α β t^(n-l+1)
def r2 (α β : ℝ) (t : ℂ) (a b c d) (p : ℂ × ℂ) := rad α a b p.1 * rad β c d p.2 * Complex.exp (-t*Complex.normSq (p.1-p.2))
lemma r2_int {α β : ℝ} {t : ℂ} (ha : 0 < α) (hb : 0 < β) (ht : 0 ≤ t.re) (a b c d) :
    HI (r2 α β t a b c d) (if a+c = b+d then RF α β t (a+c) c d else 0) := by
  have I : Integrable (r2 α β t a b c d) := ((rg_i (α := α) ha 0 0 a b).mul_prod (rg_i (α := β) hb 0 0 c d)).mul_bdd (Continuous.aestronglyMeasurable (by fun_prop)) (.of_forall fun p => ebd ht (Complex.normSq_nonneg _))
  refine ⟨I, (integral_prod _ I).trans ?_⟩
  --> ⊢ ∫ (x : ℂ) (y : ℂ), r2 α β t a b c d (x, y) = if a + c = b + d then RF α β t (a + c) c d else 0
  have e x y : r2 α β t a b c d (x,y) = rad (α+t) a b x * rg (β+t) (t*x) (t*conj x) c d y := by
    simp only [r2, rg, ← Complex.mul_conj, map_sub]
    rw [mul_mul_mul_comm, mul_mul_mul_comm (_*_) (Complex.exp _), mul_assoc]; simp only [← Complex.exp_add]; congr 2; /-> ⊢ -↑α * (x * (starRingEnd ℂ) x) + 0 * (starRingEnd ℂ) x + 0 * x + (-↑β * (y * (starRingEnd ℂ) y) + 0 * (starRingEnd ℂ) y + 0 * y) + -t * ((x - y) * ((starRingEnd ℂ) x - (starRingEnd ℂ) y)) = -(↑α + t) * (x * (starRingEnd ℂ) x) + 0 * (starRingEnd ℂ) x + 0 * x + (-(↑β + t) * (y * (starRingEnd ℂ) y) + t * x * (starRingEnd ℂ) y + t * (starRingEnd ℂ) x * y) -/ ring
  simp only [e, integral_const_mul, rg_int (BB_p hb ht)]
  --> ⊢ ∫ (x : ℂ), rad (↑α + t) a b x * (↑π / (↑β + t) * Complex.exp (t * x * (t * (starRingEnd ℂ) x) / (↑β + t)) * wk (↑β + t)⁻¹ (t * x / (↑β + t)) (t * (starRingEnd ℂ) x / (↑β + t)) c d) = …
  have n := nz (BB_p hb ht)
  --> n : ↑β + t ≠ 0
  refine ((HI.sum (range (c+1)) fun l _ => (rad_int (AA_p ha hb ht) (a+(c-l)) (b+(d-l))).mul (c.choose l*d.descFactorial l*π*t^((c-l)+(d-l))*(β+t)⁻¹^(l+(c-l)+(d-l)+1))).co (fun x => ?_) ?_).e
  --> x : ℂ
  --> ⊢ … = ∑ i ∈ range (c + 1), ↑(c.choose i) * ↑(d.descFactorial i) * ↑π * t ^ (c - i + (d - i)) * (↑β + t)⁻¹ ^ (i + (c - i) + (d - i) + 1) * rad (AA α β t) (a + (c - i)) (b + (d - i)) x
  · simp only [wk, mul_sum]; refine sum_congr rfl fun l _ => ?_
    --> l : ℕ;  x✝ : l ∈ range (c + 1)
    --> ⊢ rad (↑α + t) a b x * (… * (↑(c.choose l) * (↑(d.descFactorial l) * (↑β + t)⁻¹ ^ l * (t * x / (↑β + t)) ^ (c - l) * (t * (starRingEnd ℂ) x / (↑β + t)) ^ (d - l)))) = ↑(c.choose l) * ↑(d.descFactorial l) * ↑π * t ^ (c - l + (d - l)) * (↑β + t)⁻¹ ^ (l + (c - l) + (d - l) + 1) * rad (AA α β t) (a + (c - l)) (b + (d - l)) x
    have : -AA α β t*(x*conj x) = -(α+t)*(x*conj x)+t*x*(t*conj x)/(β+t) := by unfold AA; field_simp; /-> ⊢ -(((↑α + ↑β) * (↑β + t) - ↑β ^ 2) * x * (starRingEnd ℂ) x) = x * (starRingEnd ℂ) x * (-((↑β + t) * (↑α + t)) + t ^ 2) -/ ring
    simp only [rg, zero_mul, add_zero, this, Complex.exp_add]
    --> ⊢ x ^ a * (starRingEnd ℂ) x ^ b * Complex.exp (-(↑α + t) * (x * (starRingEnd ℂ) x)) * … = … * (x ^ (a + (c - l)) * (starRingEnd ℂ) x ^ (b + (d - l)) * (Complex.exp (-(↑α + t) * (x * (starRingEnd ℂ) x)) * Complex.exp (t * x * (t * (starRingEnd ℂ) x) / (↑β + t))))
    generalize β+t = B; /-> B : ℂ  ⊢ … * (↑π / B * Complex.exp (t * x * (t * (starRingEnd ℂ) x) / B) * (↑(c.choose l) * (↑(d.descFactorial l) * B⁻¹ ^ l * (t * x / B) ^ (c - l) * (t * (starRingEnd ℂ) x / B) ^ (d - l)))) = … * B⁻¹ ^ (l + (c - l) + (d - l) + 1) * (… * (… * Complex.exp (t * x * (t * (starRingEnd ℂ) x) / B))) -/ ring
  --> ⊢ (if a + c = b + d then RF α β t (a + c) c d else 0) = ∑ i ∈ range (c + 1), ↑(c.choose i) * ↑(d.descFactorial i) * ↑π * t ^ (c - i + (d - i)) * (↑β + t)⁻¹ ^ (i + (c - i) + (d - i) + 1) * if a + (c - i) = b + (d - i) then ↑π * ↑(a + (c - i)).factorial / AA α β t ^ (a + (c - i) + 1) else 0
  · rw [← sum_subset (range_mono (show min c d+1 ≤ c+1 by omega)) (fun l h k => by simp [Nat.descFactorial_of_lt (show d < l by simp only [mem_range] at h k; /-> l : ℕ;  h : l < c + 1;  k : ¬l < min c d + 1 -/ omega)])]
    --> ⊢ … = ∑ x ∈ range (min c d + 1), ↑(c.choose x) * ↑(d.descFactorial x) * ↑π * t ^ (c - x + (d - x)) * (↑β + t)⁻¹ ^ (x + (c - x) + (d - x) + 1) * if a + (c - x) = b + (d - x) then ↑π * ↑(a + (c - x)).factorial / AA α β t ^ (a + (c - x) + 1) else 0
    split_ifs with h
    --> h : a + c = b + d  ⊢ RF α β t (a + c) c d = …
    · refine sum_congr rfl fun l hl => ?_
      --> l : ℕ;  hl : l ∈ range (min c d + 1)
      --> ⊢ ↑(c.choose l) * ↑(d.choose l) * ↑l.factorial * ↑(a + c - l).factorial * ↑π ^ 2 * t ^ (c - l + (d - l)) / (↑β + t) ^ (c + d - l + 1) / AA α β t ^ (a + c - l + 1) = ↑(c.choose l) * ↑(d.descFactorial l) * ↑π * t ^ (c - l + (d - l)) * (↑β + t)⁻¹ ^ (l + (c - l) + (d - l) + 1) * if a + (c - l) = b + (d - l) then ↑π * ↑(a + (c - l)).factorial / AA α β t ^ (a + (c - l) + 1) else 0
      have := mem_range.1 hl
      --> this : l < min c d + 1
      rw [if_pos (by omega), show a+(c-l) = a+c-l by omega, show l+(c-l)+(d-l) = c+d-l by omega, Nat.descFactorial_eq_factorial_mul_choose, inv_pow]
      --> ⊢ … = ↑(c.choose l) * ↑(l.factorial * d.choose l) * ↑π * t ^ (c - l + (d - l)) * ((↑β + t) ^ (c + d - l + 1))⁻¹ * (↑π * ↑(a + c - l).factorial / AA α β t ^ (a + c - l + 1))
      generalize β+t = B; push_cast; /-> B : ℂ  ⊢ … / B ^ (c + d - l + 1) / AA α β t ^ (a + c - l + 1) = ↑(c.choose l) * (↑l.factorial * ↑(d.choose l)) * ↑π * t ^ (c - l + (d - l)) * (B ^ (c + d - l + 1))⁻¹ * … -/ ring
    --> h : ¬a + c = b + d
    --> ⊢ 0 = ∑ x ∈ range (min c d + 1), ↑(c.choose x) * ↑(d.descFactorial x) * ↑π * t ^ (c - x + (d - x)) * (↑β + t)⁻¹ ^ (x + (c - x) + (d - x) + 1) * if a + (c - x) = b + (d - x) then ↑π * ↑(a + (c - x)).factorial / AA α β t ^ (a + (c - x) + 1) else 0
    · exact (sum_eq_zero fun l hl => by have := mem_range.1 hl; rw [if_neg (by omega), mul_zero]).symm
lemma RF_c (α β t n c d) : RF α β t n c d = RF α β t n d c := by
  unfold RF; rw [min_comm]; refine sum_congr rfl fun l _ => ?_
  --> l : ℕ;  x✝ : l ∈ range (min d c + 1)
  --> ⊢ ↑(c.choose l) * ↑(d.choose l) * ↑l.factorial * ↑(n - l).factorial * ↑π ^ 2 * t ^ (c - l + (d - l)) / (↑β + t) ^ (c + d - l + 1) / AA α β t ^ (n - l + 1) = ↑(d.choose l) * ↑(c.choose l) * ↑l.factorial * ↑(n - l).factorial * ↑π ^ 2 * t ^ (d - l + (c - l)) / (↑β + t) ^ (d + c - l + 1) / AA α β t ^ (n - l + 1)
  rw [add_comm c d, add_comm (c-l), mul_comm (c.choose l : ℂ)]
lemma RF_s {α β : ℝ} {t : ℂ} (ha : 0 < α) (hb : 0 < β) (ht : 0 ≤ t.re) (j k d) : RF α β t (j+d+k) k (k+d) = RF β α t (k+d+j) j (j+d) := by
  have a := (r2_int ha hb ht (j+d) j k (k+d)).e
  --> a : ∫ (x : ℂ × ℂ), r2 α β t (j + d) j k (k + d) x = if j + d + k = j + (k + d) then RF α β t (j + d + k) k (k + d) else 0
  have b := (r2_int hb ha ht k (k+d) (j+d) j).e
  --> b : ∫ (x : ℂ × ℂ), r2 β α t k (k + d) (j + d) j x = if k + (j + d) = k + d + j then RF β α t (k + (j + d)) (j + d) j else 0
  rw [if_pos (by omega)] at a b
  --> a : ∫ (x : ℂ × ℂ), r2 α β t (j + d) j k (k + d) x = RF α β t (j + d + k) k (k + d)
  --> b : ∫ (x : ℂ × ℂ), r2 β α t k (k + d) (j + d) j x = RF β α t (k + (j + d)) (j + d) j
  rw [← a, RF_c, show k+d+j = k+(j+d) by omega, ← b]
  --> ⊢ ∫ (x : ℂ × ℂ), r2 α β t (j + d) j k (k + d) x = ∫ (x : ℂ × ℂ), r2 β α t k (k + d) (j + d) j x
  refine (integral_prod_swap _).symm.trans ?_
  --> ⊢ ∫ (z : ℂ × ℂ), r2 α β t (j + d) j k (k + d) z.swap ∂volume.prod volume = …
  congr 1; ext p; simp only [r2, Prod.fst_swap, Prod.snd_swap]; rw [← neg_sub, Complex.normSq_neg]; /-> p : ℂ × ℂ  ⊢ rad (↑α) (j + d) j p.2 * rad (↑β) k (k + d) p.1 * Complex.exp (-t * ↑(Complex.normSq (p.1 - p.2))) = rad (↑β) k (k + d) p.1 * rad (↑α) (j + d) j p.2 * Complex.exp (-t * ↑(Complex.normSq (p.1 - p.2))) -/ ring
def ZF (a b d k : ℝ) (t : ℂ) : ℂ := π * Complex.exp (-k - d^2*(a-a*a/AA a b t) - (Complex.log (b+t)+Complex.log (AA a b t))/2)
def z2 (a b c e k : ℝ) (t : ℂ) (p : ℝ × ℝ) := Complex.exp (-k-a*(p.1-c)^2) * Complex.exp (-b*(p.2-e)^2) * Complex.exp (-t*((p.1-p.2)^2:ℝ))
lemma gq {b : ℂ} (h : 0 < b.re) (c d : ℂ) : HI (fun x : ℝ => Complex.exp (-b*x^2+c*x+d)) (Complex.exp ((Real.log π-Complex.log b)/2+d+c^2/(4*b))) := by
  refine ⟨integrable_cexp_quadratic h c d, ?_⟩
  --> ⊢ ∫ (x : ℝ), … = Complex.exp …
  have n := nz h
  --> n : b ≠ 0
  rw [integral_cexp_quadratic (by simpa), neg_neg, Complex.cpow_def_of_ne_zero (by simp [n]), div_eq_mul_inv (π:ℂ), Complex.log_ofReal_mul Real.pi_pos (by simpa), Complex.log_inv _ (by rw [Ne, Complex.arg_eq_pi_iff]; intro k; linarith [k.1]), ← Complex.exp_add]
  --> ⊢ Complex.exp ((↑(Real.log π) + -Complex.log b) * (1 / 2) + (d - c ^ 2 / (4 * -b))) = …
  congr 1; field_simp; /-> ⊢ (↑(Real.log π) + -Complex.log b) * 4 * b + 2 * (d * 4 * b - -c ^ 2) = 4 * b * (↑(Real.log π) - Complex.log b + 2 * d) + 2 * c ^ 2 -/ ring
lemma z2_int {a b : ℝ} {t : ℂ} (ha : 0 < a) (hb : 0 < b) (ht : 0 ≤ t.re) (c e k) : HI (z2 a b c e k t) (ZF a b (c-e) k t) := by
  have g {a : ℝ} (h : 0 < a) (c k : ℝ) : Integrable fun x : ℝ => Complex.exp (-k-a*(x-c)^2) := ((gq (b := a) h (2*a*c) (-k-a*c^2)).co (fun x => by congr 1; ring) rfl).i
  have g2 : Integrable fun x : ℝ => Complex.exp (-b*(x-e)^2) := by simpa using g hb e 0
  have I : Integrable (z2 a b c e k t) := ((g ha c k).mul_prod g2).mul_bdd (Continuous.aestronglyMeasurable (by fun_prop)) (.of_forall fun p => ebd ht (sq_nonneg _))
  refine ⟨I, (integral_prod _ I).trans ?_⟩
  --> ⊢ ∫ (x : ℝ) (y : ℝ), z2 a b c e k t (x, y) = ZF a b (c - e) k t
  have n := nz (BB_p hb ht)
  --> n : ↑b + t ≠ 0
  have n' := nz (AA_p ha hb ht)
  --> n' : AA a b t ≠ 0
  have E (x : ℝ) := ((gq (BB_p hb ht) (2*b*e+2*t*x) (-k-a*(x-c)^2-b*e^2-t*x^2)).co (g := fun y => z2 a b c e k t (x,y)) (fun y => by simp only [z2, ← Complex.exp_add]; congr 1; push_cast; ring) rfl).e
  --> E : ∀ (x : ℝ), ∫ (x_1 : ℝ), z2 a b c e k t (x, x_1) = Complex.exp ((↑(Real.log π) - Complex.log (↑b + t)) / 2 + (-↑k - ↑a * (↑x - ↑c) ^ 2 - ↑b * ↑e ^ 2 - t * ↑x ^ 2) + (2 * ↑b * ↑e + 2 * t * ↑x) ^ 2 / (4 * (↑b + t)))
  simp only [E]
  --> ⊢ ∫ (x : ℝ), Complex.exp ((↑(Real.log π) - Complex.log (↑b + t)) / 2 + (-↑k - ↑a * (↑x - ↑c) ^ 2 - ↑b * ↑e ^ 2 - t * ↑x ^ 2) + (2 * ↑b * ↑e + 2 * t * ↑x) ^ 2 / (4 * (↑b + t))) = ZF a b (c - e) k t
  refine ((gq (AA_p ha hb ht) (2*a*c+2*(AA a b t-a)*e) ((Real.log π-Complex.log (b+t))/2-k-a*c^2-(AA a b t-a)*e^2)).co (fun x => ?_) ?_).e
  --> x : ℝ
  --> ⊢ … = Complex.exp (-AA a b t * ↑x ^ 2 + (2 * ↑a * ↑c + 2 * (AA a b t - ↑a) * ↑e) * ↑x + ((↑(Real.log π) - Complex.log (↑b + t)) / 2 - ↑k - ↑a * ↑c ^ 2 - (AA a b t - ↑a) * ↑e ^ 2))
  · congr 1; unfold AA; field_simp; /-> ⊢ (↑b + t) * (↑(Real.log π) - Complex.log (↑b + t) + 2 * …) * 4 + 2 ^ 3 * (↑b * ↑e + t * ↑x) ^ 2 = 4 * (2 * ↑x * (-(↑x * ((↑b + t) * (↑a + ↑b) - ↑b ^ 2)) + 2 * ((↑b + t) * ↑a * ↑c + ↑e * ((↑b + t) * (↑a + ↑b) - ↑b ^ 2 - (↑b + t) * ↑a))) + ((↑b + t) * (↑(Real.log π) - Complex.log (↑b + t) - 2 * ↑k - 2 * ↑a * ↑c ^ 2) - 2 * ↑e ^ 2 * ((↑b + t) * (↑a + ↑b) - ↑b ^ 2 - (↑b + t) * ↑a))) -/ ring
  --> ⊢ ZF a b (c - e) k t = Complex.exp ((↑(Real.log π) - Complex.log (AA a b t)) / 2 + (… - ↑k - ↑a * ↑c ^ 2 - (AA a b t - ↑a) * ↑e ^ 2) + (2 * ↑a * ↑c + 2 * (AA a b t - ↑a) * ↑e) ^ 2 / (4 * AA a b t))
  · have : (π:ℂ) = Complex.exp (Real.log π) := by rw [← Complex.ofReal_exp, Real.exp_log Real.pi_pos]
    rw [ZF, this, ← Complex.exp_add]; congr 1; push_cast; field_simp; /-> ⊢ (↑(Real.log π) * AA a b t * 2 + ((-(↑k * AA a b t) - (↑c - ↑e) ^ 2 * ↑a * (AA a b t - ↑a)) * 2 - AA a b t * (Complex.log (↑b + t) + Complex.log (AA a b t)))) * 4 = AA a b t * (↑(Real.log π) - Complex.log (AA a b t) + (↑(Real.log π) - Complex.log (↑b + t) - ↑k * 2 - ↑c ^ 2 * ↑a * 2 - ↑e ^ 2 * (AA a b t - ↑a) * 2)) * 4 + 2 ^ 3 * (↑c * ↑a + ↑e * (AA a b t - ↑a)) ^ 2 -/ ring
lemma ZF_s {a b : ℝ} {t : ℂ} (ha : 0 < a) (hb : 0 < b) (ht : 0 ≤ t.re) (c e k) : ZF a b (c-e) k t = ZF b a (e-c) k t := by
  rw [← (z2_int ha hb ht c e k).e, ← (z2_int hb ha ht e c k).e]
  --> ⊢ ∫ (x : ℝ × ℝ), z2 a b c e k t x = ∫ (x : ℝ × ℝ), z2 b a e c k t x
  refine (integral_prod_swap _).symm.trans ?_
  --> ⊢ ∫ (z : ℝ × ℝ), z2 a b c e k t z.swap ∂volume.prod volume = ∫ (x : ℝ × ℝ), z2 b a e c k t x
  congr 1; ext p; simp only [z2, Prod.fst_swap, Prod.snd_swap, ← Complex.exp_add]; congr 1; push_cast; /-> p : ℝ × ℝ  ⊢ -↑k - ↑a * (↑p.2 - ↑c) ^ 2 + -↑b * (↑p.1 - ↑e) ^ 2 + -t * (↑p.2 - ↑p.1) ^ 2 = -↑k - ↑b * (↑p.1 - ↑e) ^ 2 + -↑a * (↑p.2 - ↑c) ^ 2 + -t * (↑p.1 - ↑p.2) ^ 2 -/ ring
def cw (x : Space) : ℂ := x 0 + x 1 * .I
@[fun_prop] lemma cw_c : Continuous cw := by unfold cw; fun_prop
lemma cyl : MeasurePreserving (fun x : Space => (cw x, x 2)) := by
  have := Measure.measurePreserving_swap.comp (((MeasurePreserving.id (volume : Measure ℝ)).prod Complex.volume_preserving_equiv_pi.symm).comp ((volume_preserving_piFinSuccAbove (fun _ : Fin 3 => ℝ) 2).comp (PiLp.volume_preserving_ofLp (Fin 3))))
  exact this
lemma HI.comp {X Y : Type} [MeasureSpace X] [MeasureSpace Y] {f : Y → ℂ} {c} (h : HI f c) {e : X → Y} (m : MeasurePreserving e) : HI (fun x => f (e x)) c :=
  ⟨m.integrable_comp_of_integrable h.i, by rw [← integral_map m.aemeasurable (by rw [m.map_eq]; exact h.i.1), m.map_eq, h.e]⟩
lemma HI.prod {X Y : Type} [MeasureSpace X] [MeasureSpace Y] [SigmaFinite (volume : Measure X)] [SigmaFinite (volume : Measure Y)] {f : X → ℂ} {g : Y → ℂ} {c d} (h : HI f c) (k : HI g d) : HI (fun p : X × Y => f p.1*g p.2) (c*d) :=
  ⟨h.i.mul_prod k.i, (integral_prod_mul f g).trans (by rw [h.e, k.e])⟩
lemma HI.cy {f : ℂ → ℂ} {g : ℝ → ℂ} {c d} (h : HI f c) (k : HI g d) : HI (fun x : Space => f (cw x)*g (x 2)) (c*d) := (h.prod k).comp cyl
lemma cyl2 : MeasurePreserving (fun p : Space × Space => ((cw p.1, cw p.2), (p.1 2, p.2 2))) := …  -- left out, as it's proved elsewhere
lemma HI.real {X : Type} [MeasureSpace X] {f : X → ℝ} (h : Integrable f) {c} (e : ∫ x, f x = c) : HI (fun x => f x) c := ⟨h.ofReal, by rw [integral_complex_ofReal, e]⟩
lemma quart {w : ℝ} (h : 0 < w) (a b c d e : ℝ) : HI (fun x : ℝ => ((a+b*x+c*x^2+d*x^3+e*x^4)*Real.exp (-w*x^2) : ℝ)) (√(π/w)*(a+c/(2*w)+3*e/(4*w^2)) : ℝ) := by
  obtain ⟨m, hm⟩ : ∃ m : ℕ → ℝ, ∀ n, ∫ x : ℝ, x^n*Real.exp (-w*x^2) = m n := ⟨_, fun _ => rfl⟩
  have r (n : ℕ) : m (n+1) = n*m (n-1)/(2*w) := by
    have A := (ipg h (n-1)).const_mul (n:ℝ)
    --> A : Integrable (fun x => ↑n * (x ^ (n - 1) * rexp (-w * x ^ 2))) volume
    have B := (ipg h (n+1)).const_mul (2*w)
    --> B : Integrable (fun x => 2 * w * (x ^ (n + 1) * rexp (-w * x ^ 2))) volume
    have := integral_eq_zero_of_hasDerivAt_of_integrable (fun x : ℝ => ((hasDerivAt_pow n x).fun_mul ((hasDerivAt_pow 2 x).const_mul (-w)).exp).congr_deriv (by simp; ring)) (A.sub B) (ipg h n)
    --> this : ∫ (x : ℝ), ((fun x => ↑n * (x ^ (n - 1) * rexp (-w * x ^ 2))) - fun x => 2 * w * (x ^ (n + 1) * rexp (-w * x ^ 2))) x = 0
    rw [integral_sub' A B, integral_const_mul, integral_const_mul, hm, hm] at this
    --> this : ↑n * m (n - 1) - 2 * w * m (n + 1) = 0
    field_simp; /-> ⊢ m (n + 1) * 2 * w = ↑n * m (n - 1) -/ linarith
  have z : m 0 = √(π/w) := by rw [← hm, ← integral_gaussian]; /-> ⊢ ∫ (x : ℝ), x ^ 0 * rexp (-w * x ^ 2) = ∫ (x : ℝ), rexp (-w * x ^ 2) -/ simp
  have I n := HI.real (ipg h n) (hm n)
  --> I : ∀ (n : ℕ), HI (fun x => ↑(x ^ n * rexp (-w * x ^ 2))) ↑(m n)
  refine ((((((I 0).mul a).add ((I 1).mul b)).add ((I 2).mul c)).add ((I 3).mul d)).add ((I 4).mul e)).co (fun x => by push_cast; ring) ?_
  --> ⊢ … = ↑a * ↑(m 0) + ↑b * ↑(m 1) + ↑c * ↑(m 2) + ↑d * ↑(m 3) + ↑e * ↑(m 4)
  simp [r, z]; /-> ⊢ ↑√(π / w) * (↑a + ↑c / (2 * ↑w) + 3 * ↑e / (4 * ↑w ^ 2)) = ↑a * ↑√(π / w) + ↑c * (↑√(π / w) / (2 * ↑w)) + ↑e * (3 * (↑√(π / w) / (2 * ↑w)) / (2 * ↑w)) -/ ring
end
noncomputable section
open Finset Numerics
open scoped RealInnerProductSpace
variable {V : Type*} [SeminormedAddCommGroup V] [InnerProductSpace ℝ V]
def QF (n : ℕ) (A : ℕ → ℕ → ℝ) (z : ℕ → V) := ∑ i ∈ range n, ∑ j ∈ range n, A i j * ⟪z i, z j⟫
def lc (n : ℕ) (c : ℕ → ℝ) (z : ℕ → V) := ∑ i ∈ range n, c i • z i
lemma sc {M} [AddCommMonoid M] {n} {f g : ℕ → M} (h : ∀ i < n, f i = g i) : ∑ i ∈ range n, f i = ∑ i ∈ range n, g i := sum_congr rfl fun i m => h i (mem_range.1 m)
open scoped MatrixOrder in
lemma psd_psd {n A B} (a : psd n A) (b : psd n B) (s : ∀ i j, B i j = B j i) : 0 ≤ ∑ i ∈ range n, ∑ j ∈ range n, A i j*B i j := …  -- left out, as it's proved elsewhere
lemma lc_in (n a b) (z w : ℕ → V) : ⟪lc n a z, lc n b w⟫ = ∑ i ∈ range n, ∑ j ∈ range n, a i*b j*⟪z i, w j⟫ := by
  simp only [lc, sum_inner]; simp only [inner_sum, real_inner_smul_left, real_inner_smul_right]
  --> ⊢ ∑ x ∈ range n, ∑ x_1 ∈ range n, b x_1 * (a x * ⟪z x, w x_1⟫) = …
  exact sc fun _ _ => sc fun _ _ => by ring
lemma Numerics.psd.qf {n A} (a : psd n A) (z : ℕ → V) : 0 ≤ QF n A z :=
  psd_psd a (fun x => (real_inner_self_nonneg (x := lc n x z)).trans_eq (by rw [lc_in]; exact sc fun _ _ => sc fun _ _ => by ring)) fun _ _ => real_inner_comm _ _
lemma QF_sub (n A B) (z : ℕ → V) : QF n (fun i j => A i j-B i j) z = QF n A z-QF n B z := by simp [QF, sub_mul]
lemma QF_mul (n c A) (z : ℕ → V) : QF n (fun i j => c*A i j) z = c*QF n A z := by simp [QF, mul_sum, mul_assoc]
lemma QF_sum (n k) (A : ℕ → ℕ → ℕ → ℝ) (z : ℕ → V) : QF n (fun i j => ∑ l ∈ range k, A l i j) z = ∑ l ∈ range k, QF n (A l) z := by
  simp only [QF, sum_mul]; exact (sc fun _ _ => sum_comm).trans sum_comm
lemma QF_one (n) (z : ℕ → V) : QF n (fun i j => if i = j then 1 else 0) z = ∑ i ∈ range n, ⟪z i, z i⟫ := sc fun i h => by simp [h]
lemma QF_co {n A B} (z : ℕ → V) (h : ∀ i < n, ∀ j < n, A i j = B i j) : QF n A z = QF n B z := sc fun i a => sc fun j b => by rw [h i a j b]
lemma blocks {ι} (S : Finset ι) (B : ℕ) (n : ℕ → ℕ) (en : ℕ → ℕ → ι) (bl ix : ι → ℕ)
    (h : ∀ p ∈ S, bl p < B ∧ ix p < n (bl p) ∧ en (bl p) (ix p) = p) (k : ∀ b < B, ∀ i < n b, en b i ∈ S ∧ bl (en b i) = b ∧ ix (en b i) = i) (f : ι → ℝ) :
    ∑ p ∈ S, f p = ∑ b ∈ range B, ∑ i ∈ range (n b), f (en b i) := by
  rw [sum_sigma']
  --> ⊢ ∑ p ∈ S, f p = ∑ x ∈ (range B).sigma fun b => range (n b), f (en x.fst x.snd)
  refine sum_nbij' (fun p => ⟨bl p, ix p⟩) (fun x => en x.1 x.2) ?_ ?_ ?_ ?_ ?_
  --> ⊢ ∀ a ∈ S, ⟨bl a, ix a⟩ ∈ (range B).sigma fun b => range (n b)
  · intro p m; /-> p : ι;  m : p ∈ S  ⊢ ⟨bl p, ix p⟩ ∈ (range B).sigma fun b => range (n b) -/ simp [h p m]
  --> ⊢ ∀ a ∈ (range B).sigma fun b => range (n b), en a.fst a.snd ∈ S
  · intro x m; simp at m; /-> x : (_ : ℕ) × ℕ;  m : x.fst < B ∧ x.snd < n x.fst  ⊢ en x.fst x.snd ∈ S -/ exact (k _ m.1 _ m.2).1
  --> ⊢ ∀ a ∈ S, en ⟨bl a, ix a⟩.fst ⟨bl a, ix a⟩.snd = a
  · intro p m; /-> p : ι;  m : p ∈ S  ⊢ en ⟨bl p, ix p⟩.fst ⟨bl p, ix p⟩.snd = p -/ exact (h p m).2.2
  --> ⊢ ∀ a ∈ (range B).sigma fun b => range (n b), ⟨bl (en a.fst a.snd), ix (en a.fst a.snd)⟩ = a
  · intro x m; simp at m; /-> x : (_ : ℕ) × ℕ;  m : x.fst < B ∧ x.snd < n x.fst  ⊢ ⟨bl (en x.fst x.snd), ix (en x.fst x.snd)⟩ = x -/ simp [k _ m.1 _ m.2]
  --> ⊢ ∀ a ∈ S, f a = f (en ⟨bl a, ix a⟩.fst ⟨bl a, ix a⟩.snd)
  · intro p m; /-> p : ι;  m : p ∈ S  ⊢ f p = f (en ⟨bl p, ix p⟩.fst ⟨bl p, ix p⟩.snd) -/ simp [h p m]
end
noncomputable section
open MeasureTheory Finset Numerics
def tc (s t : ℕ) : ℂ := ⟨tre s t, tim s t⟩
def kc (s t : ℕ) : ℂ := ⟨kr s t, ki s t⟩
lemma kt_p (s t) : 0 ≤ kt s t := by unfold kt; /-> ⊢ 0 ≤ if t = 0 then 0 else |ktd s t| -/ split_ifs <;> simp
lemma tc_e (s t) : tc s t = kt s t * Complex.exp (ka s t * .I) := by
  apply Complex.ext <;> simp [tc, tre, tim]
lemma tc_p (s t) : 0 ≤ (tc s t).re := mul_nonneg (kt_p s t) (by unfold ka; split_ifs; simp; /-> h✝ : ¬s = 2  ⊢ 0 ≤ Real.cos (Real.arctan (kad s t)) -/ exact (Real.cos_arctan_pos _).le)
lemma tc_n (s t) : ‖tc s t‖ = kt s t := by simp [tc_e, kt_p]
lemma kc_n (s t) (v : ℝ) : ‖kc s t*Complex.exp (-tc s t*v)‖ ≤ (|kr s t|+|ki s t|)*Real.exp (-tre s t*v) := by
  rw [norm_mul, Complex.norm_exp]; gcongr
  --> ⊢ ‖kc s t‖ ≤ |kr s t| + |ki s t|
  exacts [Complex.norm_le_abs_re_add_abs_im _, by simp [tc]]
lemma Kv_e (s v) : Kv s v = ∑ t ∈ range (nt s), (kc s t*Complex.exp (-tc s t*v)).re :=
  sc fun t _ => by simp [kc, tc, Complex.exp_re, Complex.exp_im]; /-> ⊢ Real.exp (-(tre s t * v)) * (kr s t * Real.cos (tim s t * v) + ki s t * Real.sin (tim s t * v)) = kr s t * (Real.exp (-(tre s t * v)) * Real.cos (tim s t * v)) + ki s t * (Real.exp (-(tre s t * v)) * Real.sin (tim s t * v)) -/ ring
@[fun_prop] lemma Kv_c (s) : Continuous (Kv s) := by unfold Kv; /-> ⊢ Continuous fun v => ∑ t ∈ range (nt s), Real.exp (-tre s t * v) * (kr s t * Real.cos (tim s t * v) + ki s t * Real.sin (tim s t * v)) -/ fun_prop
lemma Kv_b (s) : ∃ C, ∀ r : ℝ, ‖Kv s (r^2)‖ ≤ C := ⟨∑ t ∈ range (nt s), ‖kc s t‖, fun r => by
  --> ⊢ ‖Kv s (r ^ 2)‖ ≤ ∑ t ∈ range (nt s), ‖kc s t‖
  rw [Kv_e]; refine norm_sum_le_of_le _ fun t _ => (Complex.abs_re_le_norm _).trans ?_
  --> t : ℕ;  x✝ : t ∈ range (nt s)  ⊢ ‖kc s t * Complex.exp (-tc s t * ↑(r ^ 2))‖ ≤ ‖kc s t‖
  rw [norm_mul]; /-> ⊢ ‖kc s t‖ * ‖Complex.exp (-tc s t * ↑(r ^ 2))‖ ≤ ‖kc s t‖ -/ exact mul_le_of_le_one_right (norm_nonneg _) (ebd (tc_p s t) (sq_nonneg r))⟩
lemma Kv_t (s) {v d h : ℝ} (a : 0 ≤ d) (b : d ≤ h) : |Kv s (v+d)-Kv s v| ≤ Ke s v h := by
  have e : Kd s v*d = ∑ t ∈ range (nt s), (kc s t*Complex.exp (-tc s t*v)*tc s t*d).re := by
    rw [Kd, sum_mul]; /-> ⊢ ∑ i ∈ range (nt s), Real.exp (-tre s i * v) * ((kr s i * tre s i - ki s i * tim s i) * Real.cos (tim s i * v) + (kr s i * tim s i + ki s i * tre s i) * Real.sin (tim s i * v)) * d = … -/ exact sc fun t _ => by simp [-mul_eq_mul_right_iff, kc, tc, Complex.exp_re, Complex.exp_im]; /-> t : ℕ;  x✝ : t < nt s  ⊢ (long) -/ ring
  rw [show Kv s (v+d)-Kv s v = -(Kd s v*d)+(Kv s (v+d)-Kv s v+Kd s v*d) by ring]
  --> ⊢ |-(Kd s v * d) + (Kv s (v + d) - Kv s v + Kd s v * d)| ≤ Ke s v h
  refine (abs_add_le _ _).trans (add_le_add (by rw [abs_neg, abs_mul, abs_of_nonneg a]; gcongr) ?_)
  --> ⊢ |Kv s (v + d) - Kv s v + Kd s v * d| ≤ ∑ t ∈ range (nt s), (|kr s t| + |ki s t|) * Real.exp (-tre s t * v) * ((kt s t * h) ^ 2 * Real.exp (kt s t * h))
  rw [e, Kv_e, Kv_e, ← sum_sub_distrib, ← sum_add_distrib]
  --> ⊢ |∑ x ∈ range (nt s), ((kc s x * Complex.exp (-tc s x * ↑(v + d))).re - (kc s x * Complex.exp (-tc s x * ↑v)).re + (kc s x * Complex.exp (-tc s x * ↑v) * tc s x * ↑d).re)| ≤ …
  refine (abs_sum_le_sum_abs _ _).trans (sum_le_sum fun t _ => ?_)
  --> t : ℕ;  x✝ : t ∈ range (nt s)
  --> ⊢ |(kc s t * Complex.exp (-tc s t * ↑(v + d))).re - (kc s t * Complex.exp (-tc s t * ↑v)).re + (kc s t * Complex.exp (-tc s t * ↑v) * tc s t * ↑d).re| ≤ …
  rw [← Complex.sub_re, ← Complex.add_re]
  --> ⊢ |(kc s t * Complex.exp (-tc s t * ↑(v + d)) - kc s t * Complex.exp (-tc s t * ↑v) + … * ↑d).re| ≤ …
  have p := kt_p s t
  --> p : 0 ≤ kt s t
  have := (Complex.norm_exp_sub_sum_le_norm_mul_exp (-tc s t*d) 2).trans (c := (kt s t*h)^2*Real.exp (kt s t*h)) (by
    --> ⊢ ‖-tc s t * ↑d‖ ^ 2 * Real.exp ‖-tc s t * ↑d‖ ≤ (kt s t * h) ^ 2 * Real.exp (kt s t * h)
    rw [norm_mul, norm_neg, tc_n, Complex.norm_of_nonneg a]; /-> ⊢ (kt s t * d) ^ 2 * Real.exp (kt s t * d) ≤ (kt s t * h) ^ 2 * Real.exp (kt s t * h) -/ gcongr)
  --> this : ‖Complex.exp (-tc s t * ↑d) - ∑ m ∈ range 2, (-tc s t * ↑d) ^ m / ↑m.factorial‖ ≤ (kt s t * h) ^ 2 * Real.exp (kt s t * h)
  refine (Complex.abs_re_le_norm _).trans (le_of_eq_of_le ?_ (norm_mul_le_of_le (kc_n s t v) this))
  --> ⊢ ‖… + …‖ = ‖kc s t * Complex.exp (-tc s t * ↑v) * (Complex.exp (-tc s t * ↑d) - ∑ m ∈ range 2, (-tc s t * ↑d) ^ m / ↑m.factorial)‖
  congr 1; simp [sum_range_succ, mul_add, Complex.exp_add]; /-> ⊢ kc s t * (Complex.exp (-(tc s t * ↑v)) * Complex.exp (-(tc s t * ↑d))) - kc s t * Complex.exp (-(tc s t * ↑v)) + kc s t * Complex.exp (-(tc s t * ↑v)) * tc s t * ↑d = kc s t * Complex.exp (-(tc s t * ↑v)) * (Complex.exp (-(tc s t * ↑d)) - (1 + -(tc s t * ↑d))) -/ ring
lemma Kv_l {s} (n : 0 < nt s) {r} (h : grid s (ng s) ≤ r) : |Kv s (r^2)-kr s 0| ≤ Kt s := by
  have g : 0 ≤ grid s (ng s) := by unfold grid; /-> ⊢ 0 ≤ if ng s = 0 then 0 else |knot s (ng s / 256) + (knot s (ng s / 256 + 1) - knot s (ng s / 256)) * ↑(ng s % 256) / 256| -/ split_ifs <;> simp
  have : kr s 0 = ∑ t ∈ range (nt s), if t = 0 then kr s 0 else 0 := by simp [n]
  rw [Kv_e, this, ← sum_sub_distrib]
  --> ⊢ |∑ x ∈ range (nt s), ((kc s x * Complex.exp (-tc s x * ↑(r ^ 2))).re - if x = 0 then kr s 0 else 0)| ≤ Kt s
  refine (abs_sum_le_sum_abs _ _).trans (sum_le_sum fun t _ => ?_)
  --> t : ℕ;  x✝ : t ∈ range (nt s)
  --> ⊢ |(kc s t * Complex.exp (-tc s t * ↑(r ^ 2))).re - if t = 0 then kr s 0 else 0| ≤ if t = 0 then 0 else (|kr s t| + |ki s t|) * Real.exp (-tre s t * grid s (ng s) ^ 2)
  split_ifs with z
  --> z : t = 0  ⊢ |(kc s t * Complex.exp (-tc s t * ↑(r ^ 2))).re - kr s 0| ≤ 0
  · simp [z, tc_e, kt, kc]
  --> z : ¬t = 0
  --> ⊢ |(kc s t * Complex.exp (-tc s t * ↑(r ^ 2))).re - 0| ≤ (|kr s t| + |ki s t|) * Real.exp (-tre s t * grid s (ng s) ^ 2)
  rw [sub_zero]; refine (Complex.abs_re_le_norm _).trans ((kc_n _ _ _).trans ?_)
  --> ⊢ (|kr s t| + |ki s t|) * Real.exp (-tre s t * r ^ 2) ≤ …
  have : 0 ≤ tre s t := tc_p s t
  simp only [neg_mul]; /-> ⊢ (|kr s t| + |ki s t|) * Real.exp (-(tre s t * r ^ 2)) ≤ (|kr s t| + |ki s t|) * Real.exp (-(tre s t * grid s (ng s) ^ 2)) -/ gcongr
lemma Kv_g (F : Facts) {s} (hs : s < 3) {r} (h : 0 ≤ r) : grid s (ng s) ≤ r ∨ ∃ a b v e, 0 ≤ a ∧ a ≤ r ∧ r ≤ b ∧ |Kv s (r^2)-v| ≤ e ∧ 0 ≤ chk s a b v e := by
  rw [or_iff_not_imp_right]; intro k
  --> k : ¬∃ a b v e, 0 ≤ a ∧ a ≤ r ∧ r ≤ b ∧ |Kv s (r ^ 2) - v| ≤ e ∧ 0 ≤ chk s a b v e
  --> ⊢ grid s (ng s) ≤ r
  suffices ∀ i ≤ ng s, grid s i ≤ r from this _ le_rfl
  --> ⊢ ∀ i ≤ ng s, grid s i ≤ r
  intro i hi
  --> i : ℕ;  hi : i ≤ ng s
  induction i with
  --> hi : 0 ≤ ng s  ⊢ grid s 0 ≤ r
  | zero => simpa [grid]
  | succ i ih =>
    --> ih : i ≤ ng s → grid s i ≤ r;  hi : i + 1 ≤ ng s  ⊢ grid s (i + 1) ≤ r
    have a := ih (by omega)
    --> a : grid s i ≤ r
    have g : 0 ≤ grid s i := by unfold grid; /-> ⊢ 0 ≤ if i = 0 then 0 else |knot s (i / 256) + (knot s (i / 256 + 1) - knot s (i / 256)) * ↑(i % 256) / 256| -/ split_ifs <;> simp
    by_contra! b
    --> b : r < grid s (i + 1)  ⊢ False
    refine k ⟨_, _, _, _, g, a, b.le, ?_, F.grid_ s hs i hi⟩
    --> ⊢ |Kv s (r ^ 2) - Kv s (grid s i ^ 2)| ≤ Ke s (grid s i ^ 2) (grid s (i + 1) ^ 2 - grid s i ^ 2)
    have := Kv_t s (v := grid s i^2) (d := r^2-grid s i^2) (h := grid s (i+1)^2-grid s i^2) (by nlinarith) (by nlinarith)
    --> this : |Kv s (grid s i ^ 2 + (r ^ 2 - grid s i ^ 2)) - Kv s (grid s i ^ 2)| ≤ Ke s (grid s i ^ 2) (grid s (i + 1) ^ 2 - grid s i ^ 2)
    rwa [add_sub_cancel] at this
def WW (s : ℕ) (r : ℝ) := 1/r + 4.2*kap s*Real.sinc (4.2*r) + sig s
lemma KW (F : Facts) {s} (hs : s < 2) {r} (h : 0 < r) : 0 < WW s r ∧ 1 ≤ Kv s (r^2)*WW s r := by
  obtain ⟨_, sp, k, n, l⟩ := F.pars_ s hs
  --> left✝ : 0 < eta s;  sp : 0 < sig s;  k : |kap s| ≤ 1;  n : 0 < nt s;  l : 1 ≤ (kr s 0 - Kt s) * sig s
  have e : WW s r*r = 1+kap s*Real.sin (4.2*r)+sig s*r := by rw [WW, Real.sinc_of_ne_zero (by positivity)]; /-> ⊢ (1 / r + 4.2 * kap s * (Real.sin (4.2 * r) / (4.2 * r)) + sig s) * r = … -/ field_simp
  have : |kap s*Real.sin (4.2*r)| ≤ 1 := by rw [abs_mul]; /-> ⊢ |kap s| * |Real.sin (4.2 * r)| ≤ 1 -/ exact mul_le_one₀ k (abs_nonneg _) (Real.abs_sin_le_one _)
  have w : sig s ≤ WW s r := le_of_mul_le_mul_right (by linarith [(abs_le.1 this).1]) h
  have wp := sp.trans_le w
  --> wp : 0 < WW s r
  refine ⟨wp, ?_⟩
  --> ⊢ 1 ≤ Kv s (r ^ 2) * WW s r
  obtain t | ⟨a, b, v, d, a0, ar, rb, q, c⟩ := Kv_g F (s := s) (by omega) h.le
  --> t : grid s (ng s) ≤ r
  · have := (abs_le.1 (Kv_l n t)).1
    --> this : -Kt s ≤ Kv s (r ^ 2) - kr s 0
    have : 1 ≤ Kv s (r^2)*sig s := by nlinarith
    have : 0 ≤ Kv s (r^2) := by nlinarith
    nlinarith
  --> a b v d : ℝ;  a0 : 0 ≤ a;  ar : a ≤ r;  rb : r ≤ b;  q : |Kv s (r ^ 2) - v| ≤ d
  --> c : 0 ≤ chk s a b v d
  rw [chk, if_pos hs, le_min_iff] at c
  --> c : 0 ≤ v - d ∧ 0 ≤ (v - d) * (1 + kap s * Real.sin (4.2 * a) - |kap s| * (4.2 * (b - a)) + sig s * a) - b
  have : |kap s*(Real.sin (4.2*r)-Real.sin (4.2*a))| ≤ |kap s| *(4.2*(b-a)) := by
    rw [abs_mul]; gcongr; /-> ⊢ |Real.sin (4.2 * r) - Real.sin (4.2 * a)| ≤ 4.2 * (b - a) -/ exact (Real.abs_sin_sub_sin_le _ _).trans (abs_le.2 ⟨by linarith, by linarith⟩)
  have x : 1+kap s*Real.sin (4.2*a)-|kap s| *(4.2*(b-a))+sig s*a ≤ WW s r*r := by nlinarith [(abs_le.1 this).1]
  have y := mul_le_mul_of_nonneg_right (show v-d ≤ Kv s (r^2) by linarith [(abs_le.1 q).1]) (mul_pos wp h).le
  --> y : (v - d) * (WW s r * r) ≤ Kv s (r ^ 2) * (WW s r * r)
  exact le_of_mul_le_mul_right (by linarith [mul_le_mul_of_nonneg_left x c.1, c.2]) h
lemma KC (F : Facts) {r} (h : 0 < r) : 1/r ≤ Kv 2 (r^2)-rho/13+eps/r^2 ∧ 13*Kv 2 (r^2)+aa*kk^2 ≤ 14*aa*kk/r := by
  obtain ⟨ap, kp, ep, n, l, u⟩ := F.par_
  --> ap : 0 < aa;  kp : 0 < kk;  ep : 0 < eps;  n : 0 < nt 2
  --> l : 1 ≤ (kr 2 0 - Kt 2 - rho / 13) * grid 2 (ng 2);  u : 13 * (kr 2 0 + Kt 2) + aa * kk ^ 2 ≤ 0
  obtain t | ⟨a, b, v, d, a0, ar, rb, q, c⟩ := Kv_g F (s := 2) (by omega) h.le
  --> t : grid 2 (ng 2) ≤ r
  · have q := abs_le.1 (Kv_l n t)
    --> q : -Kt 2 ≤ Kv 2 (r ^ 2) - kr 2 0 ∧ Kv 2 (r ^ 2) - kr 2 0 ≤ Kt 2
    have g : 0 ≤ grid 2 (ng 2) := by unfold grid; /-> ⊢ 0 ≤ if ng 2 = 0 then 0 else |knot 2 (ng 2 / 256) + (knot 2 (ng 2 / 256 + 1) - knot 2 (ng 2 / 256)) * ↑(ng 2 % 256) / 256| -/ split_ifs <;> simp
    have : 0 < kr 2 0-Kt 2-rho/13 := pos_of_mul_pos_left (one_pos.trans_le l) g
    refine ⟨le_add_of_le_of_nonneg ?_ (by positivity), le_trans (b := 0) (by linarith) (by positivity)⟩
    --> ⊢ 1 / r ≤ Kv 2 (r ^ 2) - rho / 13
    rw [div_le_iff₀ h]; /-> ⊢ 1 ≤ (Kv 2 (r ^ 2) - rho / 13) * r -/ nlinarith
  --> a b v d : ℝ;  a0 : 0 ≤ a;  ar : a ≤ r;  rb : r ≤ b;  q : |Kv 2 (r ^ 2) - v| ≤ d
  --> c : 0 ≤ chk 2 a b v d
  rw [chk, if_neg (by omega), le_min_iff, le_min_iff] at c
  --> c : (0 ≤ v - d - rho / 13 ∧ 0 ≤ (v - d - rho / 13) * a ^ 2 + eps - b) ∧ 0 ≤ 14 * aa * kk - (13 * (v + d) + aa * kk ^ 2) * b
  obtain ⟨⟨c1, c2⟩, c3⟩ := c
  --> c3 : 0 ≤ 14 * aa * kk - (13 * (v + d) + aa * kk ^ 2) * b;  c1 : 0 ≤ v - d - rho / 13
  --> c2 : 0 ≤ (v - d - rho / 13) * a ^ 2 + eps - b
  have q := abs_le.1 q
  --> q : -d ≤ Kv 2 (r ^ 2) - v ∧ Kv 2 (r ^ 2) - v ≤ d
  constructor
  --> ⊢ 1 / r ≤ Kv 2 (r ^ 2) - rho / 13 + eps / r ^ 2
  · have : (v-d-rho/13)*a^2 ≤ (Kv 2 (r^2)-rho/13)*r^2 := mul_le_mul (by linarith) (by gcongr) (sq_nonneg _) (by linarith)
    field_simp; /-> ⊢ r * 13 ≤ r ^ 2 * (Kv 2 (r ^ 2) * 13 - rho) + 13 * eps -/ linarith
  --> ⊢ 13 * Kv 2 (r ^ 2) + aa * kk ^ 2 ≤ 14 * aa * kk / r
  · rw [le_div_iff₀ h]
    --> ⊢ (13 * Kv 2 (r ^ 2) + aa * kk ^ 2) * r ≤ 14 * aa * kk
    rcases le_total 0 (13*(v+d)+aa*kk^2) with p | p <;> nlinarith [mul_pos ap kp]
end
noncomputable section
open MeasureTheory Finset Numerics
open scoped ComplexConjugate InnerProductSpace
abbrev C2 (f : Space → ℂ) := MemLp f 2 volume
structure CW (f : Space → ℂ) (g : Fin 3 → Space → ℂ) : Prop where
  c : Continuous f
  a : C2 f
  b : ∀ i, C2 (g i)
  d : ∀ i x, HasDerivAt (fun t : ℝ => f (x+t•ee i)) (g i x) 0
def HS : Submodule ℂ ((Space → ℂ) × (Fin 3 → Space → ℂ)) where
  carrier := {v | CW v.1 v.2}
  zero_mem' := ⟨continuous_const, .zero, fun _ => .zero, fun _ _ => hasDerivAt_const (0:ℝ) (0:ℂ)⟩
  add_mem' h k := ⟨h.c.add k.c, h.a.add k.a, fun i => (h.b i).add (k.b i), fun i x => (h.d i x).fun_add (k.d i x)⟩
  smul_mem' c _ h := ⟨h.c.const_smul c, h.a.const_smul c, fun i => (h.b i).const_smul c, fun i x => (h.d i x).const_mul c⟩
def H1 : Type := HS
instance : AddCommGroup H1 := inferInstanceAs (AddCommGroup HS)
instance : Module ℂ H1 := inferInstanceAs (Module ℂ HS)
def H1.f (v : H1) : Space → ℂ := (Subtype.val v).1
def H1.g (v : H1) : Fin 3 → Space → ℂ := (Subtype.val v).2
lemma H1.p (v : H1) : CW v.f v.g := Subtype.property v
@[simp] lemma H1.f_add (v w : H1) (x) : (v+w).f x = v.f x+w.f x := rfl
@[simp] lemma H1.f_sub (v w : H1) (x) : (v-w).f x = v.f x-w.f x := rfl
@[simp] lemma H1.f_smul (c : ℂ) (v : H1) (x) : (c•v).f x = c*v.f x := rfl
@[simp] lemma H1.g_add (v w : H1) (i x) : (v+w).g i x = v.g i x+w.g i x := rfl
@[simp] lemma H1.g_sub (v w : H1) (i x) : (v-w).g i x = v.g i x-w.g i x := rfl
@[simp] lemma H1.g_smul (c : ℂ) (v : H1) (i x) : (c•v).g i x = c*v.g i x := rfl
abbrev L2 := Lp ℂ 2 (volume : Measure Space)
lemma cin {f g} (a : C2 f) (b : C2 g) : HI (fun x => conj (f x)*g x) ⟪a.toLp f, b.toLp g⟫_ℂ :=
  ⟨a.star.integrable_mul b, integral_congr_ae (by filter_upwards [a.coeFn_toLp, b.coeFn_toLp] with x h k; /-> x : Space;  h : ↑↑(MemLp.toLp f a) x = f x;  k : ↑↑(MemLp.toLp g b) x = g x  ⊢ (starRingEnd ℂ) (f x) * g x = ⟪↑↑(MemLp.toLp f a) x, ↑↑(MemLp.toLp g b) x⟫_ℂ -/ simp [h, k, mul_comm])⟩
def mL (u : Space → ℂ) (h : ∀ v : H1, C2 fun x => u x*v.f x) : H1 →ₗ[ℂ] L2 where
  toFun v := (h v).toLp _
  map_add' v w := by rw [← MemLp.toLp_add]; /-> ⊢ MemLp.toLp (fun x => u x * (v + w).f x) ⋯ = MemLp.toLp ((fun x => u x * v.f x) + fun x => u x * w.f x) ⋯ -/ exact MemLp.toLp_congr _ _ (.of_forall fun x => by simp [mul_add])
  map_smul' c v := by rw [← MemLp.toLp_const_smul]; /-> ⊢ MemLp.toLp (fun x => u x * (c • v).f x) ⋯ = MemLp.toLp ((RingHom.id ℂ) c • fun x => u x * v.f x) ⋯ -/ exact MemLp.toLp_congr _ _ (.of_forall fun x => by simp; /-> x : Space  ⊢ u x * (c * v.f x) = c * (u x * v.f x) -/ ring)
def eL : H1 →ₗ[ℂ] L2 := ⟨⟨fun v => v.p.a.toLp _, fun _ _ => rfl⟩, fun _ _ => rfl⟩
def dL (i : Fin 3) : H1 →ₗ[ℂ] L2 := ⟨⟨fun v => (v.p.b i).toLp _, fun _ _ => rfl⟩, fun _ _ => rfl⟩
def Rp (o : ℕ) : Space := !₂[0,0,pos o]
def Up (o : ℕ) (x : Space) := Kv 2 (‖x-Rp o‖^2)
@[fun_prop] lemma Up_c (o) : Continuous (Up o) := by unfold Up; /-> ⊢ Continuous fun x => Kv 2 (‖x - Rp o‖ ^ 2) -/ fun_prop
lemma Up_m (o) (v : H1) : C2 fun x => Up o x*v.f x := by
  obtain ⟨C, h⟩ := Kv_b 2
  --> C : ℝ;  h : ∀ (r : ℝ), ‖Kv 2 (r ^ 2)‖ ≤ C
  have := v.p.c
  --> this : Continuous v.f
  refine v.p.a.of_le_mul (c := C) (Continuous.aestronglyMeasurable (by fun_prop)) (.of_forall fun x => ?_)
  --> x : Space  ⊢ ‖↑(Up o x) * v.f x‖ ≤ C * ‖v.f x‖
  rw [norm_mul, Complex.norm_real]; gcongr; /-> ⊢ ‖Up o x‖ ≤ C -/ exact h _
def uL (o) := mL _ (Up_m o)
def qq (o : ℕ) : H1 →ₗ⋆[ℂ] H1 →ₗ[ℂ] ℂ := LinearMap.mk₂'ₛₗ _ _ (fun v w => aa*∑ i, ⟪dL i v, dL i w⟫_ℂ - 13*⟪uL o v, eL w⟫_ℂ)
  (by intros; simp only [map_add, inner_add_left, sum_add_distrib]; ring) (by intros; simp only [map_smul, inner_smul_left, ← mul_sum, smul_eq_mul]; /-> c✝ : ℂ;  m✝ n✝ : H1  ⊢ ↑aa * ((starRingEnd ℂ) c✝ * ∑ i, ⟪(dL i) m✝, (dL i) n✝⟫_ℂ) - 13 * ((starRingEnd ℂ) c✝ * ⟪(uL o) m✝, eL n✝⟫_ℂ) = (starRingEnd ℂ) c✝ * (↑aa * ∑ i, ⟪(dL i) m✝, (dL i) n✝⟫_ℂ - 13 * ⟪(uL o) m✝, eL n✝⟫_ℂ) -/ ring)
  (by intros; simp only [map_add, inner_add_right, sum_add_distrib]; ring) (by intros; simp only [map_smul, inner_smul_right, ← mul_sum, smul_eq_mul, RingHom.id_apply]; /-> c✝ : ℂ;  m✝ n✝ : H1  ⊢ ↑aa * (c✝ * ∑ i, ⟪(dL i) m✝, (dL i) n✝⟫_ℂ) - 13 * (c✝ * ⟪(uL o) m✝, eL n✝⟫_ℂ) = c✝ * (↑aa * ∑ i, ⟪(dL i) m✝, (dL i) n✝⟫_ℂ - 13 * ⟪(uL o) m✝, eL n✝⟫_ℂ) -/ ring)
lemma qq_e (o v w) : qq o v w = aa*∑ i, ⟪dL i v, dL i w⟫_ℂ - 13*⟪uL o v, eL w⟫_ℂ := rfl
lemma qq_i (o) (v w : H1) : HI (fun x => aa*∑ i, conj (v.g i x)*w.g i x - 13*(conj (Up o x*v.f x)*w.f x)) (qq o v w) :=
  ((HI.sum univ fun i _ => cin (v.p.b i) (w.p.b i)).mul aa).sub ((cin (Up_m o v) w.p.a).mul 13)
lemma qq_s (o v w) : qq o v w = conj (qq o w v) := by
  rw [← (qq_i o v w).e, ← (qq_i o w v).e, ← integral_conj]; congr 1; ext x
  --> x : Space
  --> ⊢ ↑aa * ∑ i, (starRingEnd ℂ) (v.g i x) * w.g i x - 13 * ((starRingEnd ℂ) (↑(Up o x) * v.f x) * w.f x) = (starRingEnd ℂ) (↑aa * ∑ i, (starRingEnd ℂ) (w.g i x) * v.g i x - 13 * ((starRingEnd ℂ) (↑(Up o x) * w.f x) * v.f x))
  simp [Fin.sum_univ_three, map_ofNat]; /-> ⊢ ↑aa * ((starRingEnd ℂ) (v.g 0 x) * w.g 0 x + (starRingEnd ℂ) (v.g 1 x) * w.g 1 x + (starRingEnd ℂ) (v.g 2 x) * w.g 2 x) - 13 * (↑(Up o x) * (starRingEnd ℂ) (v.f x) * w.f x) = ↑aa * (w.g 0 x * (starRingEnd ℂ) (v.g 0 x) + w.g 1 x * (starRingEnd ℂ) (v.g 1 x) + w.g 2 x * (starRingEnd ℂ) (v.g 2 x)) - 13 * (↑(Up o x) * w.f x * (starRingEnd ℂ) (v.f x)) -/ ring
structure RI {X} [MeasureSpace X] (f : X → ℝ) (c : ℝ) : Prop where
  i : Integrable f
  e : ∫ x, f x = c
section
variable {X : Type} [MeasureSpace X] {f g : X → ℝ} {c d : ℝ}
lemma ri (h : Integrable f) : RI f (∫ x, f x) := ⟨h, rfl⟩
lemma RI.add (h : RI f c) (k : RI g d) : RI (fun x => f x+g x) (c+d) := ⟨h.i.add k.i, by rw [integral_add h.i k.i, h.e, k.e]⟩
lemma RI.sub (h : RI f c) (k : RI g d) : RI (fun x => f x-g x) (c-d) := ⟨h.i.sub k.i, by rw [integral_sub h.i k.i, h.e, k.e]⟩
lemma RI.mul (h : RI f c) (a : ℝ) : RI (fun x => a*f x) (a*c) := ⟨h.i.const_mul a, by rw [integral_const_mul, h.e]⟩
lemma RI.co (h : RI f c) (a : ∀ x, g x = f x) (b : d = c) : RI g d := by rwa [funext a, b]
lemma RI.sum {ι} (s : Finset ι) {f : ι → X → ℝ} {c : ι → ℝ} (h : ∀ i ∈ s, RI (f i) (c i)) : RI (fun x => ∑ i ∈ s, f i x) (∑ i ∈ s, c i) :=
  ⟨integrable_finset_sum _ fun i m => (h i m).i, (integral_finset_sum _ fun i m => (h i m).i).trans (sum_congr rfl fun i m => (h i m).e)⟩
lemma RI.le (h : RI f c) (k : RI g d) (l : ∀ᵐ x, f x ≤ g x) : c ≤ d := by rw [← h.e, ← k.e]; /-> ⊢ ∫ (x : X), f x ≤ ∫ (x : X), g x -/ exact integral_mono_ae h.i k.i l
lemma HI.re {f : X → ℂ} {c} (h : HI f c) : RI (fun x => (f x).re) c.re := ⟨h.i.re, (integral_re h.i).trans (congrArg _ h.e)⟩
end
lemma H1.wd (v : H1) (l : ℂ →L[ℝ] ℝ) (R : Space) (i) : WD i (fun x => l (v.f (x+R))) (fun x => l (v.g i (x+R))) :=
  ⟨(l.comp_memLp' v.p.a).comp_measurePreserving (measurePreserving_add_right volume R), (l.comp_memLp' (v.p.b i)).comp_measurePreserving (measurePreserving_add_right volume R), fun x _ => by
    --> ⊢ HasLineDerivAt ℝ (fun x => l (v.f (x + R))) (l (v.g i (x + R))) x (ee i)
    simp only [HasLineDerivAt, add_right_comm x _ R]; /-> ⊢ HasDerivAt (fun t => l (v.f (x + R + t • ee i))) (l (v.g i (x + R))) 0 -/ exact l.hasFDerivAt.comp_hasDerivAt _ (v.p.d i (x+R))⟩
lemma count (F : Facts) (o) : ∃ (s : Finset (Space → ℝ)) (l : H1 →ₗ[ℂ] (s → ℂ)), s.card ≤ 91 ∧ ∀ v, l v = 0 → 0 ≤ (qq o v v).re := by
  obtain ⟨s, c, m, h⟩ := hydrogen F.par_.2.1
  --> s : Finset (Space → ℝ);  c : #s ≤ 91;  m : ∀ b ∈ s, M2 b
  --> h : ∀ (f : Space → ℝ) (g : Fin 3 → Space → ℝ), Continuous f → (∀ (i : Fin 3), WD i f (g i)) → (∀ b ∈ s, ∫ (x : Space), b x * f x = 0) → 14 * kk * ∫ (x : Space), f x / ‖x‖ * f x ≤ (kk ^ 2 * ∫ (x : Space), f x ^ 2) + ∑ i, ∫ (x : Space), g i x ^ 2
  have M (b : s) : C2 fun x => (b.1 (x-Rp o) : ℂ) := ((m b b.2).comp_measurePreserving (measurePreserving_sub_right volume (Rp o))).ofReal
  refine ⟨s, LinearMap.pi fun b => (innerₛₗ ℂ ((M b).toLp _)).comp eL, c, fun v z => ?_⟩
  --> v : H1
  --> z : (LinearMap.pi fun b => (innerₛₗ ℂ) (MemLp.toLp (fun x => ↑(↑b (x - Rp o))) ⋯) ∘ₗ eL) v = 0
  have T := measurePreserving_add_right volume (Rp o)
  --> T : MeasurePreserving (fun x => x + Rp o) volume volume
  have cc (l : ℂ →L[ℝ] ℝ) : Continuous fun x => l (v.f (x+Rp o)) := by have := v.p.c; /-> this : Continuous v.f -/ fun_prop
  have k (l : ℂ →L[ℝ] ℝ) := h _ _ (cc l) (v.wd l (Rp o)) fun b hb => by
    --> l : ℂ →L[ℝ] ℝ;  b : Space → ℝ;  hb : b ∈ s  ⊢ ∫ (x : Space), b x * l (v.f (x + Rp o)) = 0
    have I := ((cin (M ⟨b,hb⟩) v.p.a).comp T).co (g := fun x => b x • v.f (x+Rp o)) (by simp) (congrFun z ⟨b,hb⟩).symm
    --> I : HI (fun x => b x • v.f (x + Rp o)) (0 ⟨b, hb⟩)
    have := l.integral_comp_comm I.i
    --> this : ∫ (x : Space), l (b x • v.f (x + Rp o)) = l (∫ (x : Space), b x • v.f (x + Rp o))
    simpa only [I.e, map_smul, Pi.zero_apply, map_zero, smul_eq_mul] using this
  --> k : ∀ (l : ℂ →L[ℝ] ℝ), 14 * kk * ∫ (x : Space), l (v.f (x + Rp o)) / ‖x‖ * l (v.f (x + Rp o)) ≤ (kk ^ 2 * ∫ (x : Space), l (v.f (x + Rp o)) ^ 2) + ∑ i, ∫ (x : Space), l (v.g i (x + Rp o)) ^ 2
  have I (l : ℂ →L[ℝ] ℝ) := (((ri (v.wd l (Rp o) 0).a.integrable_sq).mul (kk^2)).add (RI.sum univ fun i _ => ri (v.wd l (Rp o) i).b.integrable_sq)).sub ((ri (imul (m2div (cc l) (v.wd l (Rp o) 0).a) (v.wd l (Rp o) 0).a)).mul (14*kk))
  --> I : ∀ (l : ℂ →L[ℝ] ℝ), RI (fun x => kk ^ 2 * l (v.f (x + Rp o)) ^ 2 + ∑ i, l (v.g i (x + Rp o)) ^ 2 - 14 * kk * (l (v.f (x + Rp o)) / ‖x‖ * l (v.f (x + Rp o)))) (((kk ^ 2 * ∫ (x : Space), l (v.f (x + Rp o)) ^ 2) + ∑ i, ∫ (x : Space), l (v.g i (x + Rp o)) ^ 2) - 14 * kk * ∫ (x : Space), l (v.f (x + Rp o)) / ‖x‖ * l (v.f (x + Rp o)))
  refine (mul_nonneg F.par_.1.le (add_nonneg (sub_nonneg.2 (k Complex.reCLM)) (sub_nonneg.2 (k Complex.imCLM)))).trans ((((I _).add (I _)).mul aa).le ((qq_i o v v).comp T).re ((ae_nz 0).mono fun x hx => ?_))
  --> x : Space;  hx : x ≠ 0  ⊢ (long)
  have := mul_le_mul_of_nonneg_right (KC F (norm_pos_iff.2 hx)).2 (Complex.normSq_nonneg (v.f (x+Rp o)))
  --> this : (13 * Kv 2 (‖x‖ ^ 2) + aa * kk ^ 2) * Complex.normSq (v.f (x + Rp o)) ≤ 14 * aa * kk / ‖x‖ * Complex.normSq (v.f (x + Rp o))
  --> ⊢ (long)
  rw [Complex.normSq_apply] at this
  --> this : (13 * Kv 2 (‖x‖ ^ 2) + aa * kk ^ 2) * ((v.f (x + Rp o)).re * (v.f (x + Rp o)).re + (v.f (x + Rp o)).im * (v.f (x + Rp o)).im) ≤ 14 * aa * kk / ‖x‖ * ((v.f (x + Rp o)).re * (v.f (x + Rp o)).re + (v.f (x + Rp o)).im * (v.f (x + Rp o)).im)
  --> ⊢ (long)
  simp [Up, Fin.sum_univ_three]; linear_combination this
lemma crude (F : Facts) (o) {ι} [Fintype ι] (u : ι → H1) (n : Fintype.card ι = 91)
    (h : ∀ t : ι → ℂ, (qq o (∑ j, t j•u j) (∑ j, t j•u j)).re ≤ -∑ j, ‖t j‖^2) (v) : -∑ j, ‖qq o (u j) v‖^2 ≤ (qq o v v).re := by
  obtain ⟨s, l, c, p⟩ := count F o
  --> s : Finset (Space → ℝ);  l : H1 →ₗ[ℂ] ↥s → ℂ;  c : #s ≤ 91
  --> p : ∀ (v : H1), l v = 0 → 0 ≤ (((qq o) v) v).re
  let A := l.comp (Fintype.linearCombination ℂ u)
  have i : Function.Injective A := (injective_iff_map_eq_zero A).2 fun t z => by
    --> t : ι → ℂ;  z : A t = 0  ⊢ t = 0
    have := (p (∑ j, t j•u j) z).trans (h t)
    --> this : 0 ≤ -∑ j, ‖t j‖ ^ 2
    ext j
    --> j : ι  ⊢ t j = 0 j
    have k := single_le_sum (f := fun j => ‖t j‖^2) (fun _ _ => sq_nonneg _) (mem_univ j)
    --> k : ‖t j‖ ^ 2 ≤ ∑ x, ‖t x‖ ^ 2
    have : ‖t j‖^2 ≤ 0 := by linarith
    simpa using this
  obtain ⟨t, e⟩ := (LinearMap.injective_iff_surjective_of_finrank_eq_finrank (le_antisymm (LinearMap.finrank_le_finrank_of_injective i) (by simpa [n]))).1 i (l v)
  --> t : ι → ℂ;  e : A t = l v
  have a := p (v-∑ j, t j•u j) (by rw [map_sub, ← e]; /-> ⊢ A t - l (∑ j, t j • u j) = 0 -/ exact sub_self _)
  --> a : 0 ≤ (((qq o) (v - ∑ j, t j • u j)) (v - ∑ j, t j • u j)).re
  have b := h t
  --> b : (((qq o) (∑ j, t j • u j)) (∑ j, t j • u j)).re ≤ -∑ j, ‖t j‖ ^ 2
  have d : -∑ j, ‖qq o (u j) v‖^2 ≤ 2*(qq o (∑ j, t j•u j) v).re+∑ j, ‖t j‖^2 := by
    rw [LinearMap.map_sum₂, Complex.re_sum, mul_sum, ← sum_add_distrib, ← sum_neg_distrib]
    --> ⊢ ∑ x, -‖((qq o) (u x)) v‖ ^ 2 ≤ ∑ x, (2 * (((qq o) (t x • u x)) v).re + ‖t x‖ ^ 2)
    refine sum_le_sum fun j _ => ?_
    --> j : ι;  x✝ : j ∈ univ  ⊢ -‖((qq o) (u j)) v‖ ^ 2 ≤ 2 * (((qq o) (t j • u j)) v).re + ‖t j‖ ^ 2
    simp [Complex.sq_norm, Complex.normSq_apply]
    --> ⊢ -((((qq o) (u j)) v).im * (((qq o) (u j)) v).im) ≤ 2 * ((t j).re * (((qq o) (u j)) v).re + (t j).im * (((qq o) (u j)) v).im) + ((t j).re * (t j).re + (t j).im * (t j).im) + (((qq o) (u j)) v).re * (((qq o) (u j)) v).re
    nlinarith [sq_nonneg ((t j).re+(qq o (u j) v).re), sq_nonneg ((t j).im+(qq o (u j) v).im)]
  generalize ∑ j, t j•u j = w at *
  --> w : H1;  a : 0 ≤ (((qq o) (v - w)) (v - w)).re;  b : (((qq o) w) w).re ≤ -∑ j, ‖t j‖ ^ 2
  --> d : -∑ j, ‖((qq o) (u j)) v‖ ^ 2 ≤ 2 * (((qq o) w) v).re + ∑ j, ‖t j‖ ^ 2
  simp only [map_sub, LinearMap.sub_apply, Complex.sub_re, qq_s o v w, Complex.conj_re] at a
  --> a : 0 ≤ (((qq o) v) v).re - (((qq o) w) v).re - ((((qq o) w) v).re - (((qq o) w) w).re)
  linarith

lemma al_p (i) : 0 < al i := lt_max_of_lt_right (by norm_num)
lemma zb_p (i) : 0 < zb i := lt_max_of_lt_right (by norm_num)
def zg (i : ℕ) (z : ℝ) := Real.exp (-zb i*(z-zc i)^2)
def Bf (p a b n : ℕ) (x : Space) : ℂ := rad (al (pai p)) a b (cw x) * ((x 2-zc (pzi p))^n*zg (pzi p) (x 2) : ℝ)
lemma Bf_s (p a b n) : ContDiff ℝ (⊤:ℕ∞) (Bf p a b n) := by
  have o : ContDiff ℝ (⊤:ℕ∞) Complex.ofReal := Complex.ofRealCLM.contDiff
  have w : ContDiff ℝ (⊤:ℕ∞) cw := by unfold cw; /-> ⊢ ContDiff ℝ ↑⊤ fun x => ↑(x.ofLp 0) + ↑(x.ofLp 1) * Complex.I -/ fun_prop
  have c : ContDiff ℝ (⊤:ℕ∞) fun x => conj (cw x) := Complex.conjCLE.contDiff.comp w
  exact (((w.pow a).mul (c.pow b)).mul (((contDiff_const.mul (w.mul c)).add (contDiff_const.mul c)).add (contDiff_const.mul w)).cexp).mul (o.comp (by unfold zg; /-> ⊢ ContDiff ℝ ↑⊤ fun x => (x.ofLp 2 - zc (pzi p)) ^ n * Real.exp (-zb (pzi p) * (x.ofLp 2 - zc (pzi p)) ^ 2) -/ fun_prop))
lemma Bf_m (p a b n) : C2 (Bf p a b n) := by
  have A := al_p (pai p)
  --> A : 0 < al (pai p)
  have B := zb_p (pzi p)
  --> B : 0 < zb (pzi p)
  have := ((rad_int (α := (al (pai p)+al (pai p):ℝ)) (add_pos A A) (b+a) (a+b)).cy (HI.real ((ipg (add_pos B B) (n+n)).comp_sub_right (zc (pzi p))) rfl)).i.norm
  --> this : Integrable (fun a_1 => ‖rad (↑(al (pai p) + al (pai p))) (b + a) (a + b) (cw a_1) * ↑((a_1.ofLp 2 - zc (pzi p)) ^ (n + n) * Real.exp (-(zb (pzi p) + zb (pzi p)) * (a_1.ofLp 2 - zc (pzi p)) ^ 2))‖) volume
  refine (memLp_two_iff_integrable_sq_norm (Bf_s ..).continuous.aestronglyMeasurable).2 (this.congr (.of_forall fun x => ?_))
  --> x : Space
  --> ⊢ (fun a_1 => ‖rad (↑(al (pai p) + al (pai p))) (b + a) (a + b) (cw a_1) * ↑((a_1.ofLp 2 - zc (pzi p)) ^ (n + n) * Real.exp (-(zb (pzi p) + zb (pzi p)) * (a_1.ofLp 2 - zc (pzi p)) ^ 2))‖) x = (fun x => ‖Bf p a b n x‖ ^ 2) x
  simp only [← rad_mul, Bf, zg, neg_add, add_mul, Real.exp_add, pow_add, Complex.ofReal_mul, norm_mul, Complex.norm_conj]; /-> ⊢ ‖rad (↑(al (pai p))) a b (cw x)‖ * ‖rad (↑(al (pai p))) a b (cw x)‖ * (‖↑((x.ofLp 2 - zc (pzi p)) ^ n)‖ * ‖↑((x.ofLp 2 - zc (pzi p)) ^ n)‖ * (‖↑(Real.exp (-zb (pzi p) * (x.ofLp 2 - zc (pzi p)) ^ 2))‖ * ‖↑(Real.exp (-zb (pzi p) * (x.ofLp 2 - zc (pzi p)) ^ 2))‖)) = (‖rad (↑(al (pai p))) a b (cw x)‖ * (‖↑((x.ofLp 2 - zc (pzi p)) ^ n)‖ * ‖↑(Real.exp (-zb (pzi p) * (x.ofLp 2 - zc (pzi p)) ^ 2))‖)) ^ 2 -/ ring
def Dop {M} [AddCommGroup M] [Module ℂ M] (p : ℕ) (i : Fin 3) (B : ℕ → ℕ → ℕ → M) (a b n : ℕ) : M :=
  cw (ee i) • ((a:ℂ)•B (a-1) b n - (al (pai p):ℂ)•B a (b+1) n) + conj (cw (ee i)) • ((b:ℂ)•B a (b-1) n - (al (pai p):ℂ)•B (a+1) b n) + (ee i 2:ℂ) • ((n:ℂ)•B a b (n-1) - (2*zb (pzi p):ℂ)•B a b (n+1))
lemma Bf_w (p a b n) : CW (Bf p a b n) (fun i x => Dop p i (fun a b n => Bf p a b n x) a b n) := by
  refine ⟨(Bf_s ..).continuous, Bf_m .., fun i => ?_, fun i x => ?_⟩
  --> i : Fin 3  ⊢ C2 fun x => Dop p i (fun a b n => Bf p a b n x) a b n
  · have m (c d e : ℂ) a b n a' b' n' := (((Bf_m p a b n).const_mul d).sub ((Bf_m p a' b' n').const_mul e)).const_mul c
    --> m : ∀ (c d e : ℂ) (a b n a' b' n' : ℕ), MemLp (fun x => c * ((fun x => d * Bf p a b n x) - fun x => e * Bf p a' b' n' x) x) 2 volume
    exact ((m ..).add (m ..)).add (m ..)
  --> i : Fin 3;  x : Space
  --> ⊢ HasDerivAt (fun t => Bf p a b n (x + t • ee i)) (Dop p i (fun a b n => Bf p a b n x) a b n) 0
  have e (t : ℝ) : cw (x+t•ee i) = cw x+t•cw (ee i) := by simp [cw]; /-> ⊢ ↑(x.ofLp 0) + ↑t * ↑((ee i).ofLp 0) + (↑(x.ofLp 1) + ↑t * ↑((ee i).ofLp 1)) * Complex.I = ↑(x.ofLp 0) + ↑(x.ofLp 1) * Complex.I + (↑t * ↑((ee i).ofLp 0) + ↑t * (↑((ee i).ofLp 1) * Complex.I)) -/ ring
  have z := (dco x i 2).sub_const (zc (pzi p))
  --> z : HasDerivAt (fun x_1 => (x + x_1 • ee i).ofLp 2 - zc (pzi p)) ((ee i).ofLp 2) 0
  simp only [Bf, e, zg]
  --> ⊢ HasDerivAt (fun t => rad (↑(al (pai p))) a b (cw x + t • cw (ee i)) * ↑(((x + t • ee i).ofLp 2 - zc (pzi p)) ^ n * Real.exp (-zb (pzi p) * ((x + t • ee i).ofLp 2 - zc (pzi p)) ^ 2))) (Dop p i (fun a b n => rad (↑(al (pai p))) a b (cw x) * ↑((x.ofLp 2 - zc (pzi p)) ^ n * Real.exp (-zb (pzi p) * (x.ofLp 2 - zc (pzi p)) ^ 2))) a b n) 0
  refine ((rg_d ..).fun_mul ((z.fun_pow n).fun_mul ((z.fun_pow 2).const_mul _).exp).ofReal_comp).congr_deriv ?_
  simp only [Dop, zero_smul, add_zero, smul_eq_mul, rad]; push_cast; ring
def BW (p a b n : ℕ) : H1 := (⟨(_, _), Bf_w p a b n⟩ : HS)
lemma BW_f (p a b n x) : (BW p a b n).f x = Bf p a b n x := rfl
lemma BW_g (p a b n i x) : (BW p a b n).g i x = Dop p i (fun a b n => Bf p a b n x) a b n := rfl
lemma H1.ibp (v w : H1) (i) : ⟪eL v, dL i w⟫_ℂ = -⟪dL i v, eL w⟫_ℂ := by
  have a := cin (v.p.b i) w.p.a
  --> a : HI (fun x => (starRingEnd ℂ) (v.g i x) * w.f x) ⟪MemLp.toLp (v.g i) ⋯, MemLp.toLp w.f ⋯⟫_ℂ
  have b := cin v.p.a (w.p.b i)
  --> b : HI (fun x => (starRingEnd ℂ) (v.f x) * w.g i x) ⟪MemLp.toLp v.f ⋯, MemLp.toLp (w.g i) ⋯⟫_ℂ
  refine b.e.symm.trans (Eq.trans ?_ (congrArg Neg.neg a.e))
  --> ⊢ ∫ (x : Space), (starRingEnd ℂ) (v.f x) * w.g i x = -∫ (x : Space), (starRingEnd ℂ) (v.g i x) * w.f x
  exact integral_bilinear_hasLineDerivAt_right_eq_neg_left_of_integrable (f := fun x => conj (v.f x)) (f' := fun x => conj (v.g i x)) (g := w.f) (g' := w.g i) (v := ee i) (B := ContinuousLinearMap.mul ℝ ℂ) a.i b.i (cin v.p.a w.p.a).i (fun x _ => (v.p.d i x).star) (fun x _ => w.p.d i x)
def pw (u p : ℕ) := BW p (u-5) (5-u) 0
def pdw (u p i) := Dop p i (BW p) (u-5) (5-u) 0
def gf (u o p : ℕ) (x : Space) : ℂ := -(oc o 0:ℂ)*((pdw u p 0).g 0 x+(pdw u p 1).g 1 x+(pdw u p 2).g 2 x) + (if o < 3 then -13 else 0)*(Up o x*(pw u p).f x) + (if o = 3 then 1 else 0)*(pw u p).f x
lemma gf_m (u o p : ℕ) : C2 (gf u o p) := ((((((pdw u p 0).p.b 0).add ((pdw u p 1).p.b 1)).add ((pdw u p 2).p.b 2)).const_mul _).add ((Up_m o _).const_mul _)).add ((pw u p).p.a.const_mul _)
def gv (u o p : ℕ) : L2 := (gf_m u o p).toLp _
def form (o : ℕ) (v w : H1) := oc o 0*∑ i, ⟪dL i v, dL i w⟫_ℂ + (if o < 3 then -13 else 0)*⟪uL o v, eL w⟫_ℂ + (if o = 3 then 1 else 0)*⟪eL v, eL w⟫_ℂ
lemma gv_e (u o p) : gv u o p = (-(oc o 0:ℂ))•(dL 0 (pdw u p 0)+dL 1 (pdw u p 1)+dL 2 (pdw u p 2)) + (if o < 3 then -13 else 0:ℂ)•uL o (pw u p) + (if o = 3 then 1 else 0:ℂ)•eL (pw u p) := rfl
lemma gv_f (u o p w) : ⟪gv u o p, eL w⟫_ℂ = form o (pw u p) w := by
  have e i : dL i (pw u p) = eL (pdw u p i) := rfl
  simp only [form, gv_e, e, H1.ibp, Fin.sum_univ_three, inner_add_left, inner_smul_left, apply_ite conj, map_neg, map_one, map_zero, map_ofNat, Complex.conj_ofReal]; ring
def rt (a b : ℕ) (p q α : ℝ) (w : ℂ) := p*rad α a b w+q*rad α (a+1) (b+1) w
def zt (p q b c t r z : ℝ) : ℝ := (p+q*(z-c)^2)*Real.exp (-b*(z-c)^2 + -t*(z-r)^2)
def term1 (u o p t : ℕ) (x : Space) := oc o t*(rt (u-5) (5-u) (rp0 (ab u) (al (pai p)) t) (rp1 (al (pai p)) t) (al (pai p)+kt 2 (t-2)) (cw x) * zt (zq0 (zb (pzi p)) t) (zq2 (zb (pzi p)) t) (zb (pzi p)) (zc (pzi p)) (kt 2 (t-2)) (pos o) (x 2))
lemma dist_c (x y : Space) : ‖x-y‖^2 = Complex.normSq (cw x-cw y)+(x 2-y 2)^2 := by
  rw [nsq]; simp [cw, Complex.normSq_apply]; ring
lemma gf_t (u o p x) : gf u o p x = ∑ t ∈ range (ont o), term1 u o p t x := by
  have k0 : kt 2 0 = 0 := by simp [kt]
  have a : -(oc o 0:ℂ)*((pdw u p 0).g 0 x+(pdw u p 1).g 1 x+(pdw u p 2).g 2 x) = ∑ t ∈ range 2, term1 u o p t x := by
    have o1 : oc o 1 = oc o 0 := rfl
    have z : u-5 = 0 ∨ 5-u = 0 := by omega
    have c0 : cw (ee 0) = 1 := by simp [cw, ee_ap]
    have c1 : cw (ee 1) = .I := by simp [cw, ee_ap]
    have c2 : cw (ee 2) = 0 := by simp [cw, ee_ap]
    simp only [sum_range_succ, sum_range_zero, zero_add, term1, o1, ← mul_add, neg_mul_comm]; congr 1
    simp only [pdw, ab]; generalize u-5 = a at *; generalize 5-u = b at *
    --> a b : ℕ;  z : a = 0 ∨ b = 0  ⊢ (long)
    rcases a with _ | a <;> rcases b with _ | b <;> try omega
    --> z : 0 = 0 ∨ 0 = 0  ⊢ (long)
    all_goals
      simp only [Dop, H1.g_add, H1.g_sub, H1.g_smul, BW_g, smul_eq_mul]
      simp [c0, c1, c2, ee_ap, k0, rt, zt, rp0, rp1, zq0, zq2, Bf, rg, zg]
      ring_nf
      all_goals (try simp only [Complex.I_sq]); try ring1
  have b t : term1 u o p (2+t) x = (oc o (2+t)*Real.exp (-kt 2 t*‖x-Rp o‖^2):ℝ)*(pw u p).f x := by
    have : cw (Rp o) = 0 := by simp [cw, Rp]
    rw [dist_c, this]
    --> ⊢ term1 u o p (2 + t) x = ↑(oc o (2 + t) * Real.exp (-kt 2 t * (Complex.normSq (cw x - 0) + (x.ofLp 2 - (Rp o).ofLp 2) ^ 2))) * (pw u p).f x
    simp [term1, rt, zt, rp0, rp1, zq0, zq2, pw, BW_f, Bf, rg, zg, show 2+t ≠ 1 by omega, Rp, Complex.mul_conj, add_mul, mul_add, Complex.exp_add]; ring
  rw [gf, a, ont]
  --> ⊢ ∑ t ∈ range 2, term1 u o p t x + (if o < 3 then -13 else 0) * (↑(Up o x) * (pw u p).f x) + (if o = 3 then 1 else 0) * (pw u p).f x = ∑ t ∈ range (if o < 3 then 2 + nt 2 else if o = 3 then 3 else 2), term1 u o p t x
  by_cases h : o < 3
  --> h : o < 3
  · simp only [if_pos h, if_neg h.ne, sum_range_add (term1 u o p · x) 2, b, zero_mul, add_zero, Up, Kv, Complex.ofReal_sum, sum_mul, mul_sum]
    --> ⊢ ∑ t ∈ range 2, term1 u o p t x + ∑ i ∈ range (nt 2), -13 * (↑(Real.exp (-tre 2 i * ‖x - Rp o‖ ^ 2) * (kr 2 i * Real.cos (tim 2 i * ‖x - Rp o‖ ^ 2) + ki 2 i * Real.sin (tim 2 i * ‖x - Rp o‖ ^ 2))) * (pw u p).f x) = ∑ t ∈ range 2, term1 u o p t x + ∑ x_1 ∈ range (nt 2), ↑(oc o (2 + x_1) * Real.exp (-kt 2 x_1 * ‖x - Rp o‖ ^ 2)) * (pw u p).f x
    congr 1; refine sc fun t _ => ?_
    --> t : ℕ;  x✝ : t < nt 2
    --> ⊢ -13 * (↑(Real.exp (-tre 2 t * ‖x - Rp o‖ ^ 2) * (kr 2 t * Real.cos (tim 2 t * ‖x - Rp o‖ ^ 2) + ki 2 t * Real.sin (tim 2 t * ‖x - Rp o‖ ^ 2))) * (pw u p).f x) = ↑(oc o (2 + t) * Real.exp (-kt 2 t * ‖x - Rp o‖ ^ 2)) * (pw u p).f x
    simp [oc, show ¬2+t ≤ 1 by omega, h.ne, tre, tim, ka]; /-> ⊢ 13 * (Complex.exp (-(↑(kt 2 t) * ↑‖x - Rp o‖ ^ 2)) * ↑(kr 2 t) * (pw u p).f x) = 13 * ↑(kr 2 t) * Complex.exp (-(↑(kt 2 t) * ↑‖x - Rp o‖ ^ 2)) * (pw u p).f x -/ ring
  --> h : ¬o < 3
  by_cases k : o = 3
  --> k : o = 3
  · simp only [if_neg h, if_pos k]; rw [sum_range_succ _ 2, b 0]; /-> ⊢ ∑ t ∈ range 2, term1 u o p t x + 0 * (↑(Up o x) * (pw u p).f x) + 1 * (pw u p).f x = ∑ x_1 ∈ range 2, term1 u o p x_1 x + ↑(oc o (2 + 0) * Real.exp (-kt 2 0 * ‖x - Rp o‖ ^ 2)) * (pw u p).f x -/ simp [k, oc, k0]
  --> k : ¬o = 3
  · simp [h, k]
lemma zt_i (p q c r P Q C R : ℝ) {b t B T : ℝ} (h : 0 < b+t+B+T) : HI (fun z => (zt p q b c t r z*zt P Q B C T R z : ℝ)) (zint p q b c t r P Q B C T R) := by
  simp only [zint]
  have e := div_mul_cancel₀ (b*c+t*r+B*C+T*R) h.ne'
  --> e : (b * c + t * r + B * C + T * R) / (b + t + B + T) * (b + t + B + T) = b * c + t * r + B * C + T * R
  --> ⊢ (long)
  generalize (b*c+t*r+B*C+T*R)/(b+t+B+T) = z at *
  --> z : ℝ;  e : z * (b + t + B + T) = b * c + t * r + B * C + T * R
  --> ⊢ HI … ↑(Real.exp (-(b * (z - c) ^ 2 + t * (z - r) ^ 2 + B * (z - C) ^ 2 + T * (z - R) ^ 2)) * (√(Real.pi / (b + t + B + T)) * ((p + q * (z - c) ^ 2) * (P + Q * (z - C) ^ 2) + ((p + q * (z - c) ^ 2) * Q + (P + Q * (z - C) ^ 2) * q + 4 * q * Q * (z - c) * (z - C)) / (2 * (b + t + B + T)) + 3 * (q * Q) / (4 * (b + t + B + T) ^ 2))))
  set u := p+q*(z-c)^2; set v := P+Q*(z-C)^2
  --> ⊢ HI … ↑(… * (√(Real.pi / (b + t + B + T)) * (u * v + (u * Q + v * q + 4 * q * Q * (z - c) * (z - C)) / (2 * (b + t + B + T)) + …)))
  refine (((quart h (u*v) (2*q*(z-c)*v+2*Q*(z-C)*u) (u*Q+v*q+4*q*Q*(z-c)*(z-C)) (2*q*Q*(2*z-c-C)) (q*Q)).comp (measurePreserving_sub_right volume z)).mul _).co (fun x => ?_) (Complex.ofReal_mul _ _)
  --> x : ℝ
  --> ⊢ ↑(zt p q b c t r x * zt P Q B C T R x) = ↑(Real.exp …) * ↑((u * v + (2 * q * (z - c) * v + 2 * Q * (z - C) * u) * (x - z) + … * (x - z) ^ 2 + 2 * q * Q * (2 * z - c - C) * (x - z) ^ 3 + q * Q * (x - z) ^ 4) * Real.exp (-(b + t + B + T) * (x - z) ^ 2))
  rw [← Complex.ofReal_mul, Complex.ofReal_inj, zt, zt, mul_mul_mul_comm, mul_left_comm (Real.exp _), ← Real.exp_add, ← Real.exp_add]
  --> ⊢ (p + q * (x - c) ^ 2) * (P + Q * (x - C) ^ 2) * Real.exp (-b * (x - c) ^ 2 + -t * (x - r) ^ 2 + (-B * (x - C) ^ 2 + -T * (x - R) ^ 2)) = … * Real.exp (-(b * (z - c) ^ 2 + t * (z - r) ^ 2 + B * (z - C) ^ 2 + T * (z - R) ^ 2) + -(b + t + B + T) * (x - z) ^ 2)
  congr 1; simp only [u, v]; /-> ⊢ … = (p + q * (z - c) ^ 2) * (P + Q * (z - C) ^ 2) + (2 * q * (z - c) * (P + Q * (z - C) ^ 2) + 2 * Q * (z - C) * (p + q * (z - c) ^ 2)) * (x - z) + ((p + q * (z - c) ^ 2) * Q + (P + Q * (z - C) ^ 2) * q + 4 * q * Q * (z - c) * (z - C)) * (x - z) ^ 2 + … + q * Q * (x - z) ^ 4 -/ ring
  --> ⊢ Real.exp (-b * (x - c) ^ 2 + -t * (x - r) ^ 2 + (-B * (x - C) ^ 2 + -T * (x - R) ^ 2)) = Real.exp (-(b * (z - c) ^ 2 + t * (z - r) ^ 2 + B * (z - C) ^ 2 + T * (z - R) ^ 2) + -(b + t + B + T) * (x - z) ^ 2)
  congr 1; /-> ⊢ -b * (x - c) ^ 2 + -t * (x - r) ^ 2 + … = … + -(b + t + B + T) * (x - z) ^ 2 -/ linear_combination -2*(x-z)*e
lemma rt_i (u v : ℕ) (p q P Q) {a b : ℝ} (h : 0 < a+b) : HI (fun w => conj (rt (u-5) (5-u) p q a w)*rt (v-5) (5-v) P Q b w) (if u = v then rint (ab u) p q P Q (a+b) else 0 : ℝ) := by
  have I i j : HI (fun w => conj (rad a (u-5+i) (5-u+i) w)*rad b (v-5+j) (5-v+j) w) (if u = v then mom (ab u+(i+j)) (a+b) else 0) :=
    (rad_int (α := (a+b:ℝ)) h _ _).co (fun _ => rad_mul ..) (by
      --> i j : ℕ
      --> ⊢ (if u = v then ↑(mom (ab u + (i + j)) (a + b)) else 0) = if 5 - u + i + (v - 5 + j) = u - 5 + i + (5 - v + j) then ↑Real.pi * ↑(5 - u + i + (v - 5 + j)).factorial / ↑(a + b) ^ (5 - u + i + (v - 5 + j) + 1) else 0
      by_cases e : u = v
      --> e : u = v
      · rw [if_pos e, if_pos (by omega), show 5-u+i+(v-5+j) = ab u+(i+j) by unfold ab; omega]; /-> ⊢ ↑(mom (ab u + (i + j)) (a + b)) = ↑Real.pi * ↑(ab u + (i + j)).factorial / ↑(a + b) ^ (ab u + (i + j) + 1) -/ simp [mom]
      --> e : ¬u = v
      · rw [if_neg e, if_neg (by omega)])
  refine (((((I 0 0).mul (p*P)).add ((I 0 1).mul (p*Q))).add ((I 1 0).mul (q*P))).add ((I 1 1).mul (q*Q))).co (fun w => by simp [rt]; ring) ?_
  --> ⊢ … = (((↑p * ↑P * if u = v then ↑(mom (ab u + (0 + 0)) (a + b)) else 0) + ↑p * ↑Q * if u = v then ↑(mom (ab u + (0 + 1)) (a + b)) else 0) + ↑q * ↑P * if u = v then ↑(mom (ab u + (1 + 0)) (a + b)) else 0) + ↑q * ↑Q * if u = v then ↑(mom (ab u + (1 + 1)) (a + b)) else 0
  split_ifs <;> simp [rint]; /-> h✝ : u = v  ⊢ ↑p * ↑P * ↑(mom (ab u) (a + b)) + (↑p * ↑Q + ↑q * ↑P) * ↑(mom (ab u + 1) (a + b)) = ↑p * ↑P * ↑(mom (ab u) (a + b)) + ↑p * ↑Q * ↑(mom (ab u + 1) (a + b)) + ↑q * ↑P * ↑(mom (ab u + 1) (a + b)) -/ ring
lemma gv_i (F : Facts) {u v o O a b} (ho : o < 5) (hO : O < 5) (ha : a < npr) (hb : b < npr) (m : pm a = ab u) : ⟪gv u o a, gv v O b⟫_ℂ = (if u = v then G1 (gid o a) (gid O b) else 0 : ℝ) := by
  obtain ⟨a1, a2, a3⟩ := F.gid_ o ho a ha
  --> a1 : go (gid o a) = o;  a2 : gp (gid o a) = a
  --> a3 : ∀ t < ont o, zto (zo o (pzi a) + t) = o ∧ ztz (zo o (pzi a) + t) = pzi a ∧ ztt (zo o (pzi a) + t) = t
  obtain ⟨b1, b2, b3⟩ := F.gid_ O hO b hb
  --> b1 : go (gid O b) = O;  b2 : gp (gid O b) = b
  --> b3 : ∀ t < ont O, zto (zo O (pzi b) + t) = O ∧ ztz (zo O (pzi b) + t) = pzi b ∧ ztt (zo O (pzi b) + t) = t
  have I t s : HI (fun x => conj (term1 u o a t x)*term1 v O b s x) (if u = v then R1f (ab u) (pai a) (pai b) t s*Z1g o (pzi a) t O (pzi b) s else 0 : ℝ) := by
    have := al_p (pai a); have := al_p (pai b); have := zb_p (pzi a); have := zb_p (pzi b); have := kt_p 2 (t-2); have := kt_p 2 (s-2)
    --> this✝⁴ : 0 < al (pai a);  this✝³ : 0 < al (pai b);  this✝² : 0 < zb (pzi a);  this✝¹ : 0 < zb (pzi b)
    --> this✝ : 0 ≤ kt 2 (t - 2);  this : 0 ≤ kt 2 (s - 2)
    have k {r r' : ℂ → ℂ} {z z' : ℝ → ℝ} {c d : ℝ} (k k' : ℝ) (A : HI (fun w => conj (r w)*r' w) (if u = v then c else 0 : ℝ)) (B : HI (fun x => (z x*z' x:ℝ)) d) :
        HI (fun x => conj (k*(r (cw x)*z (x 2)))*(k'*(r' (cw x)*z' (x 2)))) (if u = v then c*(k*k'*d) else 0:ℝ) :=
      ((A.cy B).mul (k*k')).co (fun x => by simp; ring) (by split_ifs <;> push_cast <;> ring)
    unfold term1 R1f Z1g; rw [zinf_e]
    have z := zt_i (zq0 (zb (pzi a)) t) (zq2 (zb (pzi a)) t) (zc (pzi a)) (pos o) (zq0 (zb (pzi b)) s) (zq2 (zb (pzi b)) s) (zc (pzi b)) (pos O) (show 0 < zb (pzi a)+kt 2 (t-2)+zb (pzi b)+kt 2 (s-2) by positivity)
    --> z : HI (fun z => ↑(zt (zq0 (zb (pzi a)) t) (zq2 (zb (pzi a)) t) (zb (pzi a)) (zc (pzi a)) (kt 2 (t - 2)) (pos o) z * zt (zq0 (zb (pzi b)) s) (zq2 (zb (pzi b)) s) (zb (pzi b)) (zc (pzi b)) (kt 2 (s - 2)) (pos O) z)) ↑(zint (zq0 (zb (pzi a)) t) (zq2 (zb (pzi a)) t) (zb (pzi a)) (zc (pzi a)) (kt 2 (t - 2)) (pos o) (zq0 (zb (pzi b)) s) (zq2 (zb (pzi b)) s) (zb (pzi b)) (zc (pzi b)) (kt 2 (s - 2)) (pos O))
    --> ⊢ (long)
    have := k (oc o t) (oc O s) (rt_i u v (rp0 (ab u) (al (pai a)) t) (rp1 (al (pai a)) t) (rp0 (ab v) (al (pai b)) s) (rp1 (al (pai b)) s) (show 0 < al (pai a)+kt 2 (t-2)+(al (pai b)+kt 2 (s-2)) by positivity)) z
    refine this.co (fun _ => rfl) ?_
    split_ifs with e; rw [e]; /-> e : ¬u = v  ⊢ ↑0 = ↑0 -/ rfl
  refine (cin _ _).e.symm.trans ((HI.sum (range (ont o)) fun t _ => HI.sum (range (ont O)) fun s _ => I t s).co (fun x => by rw [gf_t, gf_t, map_sum, sum_mul_sum]) ?_).e
  --> ⊢ … = ∑ i ∈ range (ont o), ∑ i_1 ∈ range (ont O), ↑(if u = v then R1f (ab u) (pai a) (pai b) i i_1 * Z1g o (pzi a) i O (pzi b) i_1 else 0)
  split_ifs; swap; /-> h✝ : ¬u = v  ⊢ ↑0 = ∑ x ∈ range (ont o), ∑ x ∈ range (ont O), ↑0 -/ simp
  --> h✝ : u = v
  --> ⊢ ↑(G1 (gid o a) (gid O b)) = ∑ x ∈ range (ont o), ∑ x_1 ∈ range (ont O), ↑(R1f (ab u) (pai a) (pai b) x x_1 * Z1g o (pzi a) x O (pzi b) x_1)
  simp only [← Complex.ofReal_sum, Complex.ofReal_inj, G1_eq, G1f, a1, a2, b1, b2, G1g, R1T, ite_self, Z1_eq, Z1f, m]
  --> ⊢ ∑ x ∈ range (ont o), ∑ x_1 ∈ range (ont O), R1f (ab u) (pai a) (pai b) x x_1 * Z1g (zto (zo o (pzi a) + x)) (ztz (zo o (pzi a) + x)) (ztt (zo o (pzi a) + x)) (zto (zo O (pzi b) + x_1)) (ztz (zo O (pzi b) + x_1)) (ztt (zo O (pzi b) + x_1)) = ∑ i ∈ range (ont o), ∑ i_1 ∈ range (ont O), R1f (ab u) (pai a) (pai b) i i_1 * Z1g o (pzi a) i O (pzi b) i_1
  exact sc fun t ht => sc fun s hs => by simp only [a3 t ht, b3 s hs]
def ct (f : ℕ) (g : ℕ → ℝ) := ∑ c ∈ range (fn f), co (fo f+c)*g (fs f+c)
def fw (u f : ℕ) : H1 := ∑ c ∈ range (fn f), (co (fo f+c):ℂ) • pw u (fs f+c)
def fv (u o f : ℕ) : L2 := ∑ c ∈ range (fn f), (co (fo f+c):ℂ) • gv u o (fs f+c)
def OK (u f : ℕ) := f < nf ∧ fm f = ab u
lemma fv_i (F : Facts) {u v o O f g} (ho : o < 5) (hO : O < 5) (hf : OK u f) (hg : OK v g) : ⟪fv u o f, fv v O g⟫_ℂ = (if u = v then GR o f O g else 0 : ℝ) := by
  trans ((ct g fun b => ct f fun a => if u = v then G1s (gid o a) (gid O b) else 0 : ℝ) : ℂ)
  --> ⊢ ⟪fv u o f, fv v O g⟫_ℂ = ↑(ct g fun b => ct f fun a => if u = v then G1s (gid o a) (gid O b) else 0)
  · simp only [fv, ct, inner_sum, inner_smul_right]; simp only [sum_inner, inner_smul_left, Complex.conj_ofReal]; push_cast
    --> ⊢ ∑ x ∈ range (fn g), ↑(co (fo g + x)) * ∑ x_1 ∈ range (fn f), ↑(co (fo f + x_1)) * ⟪gv u o (fs f + x_1), gv v O (fs g + x)⟫_ℂ = ∑ x ∈ range (fn g), ↑(co (fo g + x)) * ∑ x_1 ∈ range (fn f), ↑(co (fo f + x_1)) * ↑(if u = v then G1s (gid o (fs f + x_1)) (gid O (fs g + x)) else 0)
    refine sc fun b hb => congrArg _ (sc fun a ha => congrArg _ ?_)
    --> b : ℕ;  hb : b < fn g;  a : ℕ;  ha : a < fn f
    --> ⊢ ⟪gv u o (fs f + a), gv v O (fs g + b)⟫_ℂ = ↑(if u = v then G1s (gid o (fs f + a)) (gid O (fs g + b)) else 0)
    have A := F.fn_ f hf.1 a ha
    --> A : fs f + a < npr ∧ pm (fs f + a) = fm f
    have B := F.fn_ g hg.1 b hb
    --> B : fs g + b < npr ∧ pm (fs g + b) = fm g
    by_cases l : gid O (fs g+b) ≤ gid o (fs f+a)
    --> l : gid O (fs g + b) ≤ gid o (fs f + a)
    · rw [G1s, if_pos l, gv_i F ho hO A.1 B.1 (A.2.trans hf.2)]
    --> l : ¬gid O (fs g + b) ≤ gid o (fs f + a)
    · rw [G1s, if_neg l, ← inner_conj_symm, gv_i F hO ho B.1 A.1 (B.2.trans hg.2), Complex.conj_ofReal]; /-> ⊢ ↑(if v = u then G1 (gid O (fs g + b)) (gid o (fs f + a)) else 0) = ↑(if u = v then G1 (gid O (fs g + b)) (gid o (fs f + a)) else 0) -/ simp only [eq_comm (a := v)]
  --> ⊢ ↑(ct g fun b => ct f fun a => if u = v then G1s (gid o a) (gid O b) else 0) = ↑(if u = v then GR o f O g else 0)
  · split_ifs; swap; /-> h✝ : ¬u = v  ⊢ ↑(ct g fun b => ct f fun a => 0) = ↑0 -/ simp [ct]
    --> h✝ : u = v  ⊢ ↑(ct g fun b => ct f fun a => G1s (gid o a) (gid O b)) = ↑(GR o f O g)
    simp only [GR, ct, HT_eq, HTf, show (5*f+o)/5 = f by omega, show (5*f+o)%5 = o by omega]
lemma fv_3 (u f) : fv u 3 f = eL (fw u f) := by simp [fv, fw, gv_e, oc, -Complex.coe_smul]
lemma fv_q {o} (h : o < 3) (u f w) : qq o (fw u f) w = ⟪fv u o f, eL w⟫_ℂ := by
  simp only [fv, fw, LinearMap.map_sum₂, LinearMap.map_smulₛₗ₂, sum_inner, inner_smul_left, gv_f, smul_eq_mul]
  --> ⊢ ∑ x ∈ range (fn f), (starRingEnd ℂ) ↑(co (fo f + x)) * ((qq o) (pw u (fs f + x))) w = ∑ x ∈ range (fn f), (starRingEnd ℂ) ↑(co (fo f + x)) * form o (pw u (fs f + x)) w
  simp [form, oc, h, h.ne, qq_e, sub_eq_add_neg]
lemma fv_4 (u f w) : ⟪fv u 4 f, eL w⟫_ℂ = ∑ i, ⟪dL i (fw u f), dL i w⟫_ℂ := by
  simp only [fv, fw, map_sum, map_smul, sum_inner, inner_smul_left, gv_f]
  --> ⊢ ∑ x ∈ range (fn f), (starRingEnd ℂ) ↑(co (fo f + x)) * form 4 (pw u (fs f + x)) w = ∑ x, ∑ x_1 ∈ range (fn f), (starRingEnd ℂ) ↑(co (fo f + x_1)) * ⟪(dL x) (pw u (fs f + x_1)), (dL x) w⟫_ℂ
  rw [sum_comm]; /-> ⊢ … = ∑ y ∈ range (fn f), ∑ x, (starRingEnd ℂ) ↑(co (fo f + y)) * ⟪(dL x) (pw u (fs f + y)), (dL x) w⟫_ℂ -/ simp [form, oc, mul_sum]
def ow (s p : ℕ) := fw (om s p) (ofn s p)
lemma ab6 {u} (h : u < 11) : ab u < 6 := by unfold ab; /-> ⊢ u - 5 + (5 - u) < 6 -/ omega
lemma ow_ok (F : Facts) {s p} (hs : s < 3) (h : p < MM s) : OK (om s p) (ofn s p) := F.orb_ s hs _ (ab6 (F.en1_ s hs p h).1) _ (F.en1_ s hs p h).2.1
lemma ow_i (F : Facts) {s o p q} (hs : s < 3) (ho : o < 5) (h : p < MM s) (k : q < MM s) : ⟪fv (om s p) o (ofn s p), eL (ow s q)⟫_ℂ = OG s o p q := by
  rw [ow, ← fv_3, fv_i F ho (by omega) (ow_ok F hs h) (ow_ok F hs k)]; /-> ⊢ ↑(if om s p = om s q then GR o (ofn s p) 3 (ofn s q) else 0) = ↑(OG s o p q) -/ rfl
lemma eL_i (v w : H1) : HI (fun x => conj (v.f x)*w.f x) ⟪eL v, eL w⟫_ℂ := cin v.p.a w.p.a
lemma ow_S (F : Facts) {s p q} (hs : s < 3) (h : p < MM s) (k : q < MM s) : HI (fun x => conj ((ow s p).f x)*(ow s q).f x) (OG s 3 p q) := by
  rw [← ow_i F hs (by omega) h k, fv_3]; /-> ⊢ HI (fun x => (starRingEnd ℂ) ((ow s p).f x) * (ow s q).f x) ⟪eL (fw (om s p) (ofn s p)), eL (ow s q)⟫_ℂ -/ exact eL_i _ _
lemma fw_f (u f x) : (fw u f).f x = ∑ c ∈ range (fn f), co (fo f+c)*Bf (fs f+c) (u-5) (5-u) 0 x :=
  map_sum (AddMonoidHom.mk' (fun v : H1 => v.f x) fun _ _ => rfl) _ _
end
noncomputable section
open MeasureTheory Finset Numerics
open scoped ComplexConjugate InnerProductSpace
def cmb {M} [AddCommGroup M] [Module ℂ M] (k : ℕ → ℕ) (z : ℕ → ℕ → ℂ) (v : ℕ → ℕ → M) := ∑ u ∈ range 11, ∑ l ∈ range (k u), z u l • v u l
lemma cmb_r {k : ℕ → ℕ} {w : ℕ → ℕ → L2} {v : L2} {A : ℕ → ℝ} {u} (hu : u < 11) (z) (h : ∀ u' < 11, ∀ j < k u', ⟪v, w u' j⟫_ℂ = (if u = u' then A j else 0 : ℝ)) : ⟪v, cmb k z w⟫_ℂ = lc (k u) A (z u) := by
  simp only [cmb, inner_sum, inner_smul_right]
  --> ⊢ ∑ x ∈ range 11, ∑ x_1 ∈ range (k x), z x x_1 * ⟪v, w x x_1⟫_ℂ = lc (k u) A (z u)
  rw [sum_eq_single_of_mem u (mem_range.2 hu) fun b m n => sum_eq_zero fun j hj => by simp [h b (mem_range.1 m) j (mem_range.1 hj), n.symm]]
  --> ⊢ ∑ x ∈ range (k u), z u x * ⟪v, w u x⟫_ℂ = lc (k u) A (z u)
  exact sc fun j hj => by simp [h u hu j hj, mul_comm]
lemma cmb_l (k z) (v : ℕ → ℕ → L2) (y : L2) : (⟪cmb k z v, y⟫_ℂ).re = ∑ u ∈ range 11, ∑ l ∈ range (k u), ⟪z u l, ⟪v u l, y⟫_ℂ⟫_ℝ := by
  simp only [cmb, sum_inner, Complex.re_sum]; /-> ⊢ ∑ x ∈ range 11, ∑ i ∈ range (k x), (⟪z x i • v x i, y⟫_ℂ).re = … -/ exact sc fun _ _ => sc fun _ _ => by rw [inner_smul_left, Complex.inner, mul_comm]
lemma cmb_in {k : ℕ → ℕ} {v w : ℕ → ℕ → L2} (A : ℕ → ℕ → ℕ → ℝ) (z) (h : ∀ u < 11, ∀ i < k u, ∀ u' < 11, ∀ j < k u', ⟪v u i, w u' j⟫_ℂ = (if u = u' then A u i j else 0 : ℝ)) : (⟪cmb k z v, cmb k z w⟫_ℂ).re = ∑ u ∈ range 11, QF (k u) (A u) (z u) := by
  rw [cmb_l]; /-> ⊢ ∑ u ∈ range 11, ∑ l ∈ range (k u), ⟪z u l, ⟪v u l, cmb k z w⟫_ℂ⟫_ℝ = ∑ u ∈ range 11, QF (k u) (A u) (z u) -/ exact sc fun u hu => sc fun i hi => by rw [cmb_r hu z (h u hu i hi)]; /-> u : ℕ;  hu : u < 11;  i : ℕ;  hi : i < k u  ⊢ ⟪z u i, lc (k u) (A u i) (z u)⟫_ℝ = ∑ j ∈ range (k u), A u i j * ⟪z u i, z u j⟫_ℝ -/ simp only [lc, inner_sum, real_inner_smul_right]
lemma cmb_e (k z) (f : ℕ → ℕ → ℕ) : eL (cmb k z fun u l => fw u (f u l)) = cmb k z fun u l => fv u 3 (f u l) := by simp only [cmb, map_sum, map_smul, fv_3]
lemma cmb_q {o} (h : o < 3) (k z w) (f : ℕ → ℕ → ℕ) : qq o (cmb k z fun u l => fw u (f u l)) w = ⟪cmb k z fun u l => fv u o (f u l), eL w⟫_ℂ := by
  simp only [cmb, LinearMap.map_sum₂, LinearMap.map_smulₛₗ₂, sum_inner, inner_smul_left, fv_q h, smul_eq_mul]
lemma fv_j (g : ℕ → ℕ) (F : Facts) {u v o O f} (ho : o < 5) (hO : O < 5) (hf : OK u f) (hg : OK v (g v)) : ⟪fv u o f, fv v O (g v)⟫_ℂ = (if u = v then GR o f O (g u) else 0 : ℝ) := by
  rw [fv_i F ho hO hf hg]; split_ifs with e; rw [e]; rfl
lemma idx3 {o j n : ℕ} (h : o < 3) (k : j < n) : o*n+j < 3*n := by nlinarith
lemma crude2 (F : Facts) {o} (h : o < 3) (v) : -∑ u ∈ range 11, ∑ j ∈ range (nd (ab u)), ‖qq o (fw u (u0 (ab u) (o*nd (ab u)+j))) v‖^2 ≤ (qq o v v).re := by
  have := crude F o (ι := Σ u : Fin 11, Fin (nd (ab u))) (fun p => fw p.1 (u0 (ab p.1) (o*nd (ab p.1)+p.2))) (by simp only [Fintype.card_sigma, Fintype.card_fin]; decide +kernel) (fun t => ?_) v
  --> this : -∑ j, ‖((qq o) (fw (↑j.fst) (u0 (ab ↑j.fst) (o * nd (ab ↑j.fst) + ↑j.snd)))) v‖ ^ 2 ≤ (((qq o) v) v).re
  · simpa only [sum_range, Fintype.sum_sigma] using this
  --> t : (u : Fin 11) × Fin (nd (ab ↑u)) → ℂ
  --> ⊢ (((qq o) (∑ j, t j • fw (↑j.fst) (u0 (ab ↑j.fst) (o * nd (ab ↑j.fst) + ↑j.snd)))) (∑ j, t j • fw (↑j.fst) (u0 (ab ↑j.fst) (o * nd (ab ↑j.fst) + ↑j.snd)))).re ≤ -∑ j, ‖t j‖ ^ 2
  obtain ⟨z, hz⟩ : ∃ z : ℕ → ℕ → ℂ, ∀ p, t p = z p.1 p.2 := ⟨fun u j => if a : u < 11 then if b : j < nd (ab u) then t ⟨⟨u,a⟩,⟨j,b⟩⟩ else 0 else 0, fun p => by simp⟩
  have ok {u j} (a : u < 11) (b : j < nd (ab u)) : OK u (u0 (ab u) (o*nd (ab u)+j)) := F.u0_ _ (ab6 a) _ (idx3 h b)
  have e : ∑ p, t p • fw p.1 (u0 (ab p.1) (o*nd (ab p.1)+p.2)) = cmb (fun u => nd (ab u)) z fun u j => fw u (u0 (ab u) (o*nd (ab u)+j)) := by simp only [cmb, sum_range, Fintype.sum_sigma, hz]
  rw [e, cmb_q h, cmb_e, cmb_in (w := fun u j => fv u 3 (u0 (ab u) (o*nd (ab u)+j))) (fun u i j => GR o (u0 (ab u) (o*nd (ab u)+i)) 3 (u0 (ab u) (o*nd (ab u)+j))) z fun u a i b v c j d => fv_j (fun u => u0 (ab u) (o*nd (ab u)+j)) F (show o < 5 by omega) (show 3 < 5 by omega) (ok a b) (ok c d), sum_range, Fintype.sum_sigma, ← sum_neg_distrib]
  --> ⊢ ∑ i, QF (nd (ab ↑i)) (fun i_1 j => GR o (u0 (ab ↑i) (o * nd (ab ↑i) + i_1)) 3 (u0 (ab ↑i) (o * nd (ab ↑i) + j))) (z ↑i) ≤ ∑ x, -∑ y, ‖t ⟨x, y⟩‖ ^ 2
  refine sum_le_sum fun u _ => ?_
  --> u : Fin 11;  x✝ : u ∈ univ
  --> ⊢ QF (nd (ab ↑u)) (fun i j => GR o (u0 (ab ↑u) (o * nd (ab ↑u) + i)) 3 (u0 (ab ↑u) (o * nd (ab ↑u) + j))) (z ↑u) ≤ -∑ y, ‖t ⟨u, y⟩‖ ^ 2
  have := (F.neg_ o h _ (ab6 u.2)).qf (z u)
  --> this : 0 ≤ QF (nd (ab ↑u)) (fun i j => -GR o (u0 (ab ↑u) (o * nd (ab ↑u) + i)) 3 (u0 (ab ↑u) (o * nd (ab ↑u) + j)) - if i = j then 1 else 0) (z ↑u)
  rw [QF_sub, QF_one, sum_range] at this
  --> this : 0 ≤ QF (nd (ab ↑u)) (fun i j => …) (z ↑u) - ∑ i, ⟪z ↑u ↑i, z ↑u ↑i⟫_ℝ
  simp only [QF, neg_mul, sum_neg_distrib, real_inner_self_eq_norm_sq, hz] at this ⊢; /-> this : 0 ≤ -∑ x ∈ range (nd (ab ↑u)), ∑ x_1 ∈ range (nd (ab ↑u)), GR o (u0 (ab ↑u) (o * nd (ab ↑u) + x)) 3 (u0 (ab ↑u) (o * nd (ab ↑u) + x_1)) * ⟪z (↑u) x, z (↑u) x_1⟫_ℝ - ∑ x, ‖z ↑u ↑x‖ ^ 2  ⊢ ∑ x ∈ range (nd (ab ↑u)), ∑ x_1 ∈ range (nd (ab ↑u)), GR o (u0 (ab ↑u) (o * nd (ab ↑u) + x)) 3 (u0 (ab ↑u) (o * nd (ab ↑u) + x_1)) * ⟪z (↑u) x, z (↑u) x_1⟫_ℝ ≤ -∑ x, ‖z ↑u ↑x‖ ^ 2 -/ linarith
lemma lehm (F : Facts) {s} (hs : s < 2) (v : H1) : QF (MM s) (hP s) (fun p => ⟪eL (ow s p), eL v⟫_ℂ) ≤ ∑ o ∈ range 3, wt o*(qq o v v).re + eta s*(⟪eL v, eL v⟫_ℂ).re := by
  let k u := nk s (ab u)
  let Fv u j := fv u (Fo (ab u) j) (Ff s (ab u) j)
  obtain ⟨z, hz⟩ : ∃ z : ℕ → ℕ → ℂ, ∀ u j, ⟪Fv u j, eL v⟫_ℂ = z u j := ⟨_, fun _ _ => rfl⟩
  let G o := cmb k z fun u l => fv u o (xf s (ab u) l)
  have o5 m j : Fo m j < 5 := by
    unfold Fo; split_ifs with h; exact Nat.div_lt_of_lt_mul (by omega); /-> h : ¬j < 3 * nd m  ⊢ 3 < 5 -/ omega
  have okx {u j} (a : u < 11) (b : j < k u) : OK u (xf s (ab u) j) := F.xf_ s hs _ (ab6 a) j b
  have okf {u j} (a : u < 11) (b : j < k u) : OK u (Ff s (ab u) j) := by
    unfold Ff; split_ifs with h; exact F.u0_ _ (ab6 a) _ h; /-> h : ¬j < 3 * nd (ab u)  ⊢ OK u (orb s (ab u) (j - 3 * nd (ab u))) -/ exact F.orb_ s (by omega) _ (ab6 a) _ (by simp only [k, nk] at b; /-> b : j < 3 * nd (ab u) + no s (ab u)  ⊢ j - 3 * nd (ab u) < no s (ab u) -/ omega)
  have A o (h : o < 3) : 2*(⟪G o, eL v⟫_ℂ).re - ∑ u ∈ range 11, QF (k u) (fun i j => GR o (xf s (ab u) i) 3 (xf s (ab u) j)) (z u) - ∑ u ∈ range 11, QF (k u) (fun i j => ∑ l ∈ range (nd (ab u)), LO s (ab u) (o*nd (ab u)+l) i*LO s (ab u) (o*nd (ab u)+l) j) (z u) ≤ (qq o v v).re := by
    have c := crude2 F h (v-cmb k z fun u l => fw u (xf s (ab u) l))
    --> c : -∑ u ∈ range 11, ∑ j ∈ range (nd (ab u)), ‖((qq o) (fw u (u0 (ab u) (o * nd (ab u) + j)))) (v - cmb k z fun u l => fw u (xf s (ab u) l))‖ ^ 2 ≤ (((qq o) (v - cmb k z fun u l => fw u (xf s (ab u) l))) (v - cmb k z fun u l => fw u (xf s (ab u) l))).re
    rw [sc (g := fun u => QF (k u) (fun i j => ∑ l ∈ range (nd (ab u)), LO s (ab u) (o*nd (ab u)+l) i*LO s (ab u) (o*nd (ab u)+l) j) (z u))] at c
    --> c : -∑ i ∈ range 11, QF (k i) (fun i_1 j => ∑ l ∈ range (nd (ab i)), LO s (ab i) (o * nd (ab i) + l) i_1 * LO s (ab i) (o * nd (ab i) + l) j) (z i) ≤ …
    · simp only [map_sub, LinearMap.sub_apply, Complex.sub_re] at c
      --> c : … ≤ (((qq o) v) v).re - (((qq o) (cmb k z fun u l => fw u (xf s (ab u) l))) v).re - ((((qq o) v) (cmb k z fun u l => fw u (xf s (ab u) l))).re - (((qq o) (cmb k z fun u l => fw u (xf s (ab u) l))) (cmb k z fun u l => fw u (xf s (ab u) l))).re)
      rw [qq_s o v (cmb ..), Complex.conj_re, cmb_q h, cmb_q h, cmb_e, cmb_in (w := fun u j => fv u 3 (xf s (ab u) j)) (fun u i j => GR o (xf s (ab u) i) 3 (xf s (ab u) j)) z fun u a i b v c j d => fv_j (fun u => xf s (ab u) j) F (show o < 5 by omega) (show 3 < 5 by omega) (okx a b) (okx c d)] at c
      --> c : … ≤ (((qq o) v) v).re - (⟪cmb k z fun u l => fv u o (xf s (ab u) l), eL v⟫_ℂ).re - ((⟪cmb k z fun u l => fv u o (xf s (ab u) l), eL v⟫_ℂ).re - ∑ u ∈ range 11, QF (k u) (fun i j => GR o (xf s (ab u) i) 3 (xf s (ab u) j)) (z u))
      simp only [G]; /-> ⊢ 2 * (⟪cmb k z fun u l => fv u o (xf s (ab u) l), eL v⟫_ℂ).re - … - … ≤ (((qq o) v) v).re -/ linarith
    --> ⊢ ∀ i < 11, ∑ j ∈ range (nd (ab i)), ‖((qq o) (fw i (u0 (ab i) (o * nd (ab i) + j)))) (v - cmb k z fun u l => fw u (xf s (ab u) l))‖ ^ 2 = QF (k i) (fun i_1 j => ∑ l ∈ range (nd (ab i)), LO s (ab i) (o * nd (ab i) + l) i_1 * LO s (ab i) (o * nd (ab i) + l) j) (z i)
    intro u hu; rw [QF_sum]; refine sc fun l hl => ?_
    --> u : ℕ;  hu : u < 11;  l : ℕ;  hl : l < nd (ab u)
    --> ⊢ ‖((qq o) (fw u (u0 (ab u) (o * nd (ab u) + l)))) …‖ ^ 2 = QF (k u) (fun i j => LO s (ab u) (o * nd (ab u) + l) i * LO s (ab u) (o * nd (ab u) + l) j) (z u)
    have i := idx3 h hl
    --> i : o * nd (ab u) + l < 3 * nd (ab u)
    have ik : o*nd (ab u)+l < k u := Nat.lt_add_right _ i
    have e : fv u o (u0 (ab u) (o*nd (ab u)+l)) = Fv u (o*nd (ab u)+l) := by
      simp only [Fv, Fo, Ff, if_pos i]; /-> ⊢ … = fv u ((o * nd (ab u) + l) / nd (ab u)) (u0 (ab u) (o * nd (ab u) + l)) -/ rw [Nat.div_eq_of_lt_le (k := o) (by omega) (by linarith)]
    have e2 : ⟪Fv u (o*nd (ab u)+l), eL (v-cmb k z fun u l => fw u (xf s (ab u) l))⟫_ℂ = lc (k u) (LO s (ab u) (o*nd (ab u)+l)) (z u) := by
      rw [map_sub, inner_sub_right, hz, cmb_e, cmb_r (w := fun u j => fv u 3 (xf s (ab u) j)) (A := fun j => GR (Fo (ab u) (o*nd (ab u)+l)) (Ff s (ab u) (o*nd (ab u)+l)) 3 (xf s (ab u) j)) hu z fun v c j d => fv_j (fun u => xf s (ab u) j) F (o5 _ _) (by omega) (okf hu ik) (okx c d)]
      --> ⊢ z u (o * nd (ab u) + l) - lc (k u) (fun j => GR (Fo (ab u) (o * nd (ab u) + l)) (Ff s (ab u) (o * nd (ab u) + l)) 3 (xf s (ab u) j)) (z u) = …
      simp +contextual only [lc, LO, k, ← mem_range (n := nk s (ab u)), show o*nd (ab u)+l ∈ range (nk s (ab u)) from mem_range.2 ik, and_self, if_true]
      --> ⊢ z u (o * nd (ab u) + l) - ∑ x ∈ range (nk s (ab u)), GR (Fo (ab u) (o * nd (ab u) + l)) (Ff s (ab u) (o * nd (ab u) + l)) 3 (xf s (ab u) x) • z u x = ∑ x ∈ range (nk s (ab u)), ((if o * nd (ab u) + l = x then 1 else 0) - GR (Fo (ab u) (o * nd (ab u) + l)) (Ff s (ab u) (o * nd (ab u) + l)) 3 (xf s (ab u) x)) • z u x
      simp only [k] at ik
      --> ik : o * nd (ab u) + l < nk s (ab u)
      simp only [sub_smul, sum_sub_distrib, ite_smul, one_smul, zero_smul, sum_ite_eq, mem_range, if_pos ik]
    rw [fv_q h, e, e2, ← real_inner_self_eq_norm_sq, lc_in]; /-> ⊢ ∑ i ∈ range (k u), ∑ j ∈ range (k u), … * ⟪z u i, z u j⟫_ℝ = QF (k u) (fun i j => LO s (ab u) (o * nd (ab u) + l) i * LO s (ab u) (o * nd (ab u) + l) j) (z u) -/ rfl
  let Rv u l := ∑ o ∈ range 3, (wt o:ℂ)•fv u o (xf s (ab u) l) - ∑ j ∈ range (k u), (YY s (ab u) j l:ℂ)•Fv u j
  have r {u o f} (ho : o < 5) (ok : OK u f) {v j} (c : v < 11) (d : j < k v) : ⟪fv u o f, Rv v j⟫_ℂ = (if u = v then ∑ O ∈ range 3, wt O*GR o f O (xf s (ab v) j) - ∑ l ∈ range (k v), YY s (ab v) l j*GR o f (Fo (ab v) l) (Ff s (ab v) l) else 0 : ℝ) := by
    simp only [Rv, inner_sub_right, inner_sum, inner_smul_right]
    --> ⊢ ∑ x ∈ range 3, ↑(wt x) * ⟪fv u o f, fv v x (xf s (ab v) j)⟫_ℂ - ∑ x ∈ range (k v), ↑(YY s (ab v) x j) * ⟪fv u o f, Fv v x⟫_ℂ = …
    rw [sc fun O (h : O < 3) => congrArg _ (fv_i F ho (show O < 5 by omega) ok (okx c d)), sc fun l (h : l < k v) => congrArg _ (fv_i F ho (o5 (ab v) l) ok (okf c h))]
    --> ⊢ ∑ i ∈ range 3, ↑(wt i) * ↑(if u = v then GR o f i (xf s (ab v) j) else 0) - ∑ i ∈ range (k v), ↑(YY s (ab v) i j) * ↑(if u = v then GR o f (Fo (ab v) i) (Ff s (ab v) i) else 0) = …
    split_ifs <;> simp
  have B : (⟪cmb k z Rv, cmb k z Rv⟫_ℂ).re = _ := cmb_in (fun u => LRR s (ab u)) z fun u a i b v c j d => by
    --> hz : ∀ (u j : ℕ), ⟪Fv u j, eL v✝⟫_ℂ = z u j
    --> A : ∀ o < 3, 2 * (⟪G o, eL v✝⟫_ℂ).re - … - … ≤ (((qq o) v✝) v✝).re;  u : ℕ;  a : u < 11;  i : ℕ
    --> b : i < k u;  v : ℕ;  c : v < 11;  j : ℕ;  d : j < k v
    --> ⊢ ⟪Rv u i, Rv v j⟫_ℂ = ↑(if u = v then LRR s (ab u) i j else 0)
    conv_lhs => arg 2; simp only [Rv]
    --> ⊢ ⟪∑ o ∈ range 3, ↑(wt o) • fv u o (xf s (ab u) i) - ∑ j ∈ range (k u), ↑(YY s (ab u) j i) • Fv u j, Rv v j⟫_ℂ = …
    simp only [inner_sub_left, sum_inner, inner_smul_left, Complex.conj_ofReal]
    --> ⊢ ∑ x ∈ range 3, ↑(wt x) * ⟪fv u x (xf s (ab u) i), Rv v j⟫_ℂ - ∑ x ∈ range (k u), ↑(YY s (ab u) x i) * ⟪Fv u x, Rv v j⟫_ℂ = …
    rw [sc fun O (h : O < 3) => congrArg _ (r (show O < 5 by omega) (okx a b) c d), sc fun l (h : l < k u) => congrArg _ (r (o5 (ab u) l) (okf a h) c d)]
    split_ifs with e; swap; /-> e : ¬u = v  ⊢ ∑ x ∈ range 3, ↑(wt x) * ↑0 - ∑ x ∈ range (k u), ↑(YY s (ab u) x i) * ↑0 = ↑0 -/ simp
    --> e : u = v
    --> ⊢ ∑ x ∈ range 3, ↑(wt x) * ↑(∑ O ∈ range 3, wt O * GR x (xf s (ab u) i) O (xf s (ab v) j) - ∑ l ∈ range (k v), YY s (ab v) l j * GR x (xf s (ab u) i) (Fo (ab v) l) (Ff s (ab v) l)) - ∑ x ∈ range (k u), ↑(YY s (ab u) x i) * ↑(∑ O ∈ range 3, wt O * GR (Fo (ab u) x) (Ff s (ab u) x) O (xf s (ab v) j) - ∑ l ∈ range (k v), YY s (ab v) l j * GR (Fo (ab u) x) (Ff s (ab u) x) (Fo (ab v) l) (Ff s (ab v) l)) = ↑(LRR s (ab u) i j)
    subst e; norm_cast; simp only [LRR]
    --> v : H1;  hz : ∀ (u j : ℕ), ⟪Fv u j, eL v⟫_ℂ = z u j
    --> A : ∀ o < 3, 2 * (⟪G o, eL v⟫_ℂ).re - … - … ≤ (((qq o) v) v).re;  c : u < 11;  d : j < k u  ⊢ (long)
    simp only [k] at b d
    --> b : i < nk s (ab u);  d : j < nk s (ab u)  ⊢ (long)
    simp +contextual only [LGF, LFR, LFF, ← mem_range (n := nk s (ab u)), mem_range.2 b, mem_range.2 d, and_self, if_true]
    congr 1
    --> ⊢ ∑ i_1 ∈ range 3, wt i_1 * (∑ O ∈ range 3, wt O * GR i_1 (xf s (ab u) i) O (xf s (ab u) j) - ∑ l ∈ range (k u), YY s (ab u) l j * GR i_1 (xf s (ab u) i) (Fo (ab u) l) (Ff s (ab u) l)) = ∑ O ∈ range 3, wt O * ∑ o ∈ range 3, wt o * GR o (xf s (ab u) i) O (xf s (ab u) j) - ∑ x ∈ range (nk s (ab u)), YY s (ab u) x j * ∑ o ∈ range 3, wt o * GR o (xf s (ab u) i) (Fo (ab u) x) (Ff s (ab u) x)
    simp only [ sum_range_succ _ 2, sum_range_succ _ 1, sum_range_one, mul_add, mul_sub, sum_add_distrib, mul_left_comm (YY ..) (wt _), ← mul_sum, k]; ring
  --> B : (⟪cmb k z Rv, cmb k z Rv⟫_ℂ).re = ∑ u ∈ range 11, QF (k u) (LRR s (ab u)) (z u)
  have C : (⟪cmb k z Rv, eL v⟫_ℂ).re = ∑ o ∈ range 3, wt o*(⟪G o, eL v⟫_ℂ).re - ∑ u ∈ range 11, QF (k u) (YY s (ab u)) (z u) := by
    have e u l : ⟪Rv u l, eL v⟫_ℂ = ∑ o ∈ range 3, wt o•⟪fv u o (xf s (ab u) l), eL v⟫_ℂ - ∑ j ∈ range (k u), YY s (ab u) j l•z u j := by
      simp only [Rv, inner_sub_left, sum_inner, inner_smul_left, Complex.conj_ofReal, hz, Complex.real_smul]
    simp only [G, cmb_l, e, inner_sub_right, inner_sum, real_inner_smul_right, sum_sub_distrib]; congr 1
    --> ⊢ ∑ x ∈ range 11, ∑ x_1 ∈ range (k x), ∑ x_2 ∈ range 3, wt x_2 * ⟪z x x_1, ⟪fv x x_2 (xf s (ab x) x_1), eL v⟫_ℂ⟫_ℝ = ∑ x ∈ range 3, wt x * ∑ u ∈ range 11, ∑ l ∈ range (k u), ⟪z u l, ⟪fv u x (xf s (ab u) l), eL v⟫_ℂ⟫_ℝ
    · simp only [mul_sum]; /-> ⊢ … = ∑ x ∈ range 3, ∑ x_1 ∈ range 11, ∑ i ∈ range (k x_1), wt x * ⟪z x_1 i, ⟪fv x_1 x (xf s (ab x_1) i), eL v⟫_ℂ⟫_ℝ -/ exact (sc fun _ _ => sum_comm).trans sum_comm
    --> ⊢ ∑ x ∈ range 11, ∑ x_1 ∈ range (k x), ∑ x_2 ∈ range (k x), YY s (ab x) x_2 x_1 * ⟪z x x_1, z x x_2⟫_ℝ = …
    · exact sc fun _ _ => sum_comm.trans (sc fun _ _ => sc fun _ _ => by rw [real_inner_comm])
  have ep := (F.pars_ s hs).1
  --> ep : 0 < eta s
  have D (a b : L2) : 0 ≤ 1/eta s*(⟪a,a⟫_ℂ).re+2*(⟪a,b⟫_ℂ).re+eta s*(⟪b,b⟫_ℂ).re := by
    have n (a : L2) : (⟪a,a⟫_ℂ).re = ‖a‖^2 := inner_self_eq_norm_sq (𝕜 := ℂ) a
    have := (abs_le.1 ((Complex.abs_re_le_norm _).trans (norm_inner_le_norm (𝕜 := ℂ) a b))).1
    --> this : -(‖a‖ * ‖b‖) ≤ (⟪a, b⟫_ℂ).re
    rw [n, n]; field_simp; /-> ⊢ 0 * eta s ≤ ‖a‖ ^ 2 + eta s * 2 * (⟪a, b⟫_ℂ).re + eta s ^ 2 * ‖b‖ ^ 2 -/ nlinarith [sq_nonneg (‖a‖-eta s*‖b‖)]
  have D := D (cmb k z Rv) (eL v)
  --> D : 0 ≤ 1 / eta s * (⟪cmb k z Rv, cmb k z Rv⟫_ℂ).re + 2 * (⟪cmb k z Rv, eL v⟫_ℂ).re + eta s * (⟪eL v, eL v⟫_ℂ).re
  rw [B, C] at D
  --> D : 0 ≤ 1 / eta s * ∑ u ∈ range 11, QF (k u) (LRR s (ab u)) (z u) + 2 * (∑ o ∈ range 3, wt o * (⟪G o, eL v⟫_ℂ).re - ∑ u ∈ range 11, QF (k u) (YY s (ab u)) (z u)) + eta s * (⟪eL v, eL v⟫_ℂ).re
  have E : QF (MM s) (hP s) (fun p => ⟪eL (ow s p), eL v⟫_ℂ) = ∑ u ∈ range 11, QF (k u) (fun i j => if 3*nd (ab u) ≤ i ∧ 3*nd (ab u) ≤ j then DD s (ab u) (i-3*nd (ab u)) (j-3*nd (ab u)) else 0) (z u) := by
    have bl := blocks (range (MM s)) 11 (fun u => no s (ab u)) (fun u i => oo s u+i) (om s) (oi s) (fun p m => F.en1_ s (by omega) p (mem_range.1 m)) (by simpa using F.en2_ s hs)
    --> bl : ∀ (f : ℕ → ℝ), ∑ p ∈ range (MM s), f p = ∑ b ∈ range 11, ∑ i ∈ range (no s (ab b)), f (oo s b + i)
    simp only [QF, bl]; refine sc fun u hu => ?_
    --> u : ℕ;  hu : u < 11
    --> ⊢ ∑ i ∈ range (no s (ab u)), ∑ b ∈ range 11, ∑ i_1 ∈ range (no s (ab b)), hP s (oo s u + i) (oo s b + i_1) * ⟪⟪eL (ow s (oo s u + i)), eL v⟫_ℂ, ⟪eL (ow s (oo s b + i_1)), eL v⟫_ℂ⟫_ℝ = ∑ x ∈ range (k u), ∑ x_1 ∈ range (k u), (if 3 * nd (ab u) ≤ x ∧ 3 * nd (ab u) ≤ x_1 then DD s (ab u) (x - 3 * nd (ab u)) (x_1 - 3 * nd (ab u)) else 0) * ⟪z u x, z u x_1⟫_ℝ
    simp only [k, nk]
    --> ⊢ … = ∑ x ∈ range (3 * nd (ab u) + no s (ab u)), ∑ x_1 ∈ range (3 * nd (ab u) + no s (ab u)), …
    rw [sum_range_add _ (3*nd (ab u)), sum_eq_zero (s := range (3*nd (ab u))) (fun i h => by simp [(mem_range.1 h).not_ge]), zero_add]
    --> ⊢ … = ∑ x ∈ range (no s (ab u)), ∑ x_1 ∈ range (3 * nd (ab u) + no s (ab u)), (if 3 * nd (ab u) ≤ 3 * nd (ab u) + x ∧ 3 * nd (ab u) ≤ x_1 then DD s (ab u) (3 * nd (ab u) + x - 3 * nd (ab u)) (x_1 - 3 * nd (ab u)) else 0) * ⟪z u (3 * nd (ab u) + x), z u x_1⟫_ℝ
    refine sc fun i hi => ?_
    --> i : ℕ;  hi : i < no s (ab u)
    --> ⊢ … = ∑ x ∈ range (3 * nd (ab u) + no s (ab u)), (if 3 * nd (ab u) ≤ 3 * nd (ab u) + i ∧ 3 * nd (ab u) ≤ x then DD s (ab u) (3 * nd (ab u) + i - 3 * nd (ab u)) (x - 3 * nd (ab u)) else 0) * ⟪z u (3 * nd (ab u) + i), z u x⟫_ℝ
    rw [sum_range_add _ (3*nd (ab u)), sum_eq_zero (s := range (3*nd (ab u))) (fun i h => by simp [(mem_range.1 h).not_ge]), zero_add,
      sum_eq_single_of_mem u (mem_range.2 hu) fun b m n => sum_eq_zero fun j hj => by simp [hP, F.en2_ s hs u hu i hi, F.en2_ s hs b (mem_range.1 m) j (mem_range.1 hj), n.symm]]
    --> ⊢ ∑ x ∈ range (no s (ab u)), hP s (oo s u + i) (oo s u + x) * ⟪⟪eL (ow s (oo s u + i)), eL v⟫_ℂ, ⟪eL (ow s (oo s u + x)), eL v⟫_ℂ⟫_ℝ = ∑ x ∈ range (no s (ab u)), (if 3 * nd (ab u) ≤ 3 * nd (ab u) + i ∧ 3 * nd (ab u) ≤ 3 * nd (ab u) + x then DD s (ab u) (3 * nd (ab u) + i - 3 * nd (ab u)) (3 * nd (ab u) + x - 3 * nd (ab u)) else 0) * ⟪z u (3 * nd (ab u) + i), z u (3 * nd (ab u) + x)⟫_ℝ
    exact sc fun j hj => by simp [hP, F.en2_ s hs u hu i hi, F.en2_ s hs u hu j hj, ← hz, Fv, Fo, Ff, ow, ofn, fv_3]
  have P := sum_nonneg fun u (m : u ∈ range 11) => (F.leh_ s hs _ (ab6 (mem_range.1 m))).qf (z u)
  --> P : 0 ≤ ∑ i ∈ range 11, QF (nk s (ab i)) (fun i_1 j => LM s (ab i) i_1 j) (z i)
  simp only [LM, QF_sub, QF_mul, QF_sum _ 3] at P
  rw [E]
  --> ⊢ ∑ u ∈ range 11, QF (k u) (fun i j => if 3 * nd (ab u) ≤ i ∧ 3 * nd (ab u) ≤ j then DD s (ab u) (i - 3 * nd (ab u)) (j - 3 * nd (ab u)) else 0) (z u) ≤ …
  have w0 : wt 0 = 6/13 := rfl
  have w1 : wt 1 = 6/13 := rfl
  have w2 : wt 2 = 1/13 := rfl
  simp only [sum_range_succ _ 2, sum_range_succ _ 1, sum_range_one, sum_sub_distrib, sum_add_distrib, ← mul_sum, k, w0, w1, w2] at P D A ⊢
  --> D : 0 ≤ 1 / eta s * ∑ x ∈ range 11, QF (nk s (ab x)) (LRR s (ab x)) (z x) + 2 * (6 / 13 * (⟪G 0, eL v⟫_ℂ).re + 6 / 13 * (⟪G 1, eL v⟫_ℂ).re + 1 / 13 * (⟪G 2, eL v⟫_ℂ).re - ∑ x ∈ range 11, QF (nk s (ab x)) (YY s (ab x)) (z x)) + eta s * (⟪eL v, eL v⟫_ℂ).re
  --> A : ∀ o < 3, 2 * (⟪G o, eL v⟫_ℂ).re - ∑ x ∈ range 11, QF (nk s (ab x)) (fun i j => GR o (xf s (ab x) i) 3 (xf s (ab x) j)) (z x) - ∑ x ∈ range 11, QF (nk s (ab x)) (fun i j => ∑ l ∈ range (nd (ab x)), LO s (ab x) (o * nd (ab x) + l) i * LO s (ab x) (o * nd (ab x) + l) j) (z x) ≤ (((qq o) v) v).re
  --> ⊢ ∑ x ∈ range 11, QF (nk s (ab x)) (fun i j => if 3 * nd (ab x) ≤ i ∧ 3 * nd (ab x) ≤ j then DD s (ab x) (i - 3 * nd (ab x)) (j - 3 * nd (ab x)) else 0) (z x) ≤ 6 / 13 * (((qq 0) v) v).re + 6 / 13 * (((qq 1) v) v).re + 1 / 13 * (((qq 2) v) v).re + eta s * (⟪eL v, eL v⟫_ℂ).re
  linarith [A 0 (by omega), A 1 (by omega), A 2 (by omega)]
end
noncomputable section
open MeasureTheory Finset Function
open scoped ComplexConjugate RealInnerProductSpace
abbrev XX := Fin 8 → Space
lemma mpu (i : Fin 8) : MeasurePreserving (fun p : XX × Space => (update p.1 i p.2, p.1 i)) (volume.prod volume) (volume.prod volume) := …  -- left out, as it's proved elsewhere
structure Fn where
  f : Space → ℂ
  c : Continuous f
  m : C2 f
lemma exu : ∃ u : Space → ℝ, Continuous u ∧ M2 u ∧ ∫ x, u x^2 = 1 := by
  let b : ContDiffBump (0:Space) := default
  have e x : √(b.normed volume x)^2 = b.normed volume x := Real.sq_sqrt (b.nonneg_normed x)
  have c := (b.continuous_normed (μ := volume)).sqrt
  --> c : Continuous fun x => √(b.normed volume x)
  exact ⟨_, c, (memLp_two_iff_integrable_sq c.aestronglyMeasurable).2 (by simp only [e]; exact b.integrable_normed), by simp only [e]; /-> ⊢ ∫ (x : Space), b.normed volume x = 1 -/ exact b.integral_normed⟩
def uu := exu.choose
lemma uu_i : RI (fun x => uu x^2) 1 := ⟨exu.choose_spec.2.1.integrable_sq, exu.choose_spec.2.2⟩
def UU : Fn := ⟨fun x => uu x, Complex.continuous_ofReal.comp exu.choose_spec.1, exu.choose_spec.2.1.ofReal⟩
lemma RI.avg {F : XX → ℝ} {c} (h : RI F c) (i) : RI (fun x : XX => (∫ y, F (update x i y))*uu (x i)^2) c := by
  have := (((HI.real h.i h.e).prod (HI.real uu_i.i uu_i.e)).comp (mpu i)).re
  --> this : RI (fun x => (↑(F (update x.1 i x.2, x.1 i).1) * ↑(uu (update x.1 i x.2, x.1 i).2 ^ 2)).re) (↑c * ↑1).re
  simp only [← Complex.ofReal_mul, Complex.ofReal_re, mul_one] at this
  --> this : RI (fun x => F (update x.1 i x.2) * uu (x.1 i) ^ 2) c
  simp only [← integral_mul_const]
  --> ⊢ RI (fun x => ∫ (a : Space), F (update x i a) * uu (x i) ^ 2) c
  exact ⟨this.i.integral_prod_left, (integral_prod _ this.i).symm.trans this.e⟩
lemma RI.lift {F : XX → ℝ} {c} (h : RI F c) (i) (k : ∀ x, 0 ≤ ∫ y, F (update x i y)) : 0 ≤ c :=
  (integral_nonneg fun x => mul_nonneg (k x) (sq_nonneg _)).trans_eq (h.avg i).e
def up2 (i j : Fin 8) (x : XX) (p : Space × Space) : XX := update (update x i p.1) j p.2
lemma RI.lift2 {F : XX → ℝ} {c} (h : RI F c) {i j} (n : i ≠ j) (k : ∀ x, ∃ d, RI (fun p => F (up2 i j x p)) d ∧ 0 ≤ d) : 0 ≤ c := by
  refine (h.avg j).lift i fun x => ?_
  --> x : Fin 8 → Space
  --> ⊢ 0 ≤ ∫ (y : Space), (∫ (y_1 : Space), F (update (update x i y) j y_1)) * uu (update x i y j) ^ 2
  obtain ⟨d, a, b⟩ := k x
  --> d : ℝ;  a : RI (fun p => F (up2 i j x p)) d;  b : 0 ≤ d
  simp only [update_of_ne n.symm, integral_mul_const]
  --> ⊢ 0 ≤ (∫ (a : Space) (y : Space), F (update (update x i a) j y)) * uu (x j) ^ 2
  exact mul_nonneg (b.trans_eq (a.e.symm.trans (integral_prod _ a.i))) (sq_nonneg _)
lemma lift_le {F G : XX → ℝ} {c} (h : RI G c) (i) (m : Measurable F) (p : ∀ x, 0 ≤ F x) (k : ∀ x, Integrable (fun y => F (update x i y)) ∧ ∫ y, F (update x i y) ≤ ∫ y, G (update x i y)) : ∃ d, RI F d ∧ d ≤ c := by
  have u : Continuous uu := exu.choose_spec.1
  have m1 : Measurable fun p : XX × Space => F p.1*uu p.2^2 := by fun_prop
  have m2 := (m1.comp (mpu i).measurable).aestronglyMeasurable (μ := volume.prod volume)
  --> m2 : AEStronglyMeasurable ((fun p => F p.1 * uu p.2 ^ 2) ∘ fun p => (update p.1 i p.2, p.1 i)) (volume.prod volume)
  have I := ((mpu i).integrable_comp m1.aestronglyMeasurable).1 ((integrable_prod_iff m2).2 ⟨.of_forall fun x => (k x).1.mul_const (uu (x i)^2), (h.avg i).i.mono' m2.norm.integral_prod_right' (.of_forall fun x => by
    --> x : XX
    --> ⊢ ‖∫ (y : Space), ‖((fun p => F p.1 * uu p.2 ^ 2) ∘ fun p => (update p.1 i p.2, p.1 i)) (x, y)‖‖ ≤ (∫ (y : Space), G (update x i y)) * uu (x i) ^ 2
    rw [Real.norm_of_nonneg (integral_nonneg fun _ => norm_nonneg _)]
    --> ⊢ ∫ (x_1 : Space), ‖… (x, x_1)‖ ≤ …
    simp only [comp, norm_mul, Real.norm_of_nonneg (p _), Real.norm_of_nonneg (sq_nonneg _), integral_mul_const]
    --> ⊢ (∫ (a : Space), F (update x i a)) * uu (x i) ^ 2 ≤ (∫ (y : Space), G (update x i y)) * uu (x i) ^ 2
    exact mul_le_mul_of_nonneg_right (k x).2 (sq_nonneg _))⟩)
  --> I : Integrable (fun p => F p.1 * uu p.2 ^ 2) (volume.prod volume)
  have J : Integrable F := by simpa only [integral_const_mul, uu_i.e, mul_one] using I.integral_prod_left
  exact ⟨_, ri J, ((ri J).avg i).le (h.avg i) (.of_forall fun x => mul_le_mul_of_nonneg_right (k x).2 (sq_nonneg _))⟩
def Bd (f : XX → ℂ) := ∃ (w : Space → ℝ) (C : ℝ), Continuous w ∧ M2 w ∧ (∀ x, 0 ≤ w x) ∧ 0 ≤ C ∧ ∀ x, ‖f x‖ ≤ C*∏ k, w (x k)
def VS : Submodule ℝ (XX → ℂ) where
  carrier := {f | Continuous f ∧ Bd f}
  zero_mem' := ⟨continuous_const, 0, 0, continuous_const, .zero, by simp⟩
  add_mem' := by
    --> ⊢ ∀ {a b : XX → ℂ}, a ∈ {f | Continuous f ∧ Bd f} → b ∈ {f | Continuous f ∧ Bd f} → a + b ∈ {f | Continuous f ∧ Bd f}
    rintro f g ⟨c, w, C, a, m, p, q, h⟩ ⟨c', w', C', a', m', p', q', h'⟩
    --> f g : XX → ℂ;  c : Continuous f;  w : Space → ℝ;  C : ℝ;  a : Continuous w;  m : M2 w
    --> p : ∀ (x : Space), 0 ≤ w x;  q : 0 ≤ C;  h : ∀ (x : XX), ‖f x‖ ≤ C * ∏ k, w (x k);  c' : Continuous g
    --> w' : Space → ℝ;  C' : ℝ;  a' : Continuous w';  m' : M2 w';  p' : ∀ (x : Space), 0 ≤ w' x;  q' : 0 ≤ C'
    --> h' : ∀ (x : XX), ‖g x‖ ≤ C' * ∏ k, w' (x k)  ⊢ f + g ∈ {f | Continuous f ∧ Bd f}
    refine ⟨c.add c', w+w', C+C', a.add a', m.add m', fun x => add_nonneg (p x) (p' x), by positivity, fun x => ?_⟩
    --> x : XX  ⊢ ‖(f + g) x‖ ≤ (C + C') * ∏ k, (w + w') (x k)
    rw [add_mul]; /-> ⊢ ‖(f + g) x‖ ≤ C * ∏ k, (w + w') (x k) + C' * ∏ k, (w + w') (x k) -/ refine norm_add_le_of_le ((h x).trans ?_) ((h' x).trans ?_) <;> gcongr <;> simp [p, p']
  smul_mem' := by
    --> ⊢ ∀ (c : ℝ) {x : XX → ℂ}, x ∈ {f | Continuous f ∧ Bd f} → c • x ∈ {f | Continuous f ∧ Bd f}
    rintro r f ⟨c, w, C, a, m, p, q, h⟩
    --> r : ℝ;  f : XX → ℂ;  c : Continuous f;  w : Space → ℝ;  C : ℝ;  a : Continuous w;  m : M2 w
    --> p : ∀ (x : Space), 0 ≤ w x;  q : 0 ≤ C;  h : ∀ (x : XX), ‖f x‖ ≤ C * ∏ k, w (x k)
    --> ⊢ r • f ∈ {f | Continuous f ∧ Bd f}
    refine ⟨c.const_smul r, w, ‖r‖*C, a, m, p, by positivity, fun x => ?_⟩
    --> x : XX  ⊢ ‖(r • f) x‖ ≤ ‖r‖ * C * ∏ k, w (x k)
    rw [Pi.smul_apply, norm_smul, mul_assoc]; gcongr; /-> ⊢ ‖f x‖ ≤ C * ∏ k, w (x k) -/ exact h x
def VV : Type := VS
instance : AddCommGroup VV := inferInstanceAs (AddCommGroup VS)
instance : Module ℝ VV := inferInstanceAs (Module ℝ VS)
def VV.f (v : VV) : XX → ℂ := Subtype.val v
def VV.mk (f : XX → ℂ) (c : Continuous f) (b : Bd f) : VV := (⟨f, c, b⟩ : VS)
lemma VV.c (v : VV) : Continuous v.f := (Subtype.property v).1
lemma VV.b (v : VV) : Bd v.f := (Subtype.property v).2
lemma VV.ext {v w : VV} (h : ∀ x, v.f x = w.f x) : v = w := Subtype.ext (funext h)
lemma VV.m (v : VV) : MemLp v.f 2 volume := by
  obtain ⟨w, C, a, m, p, q, h⟩ := v.b
  --> w : Space → ℝ;  C : ℝ;  a : Continuous w;  m : M2 w;  p : ∀ (x : Space), 0 ≤ w x;  q : 0 ≤ C
  --> h : ∀ (x : XX), ‖v.f x‖ ≤ C * ∏ k, w (x k)
  refine (MemLp.const_mul ((memLp_two_iff_integrable_sq (Continuous.aestronglyMeasurable (by fun_prop))).2 ?_) C).mono' v.c.aestronglyMeasurable (.of_forall h)
  --> ⊢ Integrable (fun x => (∏ k, w (x k)) ^ 2) volume
  simp only [← prod_pow]; /-> ⊢ Integrable (fun x => ∏ x_1, w (x x_1) ^ 2) volume -/ exact Integrable.fintype_prod fun _ => m.integrable_sq
def VL : VV →ₗ[ℝ] Lp ℂ 2 (volume : Measure XX) := ⟨⟨fun v => v.m.toLp _, fun _ _ => rfl⟩, fun _ _ => rfl⟩
instance : SeminormedAddCommGroup VV := .induced _ _ VL
instance : InnerProductSpace ℝ VV := .induced VL
lemma VV.i (v w : VV) : RI (fun x => ⟪v.f x, w.f x⟫) ⟪v, w⟫ := by
  have e : (fun x => ⟪v.m.toLp _ x, w.m.toLp _ x⟫) =ᵐ[volume] fun x => ⟪v.f x, w.f x⟫ := by filter_upwards [v.m.coeFn_toLp, w.m.coeFn_toLp] with x a b; /-> x : XX;  a : ↑↑(MemLp.toLp v.f ⋯) x = v.f x;  b : ↑↑(MemLp.toLp w.f ⋯) x = w.f x  ⊢ ⟪↑↑(MemLp.toLp v.f ⋯) x, ↑↑(MemLp.toLp w.f ⋯) x⟫ = ⟪v.f x, w.f x⟫ -/ rw [a, b]
  --> e : (fun x => ⟪↑↑(MemLp.toLp v.f ⋯) x, ↑↑(MemLp.toLp w.f ⋯) x⟫) =ᵐ[volume] fun x => ⟪v.f x, w.f x⟫
  exact ⟨(L2.integrable_inner _ _).congr e, (integral_congr_ae e).symm⟩
lemma pupd (w : Space → ℝ) (x : XX) {i} {s : Finset (Fin 8)} (h : i ∈ s) (y) : ∏ k ∈ s, w (update x i y k) = w y*∏ k ∈ s.erase i, w (x k) := by
  rw [← mul_prod_erase _ _ h, update_self]; congr 1; /-> ⊢ ∏ x_1 ∈ s.erase i, w (update x i y x_1) = ∏ k ∈ s.erase i, w (x k) -/ exact prod_congr rfl fun k m => by rw [update_of_ne (ne_of_mem_erase m)]
def cn (i : Fin 8) (f : Fn) (v : VV) (x : XX) := ∫ y, conj (f.f y)*v.f (update x i y)
lemma cn_b (i : Fin 8) (f : Fn) (v : VV) : ∃ (w : Space → ℝ) (C : ℝ), Continuous w ∧ M2 w ∧ (∀ x, 0 ≤ w x) ∧ 0 ≤ C ∧ ∀ x y, ‖conj (f.f y)*v.f (update x i y)‖ ≤ ‖f.f y‖*w y*(C*∏ k ∈ univ.erase i, w (x k)) := by
  obtain ⟨w, C, a, m, p, q, h⟩ := v.b
  --> w : Space → ℝ;  C : ℝ;  a : Continuous w;  m : M2 w;  p : ∀ (x : Space), 0 ≤ w x;  q : 0 ≤ C
  --> h : ∀ (x : XX), ‖v.f x‖ ≤ C * ∏ k, w (x k)
  refine ⟨w, C, a, m, p, q, fun x y => (norm_mul_le_of_le (Complex.norm_conj _).le (h _)).trans_eq ?_⟩
  --> x : Fin 8 → Space;  y : Space
  --> ⊢ ‖f.f y‖ * (C * ∏ k, w (update x i y k)) = ‖f.f y‖ * w y * (C * ∏ k ∈ univ.erase i, w (x k))
  rw [pupd _ _ (mem_univ i)]; /-> ⊢ ‖f.f y‖ * (C * (w y * ∏ k ∈ univ.erase i, w (x k))) = ‖f.f y‖ * w y * (C * ∏ k ∈ univ.erase i, w (x k)) -/ ring
lemma cn_i (i) (f : Fn) (v : VV) (x) : Integrable fun y => conj (f.f y)*v.f (update x i y) := by
  obtain ⟨w, C, a, m, p, q, h⟩ := cn_b i f v
  --> w : Space → ℝ;  C : ℝ;  a : Continuous w;  m : M2 w;  p : ∀ (x : Space), 0 ≤ w x;  q : 0 ≤ C
  --> h : ∀ (x : Fin 8 → Space) (y : Space), ‖(starRingEnd ℂ) (f.f y) * v.f (update x i y)‖ ≤ ‖f.f y‖ * w y * (C * ∏ k ∈ univ.erase i, w (x k))
  have := f.c; have := v.c
  --> this✝ : Continuous f.f;  this : Continuous v.f
  exact ((imul f.m.norm m).mul_const _).mono' (Continuous.aestronglyMeasurable (by fun_prop)) (.of_forall (h x))
lemma cn_c (i f v) : Continuous (cn i f v) := by
  obtain ⟨w, C, a, m, p, q, h⟩ := cn_b i f v
  --> w : Space → ℝ;  C : ℝ;  a : Continuous w;  m : M2 w;  p : ∀ (x : Space), 0 ≤ w x;  q : 0 ≤ C
  --> h : ∀ (x : Fin 8 → Space) (y : Space), ‖(starRingEnd ℂ) (f.f y) * v.f (update x i y)‖ ≤ ‖f.f y‖ * w y * (C * ∏ k ∈ univ.erase i, w (x k))
  have := v.c
  --> this : Continuous v.f
  have c : Continuous fun x : XX => C*∏ k ∈ univ.erase i, w (x k) := by fun_prop
  refine continuous_iff_continuousAt.2 fun x => continuousAt_of_dominated (.of_forall fun x => (cn_i i f v x).1) ?_ ((imul f.m.norm m).mul_const (C*∏ k ∈ univ.erase i, w (x k)+1)) (.of_forall fun y => Continuous.continuousAt (by fun_prop))
  --> x : XX
  --> ⊢ ∀ᶠ (x_1 : XX) in nhds x, ∀ᵐ (a : Space), ‖(starRingEnd ℂ) (f.f a) * v.f (update x_1 i a)‖ ≤ ‖f.f a‖ * w a * (C * ∏ k ∈ univ.erase i, w (x k) + 1)
  filter_upwards [(c.tendsto x).eventually_le_const (lt_add_one _)] with z hz
  --> z : XX;  hz : C * ∏ k ∈ univ.erase i, w (z k) ≤ C * ∏ k ∈ univ.erase i, w (x k) + 1
  --> ⊢ ∀ᵐ (a : Space), ‖(starRingEnd ℂ) (f.f a) * v.f (update z i a)‖ ≤ …
  exact .of_forall fun y => (h z y).trans (mul_le_mul_of_nonneg_left hz (mul_nonneg (norm_nonneg _) (p y)))
lemma E_b (i) (g f : Fn) (v) : Bd fun x => g.f (x i)*cn i f v x := by
  obtain ⟨w, C, a, m, p, q, h⟩ := cn_b i f v
  --> w : Space → ℝ;  C : ℝ;  a : Continuous w;  m : M2 w;  p : ∀ (x : Space), 0 ≤ w x;  q : 0 ≤ C
  --> h : ∀ (x : Fin 8 → Space) (y : Space), ‖(starRingEnd ℂ) (f.f y) * v.f (update x i y)‖ ≤ ‖f.f y‖ * w y * (C * ∏ k ∈ univ.erase i, w (x k))
  have z : 0 ≤ (∫ y, ‖f.f y‖*w y)*C := mul_nonneg (integral_nonneg fun y => mul_nonneg (norm_nonneg _) (p y)) q
  refine ⟨fun y => ‖g.f y‖+w y, _, g.c.norm.add a, g.m.norm.add m, fun y => add_nonneg (norm_nonneg _) (p y), z, fun x => ?_⟩
  --> x : XX
  --> ⊢ ‖(fun x => g.f (x i) * cn i f v x) x‖ ≤ (∫ (y : Space), ‖f.f y‖ * w y) * C * ∏ k, (fun y => ‖g.f y‖ + w y) (x k)
  refine (norm_mul_le_of_le (le_add_of_nonneg_right (p (x i))) (norm_integral_le_of_norm_le ((imul f.m.norm m).mul_const _) (.of_forall (h x)))).trans ?_
  --> ⊢ (‖g.f (x i)‖ + w (x i)) * ∫ (x_1 : Space), ‖f.f x_1‖ * w x_1 * (C * ∏ k ∈ univ.erase i, w (x k)) ≤ …
  rw [integral_mul_const, ← mul_prod_erase _ _ (mem_univ i), ← mul_assoc _ C, mul_left_comm]
  --> ⊢ (∫ (a : Space), ‖f.f a‖ * w a) * C * ((‖g.f (x i)‖ + w (x i)) * ∏ k ∈ univ.erase i, w (x k)) ≤ (∫ (y : Space), ‖f.f y‖ * w y) * C * ((fun y => ‖g.f y‖ + w y) (x i) * ∏ x_1 ∈ univ.erase i, (fun y => ‖g.f y‖ + w y) (x x_1))
  exact mul_le_mul_of_nonneg_left (mul_le_mul_of_nonneg_left (prod_le_prod (fun _ _ => p _) (by simp)) (add_nonneg (norm_nonneg _) (p _))) z
def EE (i : Fin 8) (g f : Fn) : VV →ₗ[ℝ] VV where
  toFun v := .mk (fun x => g.f (x i)*cn i f v x) ((g.c.comp (continuous_apply i)).mul (cn_c i f v)) (E_b i g f v)
  map_add' v w := VV.ext fun x => by
    --> ⊢ (VV.mk (fun x => g.f (x i) * cn i f (v + w) x) ⋯ ⋯).f x = (VV.mk (fun x => g.f (x i) * cn i f v x) ⋯ ⋯ + VV.mk (fun x => g.f (x i) * cn i f w x) ⋯ ⋯).f x
    change g.f (x i)*(∫ y, conj (f.f y)*(v.f (update x i y)+w.f (update x i y))) = g.f (x i)*cn i f v x+g.f (x i)*cn i f w x
    simp only [mul_add, integral_add (cn_i ..) (cn_i ..), cn]
  map_smul' c v := VV.ext fun x => by
    --> ⊢ (VV.mk (fun x => g.f (x i) * cn i f (c • v) x) ⋯ ⋯).f x = ((RingHom.id ℝ) c • VV.mk (fun x => g.f (x i) * cn i f v x) ⋯ ⋯).f x
    change g.f (x i)*(∫ y, conj (f.f y)*(c•v.f (update x i y))) = c•(g.f (x i)*cn i f v x)
    simp only [mul_smul_comm, integral_smul, cn]
lemma EE_f (i g f v x) : (EE i g f v).f x = g.f (x i)*cn i f v x := rfl
lemma cn_u (i f v x y) : cn i f v (update x i y) = cn i f v x := by simp [cn]
lemma EE_adj (i g f v w) : ⟪EE i g f v, w⟫ = ⟪v, EE i f g w⟫ := by
  have k g f v w : ⟪EE i g f v, w⟫ = ∫ x, ⟪cn i f v x, cn i g w x⟫*uu (x i)^2 := by
    rw [← ((VV.i _ _).avg i).e]; congr 1; ext x; congr 1
    --> x : XX
    --> ⊢ ∫ (y : Space), ⟪((EE i g f) v).f (update x i y), w.f (update x i y)⟫ = ⟪cn i f v x, cn i g w x⟫
    refine Eq.trans ?_ (integral_inner (cn_i i g w x) _)
    --> ⊢ … = ∫ (x_1 : Space), ⟪cn i f v x, (starRingEnd ℂ) (g.f x_1) * w.f (update x i x_1)⟫
    congr 1; ext y; simp [EE_f, cn_u]; /-> y : Space  ⊢ (w.f (update x i y)).re * ((g.f y).re * (cn i f v x).re - (g.f y).im * (cn i f v x).im) - (w.f (update x i y)).im * (-((g.f y).re * (cn i f v x).im) + -((g.f y).im * (cn i f v x).re)) = ((g.f y).re * (w.f (update x i y)).re + (g.f y).im * (w.f (update x i y)).im) * (cn i f v x).re + ((g.f y).re * (w.f (update x i y)).im + -((g.f y).im * (w.f (update x i y)).re)) * (cn i f v x).im -/ ring
  rw [real_inner_comm _ v, k, k]; /-> ⊢ ∫ (x : XX), ⟪cn i f v x, cn i g w x⟫ * uu (x i) ^ 2 = ∫ (x : XX), ⟪cn i g w x, cn i f v x⟫ * uu (x i) ^ 2 -/ simp only [real_inner_comm]
lemma EE_mul (i g f') {f g' : Fn} {S : ℝ} (h : ∫ y, conj (f.f y)*g'.f y = S) (v) : EE i g f (EE i g' f' v) = S•EE i g f' v := VV.ext fun x => by
  --> ⊢ ((EE i g f) ((EE i g' f') v)).f x = (S • (EE i g f') v).f x
  change _ = S•(g.f (x i)*cn i f' v x)
  --> ⊢ ((EE i g f) ((EE i g' f') v)).f x = S • (g.f (x i) * cn i f' v x)
  rw [EE_f, cn]; simp only [EE_f, cn_u, update_self, ← mul_assoc, integral_mul_const, h, Complex.real_smul]; /-> ⊢ g.f (x i) * ↑S * cn i f' v x = ↑S * g.f (x i) * cn i f' v x -/ ring
lemma UU_n : ∫ y, conj (UU.f y)*UU.f y = (1:ℝ) := ((HI.real uu_i.i uu_i.e).co (fun x => by simp [UU, sq]) rfl).e
def cn2 (i j) (f f' : Fn) (v : VV) (x) := ∫ p : Space × Space, conj (f.f p.1*f'.f p.2)*v.f (up2 i j x p)
lemma EE_2 {i j} (n : i ≠ j) (g f g' f' v x) : (EE i g f (EE j g' f' v)).f x = g.f (x i)*g'.f (x j)*cn2 i j f f' v x := by
  obtain ⟨w, C, a, m, p, q, h⟩ := v.b
  --> w : Space → ℝ;  C : ℝ;  a : Continuous w;  m : M2 w;  p : ∀ (x : Space), 0 ≤ w x;  q : 0 ≤ C
  --> h : ∀ (x : XX), ‖v.f x‖ ≤ C * ∏ k, w (x k)
  have := f.c; have := f'.c; have := v.c
  --> this✝¹ : Continuous f.f;  this✝ : Continuous f'.f;  this : Continuous v.f
  have I : Integrable (fun p : Space × Space => conj (f.f p.1*f'.f p.2)*v.f (up2 i j x p)) (volume.prod volume) := by
    refine (((imul f.m.norm m).mul_prod (imul f'.m.norm m)).mul_const (C*∏ k ∈ (univ.erase j).erase i, w (x k))).mono' (Continuous.aestronglyMeasurable (by unfold up2; fun_prop)) (.of_forall fun p => ?_)
    --> p : Space × Space
    --> ⊢ ‖…‖ ≤ ‖f.f p.1‖ * w p.1 * (‖f'.f p.2‖ * w p.2) * (C * ∏ k ∈ (univ.erase j).erase i, w (x k))
    refine (norm_mul_le_of_le (Complex.norm_conj _).le (h _)).trans_eq ?_
    --> ⊢ ‖f.f p.1 * f'.f p.2‖ * (C * ∏ k, w (up2 i j x p k)) = …
    rw [up2, pupd _ _ (mem_univ j), pupd _ _ (by simpa), norm_mul]; /-> ⊢ ‖f.f p.1‖ * ‖f'.f p.2‖ * (C * (w p.2 * (w p.1 * …))) = ‖f.f p.1‖ * w p.1 * (‖f'.f p.2‖ * w p.2) * (C * ∏ k ∈ (univ.erase j).erase i, w (x k)) -/ ring
  rw [EE_f, mul_assoc, cn2, Measure.volume_eq_prod, integral_prod _ I]; congr 1
  --> ⊢ cn i f ((EE j g' f') v) x = g'.f (x j) * ∫ (x_1 : Space) (y : Space), (starRingEnd ℂ) (f.f (x_1, y).1 * f'.f (x_1, y).2) * v.f (up2 i j x (x_1, y))
  simp only [cn, EE_f, ← integral_const_mul, up2, update_of_ne n.symm, map_mul]; congr 1; ext y; congr 1; ext z; /-> y z : Space  ⊢ (starRingEnd ℂ) (f.f y) * (g'.f (x j) * ((starRingEnd ℂ) (f'.f z) * v.f (update (update x i y) j z))) = g'.f (x j) * ((starRingEnd ℂ) (f.f y) * (starRingEnd ℂ) (f'.f z) * v.f (update (update x i y) j z)) -/ ring
lemma EE_comm {i j} (n : i ≠ j) (g f g' f' v) : EE i g f (EE j g' f' v) = EE j g' f' (EE i g f v) := VV.ext fun x => by
  --> ⊢ ((EE i g f) ((EE j g' f') v)).f x = ((EE j g' f') ((EE i g f) v)).f x
  rw [EE_2 n, EE_2 n.symm, mul_comm (g.f _)]; congr 1
  --> ⊢ cn2 i j f f' v x = cn2 j i f' f v x
  refine (integral_prod_swap _).symm.trans (integral_congr_ae (.of_forall fun p => ?_))
  --> p : Space × Space
  --> ⊢ (fun z => (starRingEnd ℂ) (f.f z.swap.1 * f'.f z.swap.2) * v.f (up2 i j x z.swap)) p = (fun p => (starRingEnd ℂ) (f'.f p.1 * f.f p.2) * v.f (up2 j i x p)) p
  simp [up2, update_comm n, mul_comm]
def PP (s : Equiv.Perm (Fin 8)) : VV →ₗ[ℝ] VV where
  toFun v := .mk (fun x => v.f (x ∘ s)) (v.c.comp (continuous_pi fun _ => continuous_apply _)) (by
    --> ⊢ Bd fun x => v.f (x ∘ ⇑s)
    obtain ⟨w, C, a, m, p, q, h⟩ := v.b
    --> w : Space → ℝ;  C : ℝ;  a : Continuous w;  m : M2 w;  p : ∀ (x : Space), 0 ≤ w x;  q : 0 ≤ C
    --> h : ∀ (x : XX), ‖v.f x‖ ≤ C * ∏ k, w (x k)
    exact ⟨w, C, a, m, p, q, fun x => (h _).trans_eq (congrArg _ (Equiv.prod_comp s fun k => w (x k)))⟩)
  map_add' _ _ := rfl
  map_smul' _ _ := rfl
lemma PP_f (s v x) : (PP s v).f x = v.f (x ∘ s) := rfl
lemma PP_m (s t v) : PP s (PP t v) = PP (s*t) v := rfl
lemma PP_i (s v w) : ⟪PP s v, PP s w⟫ = ⟪v, w⟫ := by
  rw [← (VV.i _ _).e, ← (VV.i _ _).e]
  --> ⊢ ∫ (x : XX), ⟪((PP s) v).f x, ((PP s) w).f x⟫ = ∫ (x : XX), ⟪v.f x, w.f x⟫
  exact (volume_measurePreserving_piCongrLeft (fun _ : Fin 8 => Space) s).symm.integral_comp' fun x => ⟪v.f x, w.f x⟫
lemma PP_E (s i g f v) : PP s (EE i g f v) = EE (s i) g f (PP s v) := VV.ext fun x => by
  --> ⊢ ((PP s) ((EE i g f) v)).f x = ((EE (s i) g f) ((PP s) v)).f x
  simp only [PP_f, EE_f, cn, update_comp_eq_of_injective _ s.injective]; /-> ⊢ g.f ((x ∘ ⇑s) i) * ∫ (y : Space), (starRingEnd ℂ) (f.f y) * v.f (update (x ∘ ⇑s) i y) = g.f (x (s i)) * ∫ (y : Space), (starRingEnd ℂ) (f.f y) * v.f (update (x ∘ ⇑s) i y) -/ rfl
abbrev PS (i j : Fin 8) := PP (Equiv.swap i j)
lemma EE_x {i j} (n : i ≠ j) (g f g' f' v) : EE i g f (EE j g' f' (PS i j v)) = EE i g f' (EE j g' f v) := VV.ext fun x => by
  --> ⊢ ((EE i g f) ((EE j g' f') ((PS i j) v))).f x = ((EE i g f') ((EE j g' f) v)).f x
  rw [EE_2 n, EE_2 n]; congr 1
  --> ⊢ cn2 i j f f' ((PS i j) v) x = cn2 i j f' f v x
  refine (integral_prod_swap _).symm.trans (integral_congr_ae (.of_forall fun p => ?_))
  --> p : Space × Space
  --> ⊢ (fun z => (starRingEnd ℂ) (f.f z.swap.1 * f'.f z.swap.2) * ((PS i j) v).f (up2 i j x z.swap)) p = (fun p => (starRingEnd ℂ) (f'.f p.1 * f.f p.2) * v.f (up2 i j x p)) p
  simp only [PP_f]; congr 2; /-> ⊢ f.f p.swap.1 * f'.f p.swap.2 = f'.f p.1 * f.f p.2 -/ exact mul_comm _ _
  --> ⊢ up2 i j x p.swap ∘ ⇑(Equiv.swap i j) = up2 i j x p
  funext k; simp only [up2, comp, update_apply, Equiv.swap_apply_def, Prod.swap]; /-> k : Fin 8  ⊢ (if (if k = i then j else if k = j then i else k) = j then p.1 else if (if k = i then j else if k = j then i else k) = i then p.2 else x (if k = i then j else if k = j then i else k)) = if k = j then p.2 else if k = i then p.1 else x k -/ grind
end
noncomputable section
open MeasureTheory Finset
open scoped ComplexConjugate RealInnerProductSpace
abbrev An (i f) := EE i UU f
lemma k0 (i g f v w) : ⟪v, EE i g f w⟫ = ⟪An i g v, An i f w⟫ := by rw [EE_adj, EE_mul _ _ _ UU_n, one_smul]
lemma k1 (i f f') {g g' : Fn} {S : ℝ} (h : ∫ y, conj (g.f y)*g'.f y = S) (v w) : ⟪EE i g f v, EE i g' f' w⟫ = S*⟪An i f v, An i f' w⟫ := by
  rw [EE_adj, EE_mul _ _ _ h, real_inner_smul_right, k0]
lemma k2 {i j} (n : i ≠ j) (g f g' f' v w) : ⟪EE i g f v, EE j g' f' w⟫ = ⟪An i f (An j g' v), An i g (An j f' w)⟫ := by
  rw [k0, EE_comm n.symm, EE_adj, k0]
structure Orb where
  M : ℕ
  f : ℕ → Fn
  S : ℕ → ℕ → ℝ
  i : ∀ p < M, ∀ q < M, ∫ y, conj ((f p).f y)*(f q).f y = S p q
  p : Numerics.psd M fun i j => (if i = j then 1 else 0)-S i j
def Anti (v : VV) := ∀ i j : Fin 8, i ≠ j → (i.val < 4 ↔ j.val < 4) → PS i j v = -v
lemma flipp (i) (J : Finset (Fin 8)) (n : i ∉ J) (v : VV) (h : ∀ j ∈ J, ∀ k ∈ J, j ≠ k → PS j k v = -v) : ∑ j ∈ J, ⟪v, PS i j v⟫ ≤ ⟪v, v⟫ := by
  have := real_inner_self_nonneg (x := v-∑ j ∈ J, PS i j v)
  --> this : 0 ≤ ⟪v - ∑ j ∈ J, (PS i j) v, v - ∑ j ∈ J, (PS i j) v⟫
  have e j (a : j ∈ J) : ⟪PS i j v, ∑ k ∈ J, PS i k v⟫ = ⟪v,v⟫+⟪v, PS i j v⟫-∑ k ∈ J, ⟪v, PS i k v⟫ := by
    rw [inner_sum, eq_sub_iff_add_eq, ← sum_add_distrib, sum_eq_single_of_mem j a, PP_i]
    --> ⊢ ∀ b ∈ J, b ≠ j → ⟪(PS i j) v, (PS i b) v⟫ + ⟪v, (PS i b) v⟫ = 0
    intro k b c
    --> k : Fin 8;  b : k ∈ J;  c : k ≠ j  ⊢ ⟪(PS i j) v, (PS i k) v⟫ + ⟪v, (PS i k) v⟫ = 0
    have : Equiv.swap i j*Equiv.swap i k = Equiv.swap i k*Equiv.swap k j := by
      have : i ≠ j := by grind
      have : i ≠ k := by grind
      ext1 x; simp only [Equiv.Perm.mul_apply, Equiv.swap_apply_def]; /-> x : Fin 8  ⊢ (if (if x = i then k else if x = k then i else x) = i then j else if (if x = i then k else if x = k then i else x) = j then i else if x = i then k else if x = k then i else x) = if (if x = k then j else if x = j then k else x) = i then k else if (if x = k then j else if x = j then k else x) = k then i else if x = k then j else if x = j then k else x -/ grind
    rw [← PP_i (Equiv.swap i j), PP_m, PP_m, this, Equiv.swap_mul_self, ← PP_m, h k b j a c, map_neg, inner_neg_right]; /-> ⊢ -⟪(PP 1) v, (PP (Equiv.swap i k)) v⟫ + ⟪v, (PS i k) v⟫ = 0 -/ exact neg_add_cancel _
  rw [real_inner_sub_sub_self, sum_inner, sum_congr rfl e] at this
  --> this : 0 ≤ ⟪v, v⟫ - 2 * ⟪v, ∑ j ∈ J, (PS i j) v⟫ + ∑ x ∈ J, (⟪v, v⟫ + ⟪v, (PS i x) v⟫ - ∑ k ∈ J, ⟪v, (PS i k) v⟫)
  simp only [inner_sum, sum_sub_distrib, sum_add_distrib, sum_const, nsmul_eq_mul] at this
  --> this : 0 ≤ ⟪v, v⟫ - 2 * ∑ i_1 ∈ J, ⟪v, (PS i i_1) v⟫ + (↑(#J) * ⟪v, v⟫ + ∑ i_1 ∈ J, ⟪v, (PS i i_1) v⟫ - ↑(#J) * ∑ i_1 ∈ J, ⟪v, (PS i i_1) v⟫)
  nlinarith [J.card.cast_nonneg (α := ℝ)]
def S2 (f : Fin 8 → Fin 8 → ℝ) := ∑ i, ∑ j ∈ univ.erase i, f i j
lemma S2_sum (n) (f : ℕ → Fin 8 → Fin 8 → ℝ) : ∑ p ∈ range n, S2 (f p) = S2 fun i j => ∑ p ∈ range n, f p i j := sum_comm.trans (sum_congr rfl fun _ _ => sum_comm)
lemma S2_mul (c f) : c*S2 f = S2 fun i j => c*f i j := by simp only [S2, mul_sum]
lemma S2_sw (f : Fin 8 → Fin 8 → ℝ) : S2 (fun i j => f j i) = S2 f := by simp [S2]; /-> ⊢ ∑ x, ∑ x_1, f x_1 x = ∑ x, ∑ j, f x j -/ exact sum_comm
lemma S2_co {f g} (h : ∀ i j, i ≠ j → f i j = g i j) : S2 f = S2 g := sum_congr rfl fun i _ => sum_congr rfl fun j m => h i j (ne_of_mem_erase m).symm
namespace Orb
variable (O : Orb)
lemma bes (i) (T : VV →ₗ[ℝ] VV) (sy : ∀ v w, ⟪v, T w⟫ = ⟪T v, w⟫) (c : ∀ g f v, T (EE i g f v) = EE i g f (T v))
    (U : Submodule ℝ VV) (u : ∀ g f, ∀ v ∈ U, EE i g f v ∈ U) (p : ∀ v ∈ U, 0 ≤ ⟪v, T v⟫) (v) (h : v ∈ U) :
    ∑ p ∈ range O.M, ⟪An i (O.f p) v, T (An i (O.f p) v)⟫ ≤ ⟪v, T v⟫ := by
  have a := p _ (sub_mem h (sum_mem fun p (_ : p ∈ range O.M) => u (O.f p) (O.f p) v h))
  --> a : 0 ≤ ⟪v - ∑ c ∈ range O.M, (EE i (O.f c) (O.f c)) v, T (v - ∑ c ∈ range O.M, (EE i (O.f c) (O.f c)) v)⟫
  have b := psd_psd (B := fun p q => ⟪An i (O.f p) v, T (An i (O.f q) v)⟫) O.p (fun x => by
    --> x : ℕ → ℝ
    refine (p _ (sum_mem fun p (_ : p ∈ range O.M) => U.smul_mem (x p) (u UU (O.f p) v h))).trans_eq ?_
    --> ⊢ ⟪∑ c ∈ range O.M, x c • (EE i UU (O.f c)) v, T (∑ c ∈ range O.M, x c • (EE i UU (O.f c)) v)⟫ = …
    rw [sum_inner]; simp only [map_sum, map_smul, inner_sum, real_inner_smul_left, real_inner_smul_right]
    --> ⊢ ∑ x_1 ∈ range O.M, ∑ x_2 ∈ range O.M, x x_2 * (x x_1 * ⟪(EE i UU (O.f x_1)) v, T ((EE i UU (O.f x_2)) v)⟫) = ∑ x_1 ∈ range O.M, ∑ x_2 ∈ range O.M, x x_1 * ⟪(An i (O.f x_1)) v, T ((An i (O.f x_2)) v)⟫ * x x_2
    exact sc fun _ _ => sc fun _ _ => by ring) (fun _ _ => by rw [sy, real_inner_comm])
  --> b : 0 ≤ ∑ i_1 ∈ range O.M, ∑ j ∈ range O.M, ((if i_1 = j then 1 else 0) - O.S i_1 j) * ⟪(An i (O.f i_1)) v, T ((An i (O.f j)) v)⟫
  rw [map_sub, inner_sub_left, inner_sub_right, inner_sub_right, sum_inner, sum_inner] at a
  --> a : 0 ≤ ⟪v, T v⟫ - ⟪v, T (∑ c ∈ range O.M, (EE i (O.f c) (O.f c)) v)⟫ - (∑ i_1 ∈ range O.M, ⟪(EE i (O.f i_1) (O.f i_1)) v, T v⟫ - ∑ i_1 ∈ range O.M, ⟪(EE i (O.f i_1) (O.f i_1)) v, T (∑ c ∈ range O.M, (EE i (O.f c) (O.f c)) v)⟫)
  simp only [map_sum, inner_sum, c] at a b ⊢
  --> a : 0 ≤ ⟪v, T v⟫ - ∑ i_1 ∈ range O.M, ⟪v, (EE i (O.f i_1) (O.f i_1)) (T v)⟫ - (… - ∑ x ∈ range O.M, ∑ i_1 ∈ range O.M, ⟪(EE i (O.f x) (O.f x)) v, (EE i (O.f i_1) (O.f i_1)) (T v)⟫)
  --> b : 0 ≤ ∑ x ∈ range O.M, ∑ x_1 ∈ range O.M, ((if x = x_1 then 1 else 0) - O.S x x_1) * ⟪(An i (O.f x)) v, (EE i UU (O.f x_1)) (T v)⟫
  --> ⊢ ∑ x ∈ range O.M, ⟪(An i (O.f x)) v, (EE i UU (O.f x)) (T v)⟫ ≤ ⟪v, T v⟫
  rw [sc fun p hp => sc fun q hq => k1 i (O.f p) (O.f q) (O.i p hp q hq) v (T v), sc fun p _ => EE_adj i (O.f p) (O.f p) v (T v), sc fun p _ => k0 i (O.f p) (O.f p) v (T v)] at a
  --> a : 0 ≤ ⟪v, T v⟫ - ∑ i_1 ∈ range O.M, ⟪(An i (O.f i_1)) v, (An i (O.f i_1)) (T v)⟫ - (∑ i_1 ∈ range O.M, ⟪(An i (O.f i_1)) v, (An i (O.f i_1)) (T v)⟫ - ∑ i_1 ∈ range O.M, ∑ i_2 ∈ range O.M, O.S i_1 i_2 * ⟪(An i (O.f i_1)) v, (An i (O.f i_2)) (T v)⟫)
  simp only [sub_mul, sum_sub_distrib, ite_mul, one_mul, zero_mul, sum_ite_eq, sum_ite_mem, inter_self] at b
  --> b : 0 ≤ ∑ x ∈ range O.M, ⟪(An i (O.f x)) v, (EE i UU (O.f x)) (T v)⟫ - ∑ x ∈ range O.M, ∑ x_1 ∈ range O.M, O.S x x_1 * …
  linarith
lemma bes0 (i v) : ∑ p ∈ range O.M, ⟪An i (O.f p) v, An i (O.f p) v⟫ ≤ ⟪v, v⟫ :=
  O.bes i .id (fun _ _ => rfl) (fun _ _ _ => rfl) ⊤ (by simp) (fun _ _ => real_inner_self_nonneg) v trivial
lemma pauli {p} (hp : p < O.M) (J : Finset (Fin 8)) (v : VV) (h : ∀ j ∈ J, ∀ k ∈ J, j ≠ k → PS j k v = -v) : ∑ j ∈ J, ⟪An j (O.f p) v, An j (O.f p) v⟫ ≤ ⟪v, v⟫ := by
  have := real_inner_self_nonneg (x := v-∑ j ∈ J, EE j (O.f p) (O.f p) v)
  --> this : 0 ≤ ⟪v - ∑ j ∈ J, (EE j (O.f p) (O.f p)) v, v - ∑ j ∈ J, (EE j (O.f p) (O.f p)) v⟫
  have e j (a : j ∈ J) : ⟪EE j (O.f p) (O.f p) v, ∑ k ∈ J, EE k (O.f p) (O.f p) v⟫ = O.S p p*⟪An j (O.f p) v, An j (O.f p) v⟫ := by
    rw [inner_sum, sum_eq_single_of_mem j a, k1 _ _ _ (O.i p hp p hp)]
    --> ⊢ ∀ b ∈ J, b ≠ j → ⟪(EE j (O.f p) (O.f p)) v, (EE b (O.f p) (O.f p)) v⟫ = 0
    intro k b c
    --> k : Fin 8;  b : k ∈ J;  c : k ≠ j  ⊢ ⟪(EE j (O.f p) (O.f p)) v, (EE k (O.f p) (O.f p)) v⟫ = 0
    have := congrArg (⟪An j (O.f p) (An k (O.f p) v), ·⟫) (EE_x c.symm UU (O.f p) UU (O.f p) v)
    --> this : ⟪(An j (O.f p)) ((An k (O.f p)) v), (EE j UU (O.f p)) ((EE k UU (O.f p)) ((PS j k) v))⟫ = ⟪(An j (O.f p)) ((An k (O.f p)) v), (EE j UU (O.f p)) ((EE k UU (O.f p)) v)⟫
    simp only [h j a k b c.symm, map_neg, inner_neg_right] at this
    --> this : -… = ⟪(An j (O.f p)) ((An k (O.f p)) v), (EE j UU (O.f p)) ((EE k UU (O.f p)) v)⟫
    rw [k2 c.symm]; /-> ⊢ ⟪(An j (O.f p)) ((An k (O.f p)) v), (An j (O.f p)) ((An k (O.f p)) v)⟫ = 0 -/ linarith
  rw [real_inner_sub_sub_self, sum_inner, sum_congr rfl e, inner_sum, ← mul_sum, sum_congr rfl fun j _ => k0 j (O.f p) (O.f p) v v] at this
  --> this : 0 ≤ ⟪v, v⟫ - 2 * ∑ j ∈ J, ⟪(An j (O.f p)) v, (An j (O.f p)) v⟫ + O.S p p * ∑ i ∈ J, ⟪(An i (O.f p)) v, (An i (O.f p)) v⟫
  have s : O.S p p ≤ 1 := by simpa [hp] using O.p fun i => if i = p then 1 else 0
  nlinarith [sum_nonneg fun j (_ : j ∈ J) => real_inner_self_nonneg (x := An j (O.f p) v)]
variable (v : VV)
def g1 (p q) := ∑ i, ⟪An i (O.f p) v, An i (O.f q) v⟫
def g2 (p q r t) := S2 fun i j => ⟪An i (O.f p) (An j (O.f q) v), An i (O.f r) (An j (O.f t) v)⟫
lemma cX : Numerics.psd O.M fun p r => 7*O.g1 v p r-∑ q ∈ range O.M, O.g2 v p q r q := by
  intro x
  let w i := lc O.M x fun p => An i (O.f p) v
  have : 0 ≤ S2 fun i j => _ := sum_nonneg fun i _ => sum_nonneg fun j _ => sub_nonneg.2 (O.bes0 j (w i))
  --> this : 0 ≤ S2 fun i j => ⟪w i, w i⟫ - ∑ p ∈ range O.M, ⟪(An j (O.f p)) (w i), (An j (O.f p)) (w i)⟫
  have e p r : x p*(7*O.g1 v p r-∑ q ∈ range O.M, O.g2 v p q r q)*x r = x p*x r*S2 fun i j => ⟪An i (O.f p) v, An i (O.f r) v⟫-∑ q ∈ range O.M, ⟪An i (O.f p) (An j (O.f q) v), An i (O.f r) (An j (O.f q) v)⟫ := by
    rw [mul_right_comm]; congr 1; simp only [g1, g2, S2_sum]; simp only [S2, sum_sub_distrib]; congr 1; /-> ⊢ 7 * ∑ i, … = ∑ x, ∑ x_1 ∈ univ.erase x, ⟪(An x (O.f p)) v, (An x (O.f r)) v⟫ -/ simp [mul_sum]
  simp only [e, S2_mul, S2_sum]
  --> ⊢ 0 ≤ S2 fun i j => ∑ p ∈ range O.M, ∑ p_1 ∈ range O.M, x p * x p_1 * (⟪(An i (O.f p)) v, (An i (O.f p_1)) v⟫ - ∑ q ∈ range O.M, ⟪(An i (O.f p)) ((An j (O.f q)) v), (An i (O.f p_1)) ((An j (O.f q)) v)⟫)
  refine this.trans_eq (S2_co fun i j n => ?_)
  --> i j : Fin 8;  n : i ≠ j
  --> ⊢ ⟪w i, w i⟫ - ∑ p ∈ range O.M, ⟪(An j (O.f p)) (w i), (An j (O.f p)) (w i)⟫ = …
  have a q : An j (O.f q) (w i) = lc O.M x fun p => An i (O.f p) (An j (O.f q) v) := by simp only [w, lc, map_sum, map_smul, EE_comm n]
  simp only [a]; simp only [w, lc_in, mul_sub, sum_sub_distrib, mul_sum]; congr 1
  --> ⊢ ∑ x_1 ∈ range O.M, ∑ i_1 ∈ range O.M, ∑ j_1 ∈ range O.M, x i_1 * x j_1 * ⟪(An i (O.f i_1)) ((An j (O.f x_1)) v), (An i (O.f j_1)) ((An j (O.f x_1)) v)⟫ = ∑ x_1 ∈ range O.M, ∑ x_2 ∈ range O.M, ∑ i_1 ∈ range O.M, x x_1 * x x_2 * ⟪(An i (O.f x_1)) ((An j (O.f i_1)) v), (An i (O.f x_2)) ((An j (O.f i_1)) v)⟫
  exact sum_comm.trans (sc fun _ _ => sum_comm)
lemma cQ : 0 ≤ 56*⟪v,v⟫-14*∑ p ∈ range O.M, O.g1 v p p+∑ p ∈ range O.M, ∑ q ∈ range O.M, O.g2 v p q p q := by
  let n i := ∑ p ∈ range O.M, ⟪An i (O.f p) v, An i (O.f p) v⟫
  have : S2 (fun i j => n i+n j-⟪v,v⟫) ≤ ∑ p ∈ range O.M, ∑ q ∈ range O.M, O.g2 v p q p q := by
    simp only [g2, S2_sum]; refine sum_le_sum fun i _ => sum_le_sum fun j m => ?_
    --> i : Fin 8;  x✝ : i ∈ univ;  j : Fin 8;  m : j ∈ univ.erase i
    --> ⊢ (fun i j => n i + n j - ⟪v, v⟫) i j ≤ (fun i j => ∑ p ∈ range O.M, ∑ p_1 ∈ range O.M, ⟪(An i (O.f p)) ((An j (O.f p_1)) v), (An i (O.f p)) ((An j (O.f p_1)) v)⟫) i j
    have m := ne_of_mem_erase m
    --> m : j ≠ i
    let T : VV →ₗ[ℝ] VV := .id-∑ q ∈ range O.M, EE j (O.f q) (O.f q)
    have e w : ⟪w, T w⟫ = ⟪w,w⟫-∑ q ∈ range O.M, ⟪An j (O.f q) w, An j (O.f q) w⟫ := by
      simp only [← k0]; /-> ⊢ ⟪w, T w⟫ = ⟪w, w⟫ - ∑ x ∈ range O.M, ⟪w, (EE j (O.f x) (O.f x)) w⟫ -/ simp [T, inner_sub_right, inner_sum]
    have := O.bes i T (by simp [T, inner_sub_left, inner_sub_right, sum_inner, inner_sum, EE_adj]) (by simp [T, EE_comm m]) ⊤ (by simp) (fun w _ => by rw [e]; linarith [O.bes0 j w]) v trivial
    --> this : ∑ p ∈ range O.M, ⟪(An i (O.f p)) v, T ((An i (O.f p)) v)⟫ ≤ ⟪v, T v⟫
    simp only [e, sum_sub_distrib, EE_comm m] at this
    --> this : ∑ x ∈ range O.M, ⟪(An i (O.f x)) v, (An i (O.f x)) v⟫ - ∑ x ∈ range O.M, ∑ x_1 ∈ range O.M, ⟪(EE i UU (O.f x)) ((EE j UU (O.f x_1)) v), (EE i UU (O.f x)) ((EE j UU (O.f x_1)) v)⟫ ≤ ⟪v, v⟫ - ∑ q ∈ range O.M, ⟪(An j (O.f q)) v, (An j (O.f q)) v⟫
    simp only [n]; /-> ⊢ ∑ p ∈ range O.M, ⟪(An i (O.f p)) v, (An i (O.f p)) v⟫ + ∑ p ∈ range O.M, ⟪(An j (O.f p)) v, (An j (O.f p)) v⟫ - ⟪v, v⟫ ≤ … -/ linarith
  have e : ∑ p ∈ range O.M, O.g1 v p p = ∑ i, n i := sum_comm
  simp only [S2, sum_erase_eq_sub (mem_univ _), sum_sub_distrib, sum_add_distrib, sum_const, card_univ, Fintype.card_fin, nsmul_eq_mul, ← mul_sum] at this
  --> this : ↑8 * ∑ x, n x + ↑8 * ∑ x, n x - ↑8 * (↑8 * ⟪v, v⟫) - (∑ x, n x + ∑ x, n x - ↑8 * ⟪v, v⟫) ≤ …
  norm_num at this ⊢; /-> this : 8 * ∑ x, n x + 8 * ∑ x, n x ≤ … + (∑ x, n x + ∑ x, n x - 8 * ‖v‖ ^ 2) + 8 * (8 * ‖v‖ ^ 2)  ⊢ 0 ≤ 56 * ‖v‖ ^ 2 - 14 * ∑ p ∈ range O.M, O.g1 v p p + ∑ p ∈ range O.M, ∑ q ∈ range O.M, O.g2 v p q p q -/ linarith
lemma cY (h : Anti v) {p} (hp : p < O.M) : 0 ≤ 16*⟪v,v⟫-2*∑ q ∈ range O.M, O.g1 v q q-(7*O.g1 v p p-∑ q ∈ range O.M, O.g2 v p q p q) := by
  have k i : 2*∑ q ∈ range O.M, ⟪An i (O.f q) v, An i (O.f q) v⟫-∑ j ∈ univ.erase i, ∑ q ∈ range O.M, ⟪An j (O.f p) (An i (O.f q) v), An j (O.f p) (An i (O.f q) v)⟫ ≤ 2*⟪v,v⟫-∑ j ∈ univ.erase i, ⟪An j (O.f p) v, An j (O.f p) v⟫ := by
    have m j (m : j ∈ univ.erase i) := ne_of_mem_erase m
    --> m : ∀ j ∈ univ.erase i, j ≠ i
    generalize univ.erase i = J at *
    --> J : Finset (Fin 8);  m : ∀ j ∈ J, j ≠ i  ⊢ … - ∑ j ∈ J, … ≤ 2 * ⟪v, v⟫ - ∑ j ∈ J, …
    let T : VV →ₗ[ℝ] VV := (2:ℝ)•.id-∑ j ∈ J, EE j (O.f p) (O.f p)
    have e w : ⟪w, T w⟫ = 2*⟪w,w⟫-∑ j ∈ J, ⟪An j (O.f p) w, An j (O.f p) w⟫ := by
      simp only [← k0]; /-> ⊢ ⟪w, T w⟫ = 2 * ⟪w, w⟫ - ∑ x ∈ J, ⟪w, (EE x (O.f p) (O.f p)) w⟫ -/ simp [T, inner_sub_right, inner_sum, real_inner_smul_right]
    let U : Submodule ℝ VV := ⨅ j ∈ J, ⨅ k ∈ J, ⨅ (_ : j ≠ k) (_ : j.val < 4 ↔ k.val < 4), LinearMap.eqLocus (PS j k) (-.id)
    have u w : w ∈ U ↔ ∀ j ∈ J, ∀ k ∈ J, j ≠ k → (j.val < 4 ↔ k.val < 4) → PS j k w = -w := by simp [U]
    have := O.bes i T (by simp [T, inner_sub_left, inner_sub_right, sum_inner, inner_sum, EE_adj, real_inner_smul_left, real_inner_smul_right]) (fun _ _ _ => by simp [T]; exact sum_congr rfl fun j a => EE_comm (m j a) ..) U
      (fun g f w a => (u _).2 fun j b k c d e => by rw [PP_E, (u w).1 a j b k c d e, Equiv.swap_apply_of_ne_of_ne (m j b).symm (m k c).symm, map_neg]) (fun w a => by
        --> w : VV;  a : w ∈ U  ⊢ 0 ≤ ⟪w, T w⟫
        rw [e, ← sum_filter_add_sum_filter_not J (·.val < 4)]; rw [u] at a
        --> a : ∀ j ∈ J, ∀ k ∈ J, j ≠ k → (↑j < 4 ↔ ↑k < 4) → (PS j k) w = -w
        --> ⊢ 0 ≤ 2 * ⟪w, w⟫ - (∑ x ∈ J with ↑x < 4, ⟪(An x (O.f p)) w, (An x (O.f p)) w⟫ + ∑ x ∈ J with ¬↑x < 4, ⟪(An x (O.f p)) w, (An x (O.f p)) w⟫)
        have A := O.pauli hp (J.filter (·.val < 4)) w fun j b k c d => by rw [mem_filter] at b c; /-> j : Fin 8;  b : j ∈ J ∧ ↑j < 4;  k : Fin 8;  c : k ∈ J ∧ ↑k < 4;  d : j ≠ k  ⊢ (PS j k) w = -w -/ exact a j b.1 k c.1 d (by omega)
        --> A : ∑ j ∈ J with ↑j < 4, ⟪(An j (O.f p)) w, (An j (O.f p)) w⟫ ≤ ⟪w, w⟫
        have B := O.pauli hp (J.filter (¬ ·.val < 4)) w fun j b k c d => by rw [mem_filter] at b c; /-> j : Fin 8;  b : j ∈ J ∧ ¬↑j < 4;  k : Fin 8;  c : k ∈ J ∧ ¬↑k < 4;  d : j ≠ k  ⊢ (PS j k) w = -w -/ exact a j b.1 k c.1 d (by omega)
        --> B : ∑ j ∈ J with ¬↑j < 4, ⟪(An j (O.f p)) w, (An j (O.f p)) w⟫ ≤ ⟪w, w⟫
        linarith) v ((u v).2 fun j _ k _ => h j k)
    --> this : ∑ p ∈ range O.M, ⟪(An i (O.f p)) v, T ((An i (O.f p)) v)⟫ ≤ ⟪v, T v⟫
    simp only [e, sum_sub_distrib, ← mul_sum] at this
    --> this : 2 * ∑ i_1 ∈ range O.M, ⟪(An i (O.f i_1)) v, (An i (O.f i_1)) v⟫ - ∑ x ∈ range O.M, ∑ j ∈ J, ⟪(An j (O.f p)) ((An i (O.f x)) v), (An j (O.f p)) ((An i (O.f x)) v)⟫ ≤ 2 * ⟪v, v⟫ - ∑ j ∈ J, ⟪(An j (O.f p)) v, (An j (O.f p)) v⟫
    rwa [sum_comm] at this
  have := sum_le_sum fun i (_ : i ∈ univ) => k i
  --> this : ∑ i, (2 * ∑ q ∈ range O.M, ⟪(An i (O.f q)) v, (An i (O.f q)) v⟫ - ∑ j ∈ univ.erase i, ∑ q ∈ range O.M, ⟪(An j (O.f p)) ((An i (O.f q)) v), (An j (O.f p)) ((An i (O.f q)) v)⟫) ≤ ∑ i, (2 * ⟪v, v⟫ - ∑ j ∈ univ.erase i, ⟪(An j (O.f p)) v, (An j (O.f p)) v⟫)
  rw [sum_sub_distrib, sum_sub_distrib, ← mul_sum, sum_comm] at this
  --> this : 2 * ∑ y ∈ range O.M, ∑ x, ⟪(An x (O.f y)) v, (An x (O.f y)) v⟫ - ∑ x, ∑ j ∈ univ.erase x, ∑ q ∈ range O.M, ⟪(An j (O.f p)) ((An x (O.f q)) v), (An j (O.f p)) ((An x (O.f q)) v)⟫ ≤ ∑ x, 2 * ⟪v, v⟫ - ∑ x, ∑ j ∈ univ.erase x, …
  change 2*∑ q ∈ range O.M, O.g1 v q q-S2 _ ≤ _-S2 _ at this
  --> this : (2 * ∑ q ∈ range O.M, O.g1 v q q - S2 fun i j => ∑ q ∈ range O.M, ⟪(An j (O.f p)) ((An i (O.f q)) v), (An j (O.f p)) ((An i (O.f q)) v)⟫) ≤ ∑ x, 2 * ⟪v, v⟫ - S2 fun i j => …
  rw [← S2_sw] at this
  --> this : (2 * ∑ q ∈ range O.M, O.g1 v q q - S2 fun i j => ∑ q ∈ range O.M, ⟪(An i (O.f p)) ((An j (O.f q)) v), (An i (O.f p)) ((An j (O.f q)) v)⟫) ≤ …
  have e : S2 (fun i j => ⟪An j (O.f p) v, An j (O.f p) v⟫) = 7*O.g1 v p p := by rw [← S2_sw]; /-> ⊢ (S2 fun i j => ⟪(An i (O.f p)) v, (An i (O.f p)) v⟫) = 7 * O.g1 v p p -/ simp [S2, g1, mul_sum]
  rw [e, sum_const, card_univ, Fintype.card_fin, nsmul_eq_mul] at this
  --> this : … ≤ ↑8 * (2 * ⟪v, v⟫) - 7 * O.g1 v p p
  simp only [g2, S2_sum]; push_cast at this; /-> this : … ≤ 8 * (2 * ⟪v, v⟫) - 7 * O.g1 v p p  ⊢ 0 ≤ … - (7 * O.g1 v p p - S2 fun i j => ∑ p_1 ∈ range O.M, ⟪(An i (O.f p)) ((An j (O.f p_1)) v), (An i (O.f p)) ((An j (O.f p_1)) v)⟫) -/ linarith
def P2 := range O.M ×ˢ range O.M
variable (b : ℕ × ℕ → ℝ)
def bo (i : Fin 8) : VV →ₗ[ℝ] VV := ∑ x ∈ O.P2, b x•EE i (O.f x.1) (O.f x.2)
def B2 (g : ℕ → ℕ → ℕ → ℕ → ℝ) := ∑ x ∈ O.P2, ∑ y ∈ O.P2, b x*b y*g x.1 x.2 y.1 y.2
lemma bo_i (i j w) : ⟪O.bo b i v, O.bo b j w⟫ = O.B2 b fun p r q t => ⟪EE i (O.f p) (O.f r) v, EE j (O.f q) (O.f t) w⟫ := by
  simp only [bo, LinearMap.sum_apply, LinearMap.smul_apply, sum_inner]; simp only [inner_sum, real_inner_smul_left, real_inner_smul_right]
  --> ⊢ ∑ x ∈ O.P2, ∑ x_1 ∈ O.P2, b x_1 * (b x * ⟪(EE i (O.f x.1) (O.f x.2)) v, (EE j (O.f x_1.1) (O.f x_1.2)) w⟫) = …
  exact sum_congr rfl fun _ _ => sum_congr rfl fun _ _ => by ring
lemma B2_s (s : Finset (Fin 8)) (g : Fin 8 → ℕ → ℕ → ℕ → ℕ → ℝ) : O.B2 b (fun p r q t => ∑ i ∈ s, g i p r q t) = ∑ i ∈ s, O.B2 b (g i) := by
  simp only [B2, mul_sum]; /-> ⊢ ∑ x ∈ O.P2, ∑ x_1 ∈ O.P2, ∑ i ∈ s, b x * b x_1 * g i x.1 x.2 x_1.1 x_1.2 = ∑ i ∈ s, ∑ x ∈ O.P2, ∑ y ∈ O.P2, b x * b y * g i x.1 x.2 y.1 y.2 -/ exact (sum_congr rfl fun _ _ => sum_comm).trans sum_comm
lemma b_g : ∑ i, ⟪O.bo b i v, O.bo b i v⟫ ≤ O.B2 b fun p r q t => (if p = q then 1 else 0)*O.g1 v r t := by
  simp only [g1, mul_sum, B2_s]; refine sum_le_sum fun i _ => ?_
  --> i : Fin 8;  x✝ : i ∈ univ
  --> ⊢ ⟪(O.bo b i) v, (O.bo b i) v⟫ ≤ O.B2 b fun p r q t => (if p = q then 1 else 0) * ⟪(An i (O.f r)) v, (An i (O.f t)) v⟫
  let z p := lc O.M (fun r => b (p,r)) fun r => An i (O.f r) v
  have e A : QF O.M A z = O.B2 b fun p r q t => A p q*⟪An i (O.f r) v, An i (O.f t) v⟫ := by
    simp only [QF, z, lc_in, B2, P2, sum_product, mul_sum]
    --> ⊢ ∑ x ∈ range O.M, ∑ x_1 ∈ range O.M, ∑ x_2 ∈ range O.M, ∑ i_1 ∈ range O.M, A x x_1 * (b (x, x_2) * b (x_1, i_1) * ⟪(An i (O.f x_2)) v, (An i (O.f i_1)) v⟫) = ∑ x ∈ range O.M, ∑ x_1 ∈ range O.M, ∑ x_2 ∈ range O.M, ∑ x_3 ∈ range O.M, b (x, x_1) * b (x_2, x_3) * (A x x_2 * ⟪(An i (O.f x_1)) v, (An i (O.f x_3)) v⟫)
    exact sc fun _ _ => sum_comm.trans (sc fun _ _ => sc fun _ _ => sc fun _ _ => by ring)
  have := O.p.qf z
  --> this : 0 ≤ QF O.M (fun i j => (if i = j then 1 else 0) - O.S i j) z
  rw [QF_sub, e, e, sub_nonneg] at this
  --> this : (O.B2 b fun p r q t => O.S p q * ⟪(An i (O.f r)) v, (An i (O.f t)) v⟫) ≤ O.B2 b fun p r q t => (if p = q then 1 else 0) * ⟪(An i (O.f r)) v, (An i (O.f t)) v⟫
  rw [bo_i]; refine le_of_eq_of_le (sum_congr rfl fun x h => sum_congr rfl fun y k => congrArg _ ?_) this
  --> x : ℕ × ℕ;  h : x ∈ O.P2;  y : ℕ × ℕ;  k : y ∈ O.P2
  --> ⊢ (fun p r q t => ⟪(EE i (O.f p) (O.f r)) v, (EE i (O.f q) (O.f t)) v⟫) x.1 x.2 y.1 y.2 = (fun p r q t => O.S p q * …) x.1 x.2 y.1 y.2
  simp [P2] at h k; /-> h : x.1 < O.M ∧ x.2 < O.M;  k : y.1 < O.M ∧ y.2 < O.M -/ exact k1 _ _ _ (O.i _ h.1 _ k.1) _ _
lemma b_d : O.B2 b (fun p r q t => O.g2 v r q p t) = S2 fun i j => ⟪O.bo b i v, O.bo b j v⟫ := by
  simp only [g2, S2, B2_s]; /-> ⊢ (∑ x, ∑ i ∈ univ.erase x, O.B2 b fun p r q t => ⟪(An x (O.f r)) ((An i (O.f q)) v), (An x (O.f p)) ((An i (O.f t)) v)⟫) = ∑ x, ∑ x_1 ∈ univ.erase x, ⟪(O.bo b x) v, (O.bo b x_1) v⟫ -/ exact S2_co fun i j n => by rw [bo_i]; /-> i j : Fin 8;  n : i ≠ j  ⊢ (O.B2 b fun p r q t => ⟪(An i (O.f r)) ((An j (O.f q)) v), (An i (O.f p)) ((An j (O.f t)) v)⟫) = O.B2 b fun p r q t => ⟪(EE i (O.f p) (O.f r)) v, (EE j (O.f q) (O.f t)) v⟫ -/ simp only [k2 n]
lemma bo_P (s i) : PP s (O.bo b i v) = O.bo b (s i) (PP s v) := by simp [bo, PP_E]
lemma b_x : O.B2 b (fun p r q t => O.g2 v r q t p) = S2 fun i j => ⟪O.bo b i v, O.bo b j (PS i j v)⟫ := by
  simp only [g2, S2, B2_s]; /-> ⊢ (∑ x, ∑ i ∈ univ.erase x, O.B2 b fun p r q t => ⟪(An x (O.f r)) ((An i (O.f q)) v), (An x (O.f t)) ((An i (O.f p)) v)⟫) = ∑ x, ∑ x_1 ∈ univ.erase x, ⟪(O.bo b x) v, (O.bo b x_1) ((PS x x_1) v)⟫ -/ exact S2_co fun i j n => by rw [bo_i]; /-> i j : Fin 8;  n : i ≠ j  ⊢ (O.B2 b fun p r q t => ⟪(An i (O.f r)) ((An j (O.f q)) v), (An i (O.f t)) ((An j (O.f p)) v)⟫) = O.B2 b fun p r q t => ⟪(EE i (O.f p) (O.f r)) v, (EE j (O.f q) (O.f t)) ((PS i j) v)⟫ -/ simp only [k2 n, EE_x n]
lemma cG (c : ℝ) : 0 ≤ c*c*⟪v,v⟫+2*∑ x ∈ O.P2, b x*c*O.g1 v x.1 x.2+O.B2 b (fun p r q t => (if p = q then 1 else 0)*O.g1 v r t)+O.B2 b (fun p r q t => O.g2 v r q p t) := by
  have := real_inner_self_nonneg (x := c•v+∑ i, O.bo b i v)
  --> this : 0 ≤ ⟪c • v + ∑ i, (O.bo b i) v, c • v + ∑ i, (O.bo b i) v⟫
  have e : ⟪c•v, ∑ i, O.bo b i v⟫ = ∑ x ∈ O.P2, b x*c*O.g1 v x.1 x.2 := by
    simp only [g1, ← k0, bo, LinearMap.sum_apply, LinearMap.smul_apply, inner_sum, real_inner_smul_left, real_inner_smul_right, mul_sum]
    --> ⊢ ∑ x, ∑ x_1 ∈ O.P2, b x_1 * (c * ⟪v, (EE x (O.f x_1.1) (O.f x_1.2)) v⟫) = ∑ x ∈ O.P2, ∑ i, b x * c * ⟪v, (EE i (O.f x.1) (O.f x.2)) v⟫
    exact sum_comm.trans (sum_congr rfl fun _ _ => sum_congr rfl fun _ _ => by ring)
  rw [real_inner_add_add_self, e, sum_inner, real_inner_smul_left, real_inner_smul_right] at this
  --> this : 0 ≤ c * (c * ⟪v, v⟫) + 2 * ∑ x ∈ O.P2, b x * c * O.g1 v x.1 x.2 + ∑ i, ⟪(O.bo b i) v, ∑ i, (O.bo b i) v⟫
  simp only [b_d, S2, sum_erase_eq_sub (mem_univ _), sum_sub_distrib, inner_sum] at this ⊢
  --> this : 0 ≤ c * (c * ⟪v, v⟫) + 2 * ∑ x ∈ O.P2, b x * c * O.g1 v x.1 x.2 + ∑ x, ∑ i, ⟪(O.bo b x) v, (O.bo b i) v⟫
  --> ⊢ 0 ≤ … + (∑ x, ∑ x_1, ⟪(O.bo b x) v, (O.bo b x_1) v⟫ - ∑ x, ⟪(O.bo b x) v, (O.bo b x) v⟫)
  linarith [O.b_g v b]
lemma cT (h : Anti v) : 0 ≤ 3*O.B2 b (fun p r q t => (if p = q then 1 else 0)*O.g1 v r t)-O.B2 b (fun p r q t => O.g2 v r q p t)-2*O.B2 b (fun p r q t => O.g2 v r q t p) := by
  let s (i : Fin 8) : ℝ := if i.val < 4 then 1 else -1
  have A := real_inner_self_nonneg (x := ∑ i, s i•O.bo b i v)
  --> A : 0 ≤ ⟪∑ i, s i • (O.bo b i) v, ∑ i, s i • (O.bo b i) v⟫
  rw [sum_inner] at A
  --> A : 0 ≤ ∑ i, ⟪s i • (O.bo b i) v, ∑ i, s i • (O.bo b i) v⟫
  have B i : ⟪s i•O.bo b i v, ∑ j, s j•O.bo b j v⟫ ≤ 3*⟪O.bo b i v, O.bo b i v⟫-∑ j ∈ univ.erase i, ⟪O.bo b i v, O.bo b j v⟫-2*∑ j ∈ univ.erase i, ⟪O.bo b i v, O.bo b j (PS i j v)⟫ := by
    have := flipp i ((univ.erase i).filter fun j => ¬(i.val < 4 ↔ j.val < 4)) (by simp) (O.bo b i v) fun j a k c n => by
      --> j : Fin 8;  a : j ∈ {j ∈ univ.erase i | ¬(↑i < 4 ↔ ↑j < 4)};  k : Fin 8
      --> c : k ∈ {j ∈ univ.erase i | ¬(↑i < 4 ↔ ↑j < 4)};  n : j ≠ k
      --> ⊢ (PS j k) ((O.bo b i) v) = -(O.bo b i) v
      simp only [mem_filter, mem_erase] at a c
      --> a : (j ≠ i ∧ j ∈ univ) ∧ ¬(↑i < 4 ↔ ↑j < 4);  c : (k ≠ i ∧ k ∈ univ) ∧ ¬(↑i < 4 ↔ ↑k < 4)
      rw [bo_P, h j k n (by omega), Equiv.swap_apply_of_ne_of_ne a.1.1.symm c.1.1.symm, map_neg]
    --> this : ∑ j ∈ univ.erase i with ¬(↑i < 4 ↔ ↑j < 4), ⟪(O.bo b i) v, (PS i j) ((O.bo b i) v)⟫ ≤ ⟪(O.bo b i) v, (O.bo b i) v⟫
    simp only [bo_P, Equiv.swap_apply_left, sum_filter] at this
    --> this : (∑ a ∈ univ.erase i, if ¬(↑i < 4 ↔ ↑a < 4) then ⟪(O.bo b i) v, (O.bo b a) ((PP (Equiv.swap i a)) v)⟫ else 0) ≤ ⟪(O.bo b i) v, (O.bo b i) v⟫
    have e j (m : j ∈ univ.erase i) : ⟪s i•O.bo b i v, s j•O.bo b j v⟫ = 2*(if ¬(i.val < 4 ↔ j.val < 4) then ⟪O.bo b i v, O.bo b j (PS i j v)⟫ else 0)-⟪O.bo b i v, O.bo b j v⟫-2*⟪O.bo b i v, O.bo b j (PS i j v)⟫ := by
      have := h i j (ne_of_mem_erase m).symm
      --> this : (↑i < 4 ↔ ↑j < 4) → (PS i j) v = -v
      by_cases a : i.val < 4 <;> by_cases c : j.val < 4 <;> simp [s, a, c, this] <;> ring
    have e2 : ⟪s i•O.bo b i v, s i•O.bo b i v⟫ = ⟪O.bo b i v, O.bo b i v⟫ := by simp only [s]; /-> ⊢ ⟪(if ↑i < 4 then 1 else -1) • (O.bo b i) v, (if ↑i < 4 then 1 else -1) • (O.bo b i) v⟫ = ⟪(O.bo b i) v, (O.bo b i) v⟫ -/ split_ifs <;> simp
    rw [inner_sum, ← add_sum_erase _ _ (mem_univ i), sum_congr rfl e, e2]
    --> ⊢ ⟪(O.bo b i) v, (O.bo b i) v⟫ + ∑ x ∈ univ.erase i, ((2 * if ¬(↑i < 4 ↔ ↑x < 4) then ⟪(O.bo b i) v, (O.bo b x) ((PS i x) v)⟫ else 0) - ⟪(O.bo b i) v, (O.bo b x) v⟫ - 2 * ⟪(O.bo b i) v, (O.bo b x) ((PS i x) v)⟫) ≤ …
    simp only [sum_sub_distrib, ← mul_sum]; linarith
  have := A.trans (sum_le_sum fun i _ => B i)
  --> this : 0 ≤ ∑ i, (3 * ⟪(O.bo b i) v, (O.bo b i) v⟫ - ∑ j ∈ univ.erase i, ⟪(O.bo b i) v, (O.bo b j) v⟫ - 2 * ∑ j ∈ univ.erase i, ⟪(O.bo b i) v, (O.bo b j) ((PS i j) v)⟫)
  simp only [sum_sub_distrib, ← mul_sum] at this
  --> this : 0 ≤ 3 * ∑ i, ⟪(O.bo b i) v, (O.bo b i) v⟫ - ∑ x, ∑ j ∈ univ.erase x, ⟪(O.bo b x) v, (O.bo b j) v⟫ - 2 * ∑ i, …
  rw [b_d, b_x, S2, S2]; /-> ⊢ 0 ≤ … - ∑ i, ∑ j ∈ univ.erase i, ⟪(O.bo b i) v, (O.bo b j) v⟫ - 2 * ∑ i, ∑ j ∈ univ.erase i, ⟪(O.bo b i) v, (O.bo b j) ((PS i j) v)⟫ -/ linarith [O.b_g v b]
end Orb
open Numerics
def Lf (x k : ℕ) := if k < ln x then LL (lo x+k) else 0
lemma GM_h {e} (h : e < 2) (i j) : HasSum (fun k => Lf (2*i+e) k*Lf (2*j+e) k) (GM (2*i+e) j) := by
  simp only [GM_eq, GMf, show (2*i+e)%2 = e by omega]
  --> ⊢ HasSum … (∑ x ∈ range (min (ln (2 * i + e)) (ln (2 * j + e))), LL (lo (2 * i + e) + x) * LL (lo (2 * j + e) + x))
  rw [sc (g := fun k => Lf (2*i+e) k*Lf (2*j+e) k) fun k h => by simp [Lf, lt_min_iff.1 h]]
  --> ⊢ HasSum … (∑ i_1 ∈ …, Lf (2 * i + e) i_1 * Lf (2 * j + e) i_1)
  exact hasSum_sum_of_ne_finset_zero fun k h => by simp only [Lf, mem_range] at *; /-> k : ℕ;  h : ¬k < min (ln (2 * i + e)) (ln (2 * j + e))  ⊢ ((if k < ln (2 * i + e) then LL (lo (2 * i + e) + k) else 0) * if k < ln (2 * j + e) then LL (lo (2 * j + e) + k) else 0) = 0 -/ split_ifs <;> first | omega | simp
def bb (s e k : ℕ) (d : ℤ) (x : ℕ × ℕ) := if (om s x.1:ℤ)-om s x.2 = d then Lf (2*gi s x.1 x.2+e) k else 0
def Q4 (n : ℕ) (A G : ℕ → ℕ → ℕ → ℕ → ℝ) := ∑ p ∈ range n, ∑ q ∈ range n, ∑ r ∈ range n, ∑ t ∈ range n, A p q r t*G p q r t
lemma hs2 {f : ℕ → ℝ} {c} (h : HasSum f c) (d : ℤ) : HasSum (fun z : ℤ × ℕ => if d = z.1 then f z.2 else 0) c := by
  refine ((Prod.mk_right_injective d).hasSum_iff ?_).1 (by simpa [Function.comp_def])
  --> ⊢ ∀ x ∉ Set.range (Prod.mk d), (if d = x.1 then f x.2 else 0) = 0
  rintro ⟨a, b⟩ h; /-> a : ℤ;  b : ℕ;  h : (a, b) ∉ Set.range (Prod.mk d)  ⊢ (if d = (a, b).1 then f (a, b).2 else 0) = 0 -/ exact if_neg (by rintro rfl; /-> h : (d, b) ∉ Set.range (Prod.mk d)  ⊢ False -/ exact h ⟨b, rfl⟩)
lemma hs3 {f g : ℕ → ℝ} {c} (h : HasSum (fun k => f k*g k) c) (d e : ℤ) (P : Prop) [Decidable P] (k : P ↔ d = e) : HasSum (fun z : ℤ × ℕ => (if d = z.1 then f z.2 else 0)*(if e = z.1 then g z.2 else 0)) (if P then c else 0) := by
  split_ifs with p
  --> p : P  ⊢ HasSum (fun z => (if d = z.1 then f z.2 else 0) * if e = z.1 then g z.2 else 0) c
  · exact (hs2 h d).congr_fun fun z => by rw [← k.1 p]; /-> z : ℤ × ℕ  ⊢ ((if d = z.1 then f z.2 else 0) * if d = z.1 then g z.2 else 0) = if d = z.1 then f z.2 * g z.2 else 0 -/ split_ifs <;> simp
  --> p : ¬P  ⊢ HasSum (fun z => (if d = z.1 then f z.2 else 0) * if e = z.1 then g z.2 else 0) 0
  · exact hasSum_zero.congr_fun fun z => by rw [k] at p; /-> p : ¬d = e;  z : ℤ × ℕ  ⊢ ((if d = z.1 then f z.2 else 0) * if e = z.1 then g z.2 else 0) = 0 -/ split_ifs <;> first | omega | simp
lemma cert (F : Facts) {s} (hs : s < 2) (O : Orb) (hM : O.M = MM s) (v) (h : Anti v) (n : ⟪v,v⟫ = 1) :
    Q4 (MM s) (CC s) (O.g2 v)-GM (2*g0 s+0) (g0 s)-16*ty s-56*|qd s| ≤ ∑ p ∈ range (MM s), ∑ q ∈ range (MM s), hP s p q*O.g1 v p q := by
  have L {e} (he : e < 2) g : HasSum (fun z : ℤ × ℕ => O.B2 (bb s e z.2 z.1) g) (Q4 (MM s) (Lam s e) g) := by
    simp only [Orb.B2, Orb.P2, sum_product, hM]
    --> ⊢ HasSum (fun z => ∑ x ∈ range (MM s), ∑ x_1 ∈ range (MM s), ∑ x_2 ∈ range (MM s), ∑ x_3 ∈ range (MM s), bb s e z.2 z.1 (x, x_1) * bb s e z.2 z.1 (x_2, x_3) * g x x_1 x_2 x_3) (Q4 (MM s) (Lam s e) g)
    exact hasSum_sum fun p _ => hasSum_sum fun r _ => hasSum_sum fun q _ => hasSum_sum fun t _ => (hs3 (GM_h he _ _) _ _ _ (by dsimp only; omega)).mul_right _
  have l : HasSum (fun z : ℤ × ℕ => ∑ x ∈ O.P2, bb s 0 z.2 z.1 x*(if 0 = z.1 then Lf (2*g0 s+0) z.2 else 0)*O.g1 v x.1 x.2) (∑ x ∈ O.P2, Lin s x.1 x.2*O.g1 v x.1 x.2) :=
    hasSum_sum fun x _ => (hs3 (GM_h two_pos _ _) _ _ _ (by omega)).mul_right _
  have G := (((((hs3 (GM_h two_pos (g0 s) (g0 s)) 0 0 True (by simp)).mul_right ⟪v,v⟫).add (l.mul_left 2)).add (L two_pos _)).add (L two_pos _)).nonneg fun z => O.cG v _ _
  --> G : 0 ≤ ((if True then GM (2 * g0 s + 0) (g0 s) else 0) * ⟪v, v⟫ + 2 * ∑ x ∈ O.P2, Lin s x.1 x.2 * O.g1 v x.1 x.2 + Q4 (MM s) (Lam s 0) fun p r q t => (if p = q then 1 else 0) * O.g1 v r t) + Q4 (MM s) (Lam s 0) fun p r q t => O.g2 v r q p t
  have T := ((((L one_lt_two _).mul_left 3).sub (L one_lt_two _)).sub ((L one_lt_two _).mul_left 2)).nonneg fun z => O.cT v _ h
  --> T : 0 ≤ ((3 * Q4 (MM s) (Lam s 1) fun p r q t => (if p = q then 1 else 0) * O.g1 v r t) - Q4 (MM s) (Lam s 1) fun p r q t => O.g2 v r q p t) - 2 * Q4 (MM s) (Lam s 1) fun p r q t => O.g2 v r q t p
  have X := psd_psd (F.X_ s hs) (hM ▸ O.cX v) (fun i j => by simp only [Orb.g1, Orb.g2, real_inner_comm])
  --> X : 0 ≤ ∑ i ∈ range (MM s), ∑ j ∈ range (MM s), (Xf s i j + if i = j then |yd s i| else 0) * (7 * O.g1 v i j - ∑ q ∈ range (MM s), O.g2 v i q j q)
  have Q := mul_nonneg (abs_nonneg (qd s)) (O.cQ v)
  --> Q : 0 ≤ |qd s| * (56 * ⟪v, v⟫ - 14 * ∑ p ∈ range O.M, O.g1 v p p + ∑ p ∈ range O.M, ∑ q ∈ range O.M, O.g2 v p q p q)
  have Y := sum_nonneg fun p (m : p ∈ range O.M) => mul_nonneg (abs_nonneg (yd s p)) (O.cY v h (mem_range.1 m))
  --> Y : 0 ≤ ∑ i ∈ range O.M, |yd s i| * (16 * ⟪v, v⟫ - 2 * ∑ q ∈ range O.M, O.g1 v q q - (7 * O.g1 v i i - ∑ q ∈ range O.M, O.g2 v i q i q))
  simp only [Orb.P2, sum_product, hM, n, if_true] at G X Q Y
  --> G : 0 ≤ (GM (2 * g0 s + 0) (g0 s) * 1 + 2 * ∑ x ∈ range (MM s), ∑ x_1 ∈ range (MM s), Lin s x x_1 * O.g1 v x x_1 + …) + …
  --> Q : 0 ≤ |qd s| * (56 * 1 - 14 * ∑ x ∈ range (MM s), O.g1 v x x + ∑ x ∈ range (MM s), ∑ x_1 ∈ range (MM s), O.g2 v x x_1 x x_1)
  --> Y : 0 ≤ ∑ x ∈ range (MM s), |yd s x| * (16 * 1 - 2 * ∑ x ∈ range (MM s), O.g1 v x x - (7 * O.g1 v x x - ∑ x_1 ∈ range (MM s), O.g2 v x x_1 x x_1))
  clear L l
  generalize O.g1 v = a at *; generalize O.g2 v = b at *
  --> a : ℕ → ℕ → ℝ;  b : ℕ → ℕ → ℕ → ℕ → ℝ
  --> T : 0 ≤ ((3 * Q4 (MM s) (Lam s 1) fun p r q t => (if p = q then 1 else 0) * a r t) - Q4 (MM s) (Lam s 1) fun p r q t => b r q p t) - 2 * Q4 (MM s) (Lam s 1) fun p r q t => b r q t p
  --> X : 0 ≤ ∑ i ∈ range (MM s), ∑ j ∈ range (MM s), … * (7 * a i j - ∑ q ∈ range (MM s), b i q j q)
  --> G : 0 ≤ (GM (2 * g0 s + 0) (g0 s) * 1 + 2 * ∑ x ∈ range (MM s), ∑ x_1 ∈ range (MM s), Lin s x x_1 * a x x_1 + Q4 (MM s) (Lam s 0) fun p r q t => (if p = q then 1 else 0) * a r t) + Q4 (MM s) (Lam s 0) fun p r q t => b r q p t
  --> Q : 0 ≤ |qd s| * (56 * 1 - 14 * ∑ x ∈ range (MM s), a x x + ∑ x ∈ range (MM s), ∑ x_1 ∈ range (MM s), b x x_1 x x_1)
  --> Y : 0 ≤ ∑ x ∈ range (MM s), |yd s x| * (16 * 1 - 2 * ∑ x ∈ range (MM s), a x x - (7 * a x x - ∑ x_1 ∈ range (MM s), b x x_1 x x_1))
  --> ⊢ Q4 (MM s) (CC s) b - GM (2 * g0 s + 0) (g0 s) - 16 * ty s - 56 * |qd s| ≤ ∑ p ∈ range (MM s), ∑ q ∈ range (MM s), hP s p q * a p q
  have e1 e : Q4 (MM s) (Lam s e) (fun p r q t => (if p = q then 1 else 0)*a r t) = ∑ r ∈ range (MM s), ∑ t ∈ range (MM s), (∑ p ∈ range (MM s), Lam s e p r p t)*a r t := by
    simp only [sum_mul]; /-> ⊢ … = ∑ x ∈ range (MM s), ∑ x_1 ∈ range (MM s), ∑ i ∈ range (MM s), Lam s e i x i x_1 * a x x_1 -/ exact sum_comm.trans (sc fun r _ => Eq.trans (sc fun p h => by simp [h]) sum_comm)
  have e2 (A g : ℕ → ℕ → ℕ → ℕ → ℝ) : Q4 (MM s) A (fun p r q t => g r q p t) = Q4 (MM s) (fun a b c d => A c a b d) g := sum_comm.trans (sc fun _ _ => sum_comm)
  have e3 : Q4 (MM s) (Lam s 1) (fun p r q t => b r q t p) = Q4 (MM s) (fun a b c d => Lam s 1 d a b c) b := sum_comm.trans (sc fun _ _ => sum_comm.trans (sc fun _ _ => sum_comm))
  rw [e1, e2 _ b] at G T; rw [e3] at T
  --> T : 0 ≤ 3 * ∑ r ∈ range (MM s), ∑ t ∈ range (MM s), (∑ p ∈ range (MM s), Lam s 1 p r p t) * a r t - Q4 (MM s) (fun a b c d => Lam s 1 c a b d) b - 2 * Q4 (MM s) (fun a b c d => Lam s 1 d a b c) b
  --> G : 0 ≤ … + ∑ r ∈ range (MM s), ∑ t ∈ range (MM s), (∑ p ∈ range (MM s), Lam s 0 p r p t) * a r t + Q4 (MM s) (fun a b c d => Lam s 0 c a b d) b
  have x1 : Q4 (MM s) (CC s) b = ∑ p ∈ range (MM s), ∑ r ∈ range (MM s), Xf s p r*∑ q ∈ range (MM s), b p q r q-|qd s| *∑ p ∈ range (MM s), ∑ q ∈ range (MM s), b p q p q-Q4 (MM s) (fun a b c d => Lam s 0 c a b d) b+Q4 (MM s) (fun a b c d => Lam s 1 c a b d) b+2*Q4 (MM s) (fun a b c d => Lam s 1 d a b c) b := by
    simp only [Q4, CC, add_mul, sub_mul, sum_add_distrib, sum_sub_distrib, mul_assoc, ← mul_sum _ _ (2:ℝ)]
    congr 3; simp only [mul_sum]; rw [← sum_sub_distrib]; refine sc fun p hp => ?_
    --> p : ℕ;  hp : p < MM s
    --> ⊢ ∑ x ∈ range (MM s), ∑ x_1 ∈ range (MM s), ∑ x_2 ∈ range (MM s), (if x = x_2 then Xe s p x_1 - if p = x_1 then |qd s| else 0 else 0) * b p x x_1 x_2 = ∑ x ∈ range (MM s), ∑ i ∈ range (MM s), Xf s p x * b p i x i - ∑ i ∈ range (MM s), |qd s| * b p i p i
    conv_rhs => rw [sum_comm, ← sum_sub_distrib]
    --> ⊢ … = ∑ x ∈ range (MM s), (∑ x_1 ∈ range (MM s), Xf s p x_1 * b p x x_1 x - |qd s| * b p x p x)
    refine sc fun q hq => ?_
    --> q : ℕ;  hq : q < MM s
    --> ⊢ ∑ x ∈ range (MM s), ∑ x_1 ∈ range (MM s), (if q = x_1 then Xe s p x - if p = x then |qd s| else 0 else 0) * b p q x x_1 = ∑ x ∈ range (MM s), Xf s p x * b p q x q - |qd s| * b p q p q
    have e r : Xe s p r = Xf s p r := by unfold Xe XT; /-> ⊢ (if p < MM s ∧ r < MM s then if p < MM s ∧ r < MM s then Xf s p r else 0 else Xf s p r) = Xf s p r -/ split_ifs <;> rfl
    simp [e, hp, hq, sub_mul]
  have x2 p r : Xf s p r*(7*a p r) = hP s p r*a p r-2*(Lin s p r*a p r)-(∑ q ∈ range (MM s), Lam s 0 q p q r)*a p r-3*((∑ q ∈ range (MM s), Lam s 1 q p q r)*a p r)+(if p = r then (2*ty s+14*|qd s|)*a p r else 0) := by unfold Xf; /-> ⊢ (hP s p r - 2 * Lin s p r - ∑ p_1 ∈ range (MM s), Lam s 0 p_1 p p_1 r - 3 * ∑ p_1 ∈ range (MM s), Lam s 1 p_1 p p_1 r + if p = r then 2 * ty s + 14 * |qd s| else 0) / 7 * (7 * a p r) = … -/ split_ifs <;> ring
  simp only [add_mul, sum_add_distrib, ite_mul, zero_mul, sum_ite_eq, sum_ite_mem, inter_self] at X
  --> X : 0 ≤ ∑ x ∈ range (MM s), ∑ x_1 ∈ range (MM s), Xf s x x_1 * (7 * a x x_1 - ∑ q ∈ range (MM s), b x q x_1 q) + ∑ x ∈ range (MM s), |yd s x| * (7 * a x x - ∑ q ∈ range (MM s), b x q x q)
  simp only [mul_sub, x2, sum_add_distrib, sum_sub_distrib, sum_ite_eq, sum_ite_mem, inter_self, ← mul_sum, ← sum_mul] at X Y
  --> Y : 0 ≤ (∑ i ∈ range (MM s), |yd s i|) * (16 * 1) - (∑ i ∈ range (MM s), |yd s i|) * (2 * ∑ x ∈ range (MM s), a x x) - (∑ x ∈ range (MM s), |yd s x| * (7 * a x x) - ∑ x ∈ range (MM s), |yd s x| * ∑ x_1 ∈ range (MM s), b x x_1 x x_1)
  rw [x1]; unfold ty at *; linarith
end
noncomputable section
open MeasureTheory Finset Numerics
open scoped ComplexConjugate RealInnerProductSpace Real
lemma logz {z : ℂ} (h : 0 < z.re) : Complex.log z = ⟨lre z.re z.im, lang z.re z.im⟩ := by
  apply Complex.ext
  --> ⊢ (Complex.log z).re = { re := lre z.re z.im, im := lang z.re z.im }.re
  · rw [Complex.log_re, Complex.norm_def, Real.log_sqrt (Complex.normSq_nonneg _)]; /-> ⊢ Real.log (Complex.normSq z) / 2 = { re := lre z.re z.im, im := lang z.re z.im }.re -/ rfl
  --> ⊢ (Complex.log z).im = { re := lre z.re z.im, im := lang z.re z.im }.im
  · have := abs_lt.1 (Complex.abs_arg_lt_pi_div_two_iff.2 (.inl h))
    --> this : -(π / 2) < z.arg ∧ z.arg < π / 2
    simp only [Complex.log_im, lang]; /-> ⊢ z.arg = Real.arctan (z.im / z.re) -/ rw [← Complex.tan_arg, Real.arctan_tan this.1 this.2]
lemma BB_e (b : ℝ) (s t) : b+tc s t = ⟨b+tre s t, tim s t⟩ := by apply Complex.ext <;> simp [tc]
lemma AA_e (a b s t) : AA a b (tc s t) = ⟨Are a b (b+tre s t) (tim s t), Aim b (b+tre s t) (tim s t)⟩ := by
  rw [AA, BB_e]; /-> ⊢ ↑a + ↑b - ↑b * ↑b / { re := b + tre s t, im := tim s t } = … -/ apply Complex.ext <;> simp [Are, Aim, Complex.div_re, Complex.div_im]
lemma cis_e (x y) : cis 0 x y = (Complex.exp ⟨x,y⟩).re ∧ cis 1 x y = (Complex.exp ⟨x,y⟩).im := by simp [cis, Complex.exp_re, Complex.exp_im]
lemma R2_e {a b} (ha : 0 < a) (hb : 0 < b) (s t j k d) : RF a b (tc s t) (j+d+k) k (k+d) = ⟨R2g s t 0 j k d a b, R2g s t 1 j k d a b⟩ := by
  have A := AA_p ha hb (tc_p s t)
  --> A : 0 < (AA a b (tc s t)).re
  have B := BB_p hb (tc_p s t)
  --> B : 0 < (↑b + tc s t).re
  have e (c : ℝ) (n m p : ℕ) : c*tc s t^n/(b+tc s t)^m/AA a b (tc s t)^p = (c*kt s t^n:ℝ)*Complex.exp (n*(ka s t*.I)-m*Complex.log (b+tc s t)-p*Complex.log (AA a b (tc s t))) := by
    simp only [Complex.exp_sub, Complex.exp_nat_mul, Complex.exp_log (nz A), Complex.exp_log (nz B)]
    --> ⊢ … = ↑(c * kt s t ^ n) * (Complex.exp (↑(ka s t) * Complex.I) ^ n / (↑b + tc s t) ^ m / AA a b (tc s t) ^ p)
    generalize b+tc s t = x; generalize AA a b _ = y; rw [tc_e]; push_cast; /-> x y : ℂ  ⊢ ↑c * (↑(kt s t) * Complex.exp (↑(ka s t) * Complex.I)) ^ n / x ^ m / y ^ p = ↑c * ↑(kt s t) ^ n * (… / x ^ m / y ^ p) -/ ring
  rw [logz A, logz B] at e
  --> e : ∀ (c : ℝ) (n m p : ℕ), … = ↑(c * kt s t ^ n) * Complex.exp (↑n * (↑(ka s t) * Complex.I) - ↑m * { re := lre (↑b + tc s t).re (↑b + tc s t).im, im := lang (↑b + tc s t).re (↑b + tc s t).im } - ↑p * { re := lre (AA a b (tc s t)).re (AA a b (tc s t)).im, im := lang (AA a b (tc s t)).re (AA a b (tc s t)).im })
  rw [RF, min_eq_left (by omega), sc fun l h => Eq.trans (by rw [show j+d+k-l = j+d+(k-l) by omega]; push_cast; rfl) (e (k.choose l*(k+d).choose l*l.factorial*(j+d+(k-l)).factorial*π^2) ((k-l)+(k+d-l)) (k+(k+d)-l+1) (j+d+(k-l)+1))]
  apply Complex.ext <;> simp only [Complex.re_sum, Complex.im_sum, Complex.re_ofReal_mul, Complex.im_ofReal_mul, R2g, AA_e, BB_e] <;>
    exact sc fun _ _ => congrArg _ (by simp [cis, Complex.exp_re, Complex.exp_im])
lemma Z2_e {a b} (ha : 0 < a) (hb : 0 < b) (s t d k) : kc s t*ZF a b d k (tc s t) = ⟨Z2g s t 0 a b d k, Z2g s t 1 a b d k⟩ := by
  have e (z : ℂ) (X Y) (h : z = ⟨X,Y⟩) : kc s t*(π*Complex.exp z) = ⟨π*(kr s t*cis 0 X Y-ki s t*cis 1 X Y), π*(kr s t*cis 1 X Y+ki s t*cis 0 X Y)⟩ := by
    apply Complex.ext <;> simp [cis_e, h, kc] <;> ring
  refine e _ _ _ ?_
  rw [logz (AA_p ha hb (tc_p s t)), logz (BB_p hb (tc_p s t)), AA_e, BB_e]
  apply Complex.ext <;> simp [Complex.div_re, Complex.div_im, sq] <;> ring
def PE (s d a c b e : ℕ) := ∑ t ∈ range (nt s), RF (al (pai a)+al (pai c)) (al (pai b)+al (pai e)) (tc s t) ((pm a+pm c-d)/2+d+(pm b+pm e-d)/2) ((pm b+pm e-d)/2) ((pm b+pm e-d)/2+d) *
  (kc s t*ZF (zb (pzi a)+zb (pzi c)) (zb (pzi b)+zb (pzi e)) (zm (pzi a) (pzi c)-zm (pzi b) (pzi e)) (zk (pzi a) (pzi c)+zk (pzi b) (pzi e)) (tc s t))
lemma al2 (i j) : 0 < al i+al j := add_pos (al_p i) (al_p j)
lemma zb2 (i j) : 0 < zb i+zb j := add_pos (zb_p i) (zb_p j)
lemma PE_s (s d a c b e) : PE s d a c b e = PE s d b e a c := sc fun t _ => by
  rw [RF_s (al2 ..) (al2 ..) (tc_p ..), ZF_s (zb2 ..) (zb2 ..) (tc_p ..), add_comm (zk ..)]
lemma PE_l (s d a c b e) : PE s d a c b e = PE s d c a b e := by
  have m i j : zm i j = zm j i := by unfold zm; /-> ⊢ (zb i * zc i + zb j * zc j) / (zb i + zb j) = (zb j * zc j + zb i * zc i) / (zb j + zb i) -/ ring
  have k i j : zk i j = zk j i := by unfold zk; /-> ⊢ zb i * zb j / (zb i + zb j) * (zc i - zc j) ^ 2 = zb j * zb i / (zb j + zb i) * (zc j - zc i) ^ 2 -/ ring
  unfold PE; rw [add_comm (al (pai a)), add_comm (pm a), add_comm (zb (pzi a)), m (pzi a), k (pzi a)]
lemma E0_e (F : Facts) {x y} (hx : x < n0) (hy : y < n0) (s : xs y = xs x) (d : xd y = xd x) : E0 x y = (PE (xs x) (xd x) (xa x) (xc x) (xa y) (xc y)).re := by
  simp only [E0_eq, E0f, PE, Complex.re_sum]; refine sc fun t h => ?_
  --> t : ℕ;  h : t < nt (xs x)  ⊢ (long)
  have a b : (b*nt (xs x)+t)/nt (xs x) = b := Nat.div_eq_of_lt_le (by omega) (by linarith)
  have b b : (b*nt (xs x)+t)%nt (xs x) = t := Nat.mul_add_mod_of_lt h
  have c (n : ℕ) : (2*n+0)/2 = n ∧ (2*n+1)/2 = n ∧ (2*n+0)%2 = 0 ∧ (2*n+1)%2 = 1 := by omega
  rw [R2_e (al2 ..) (al2 ..), Z2_e (zb2 ..) (zb2 ..)]
  simp only [RR_eq, RRf, ZZ_eq, ZZf, F.x0_ x hx, c, a, b, F.x0_ y hy, d, Complex.mul_re]
lemma ct_c (f g) (A : ℕ → ℕ → ℝ) : (ct f fun a => ct g fun b => A a b) = ct g fun b => ct f fun a => A a b := by
  simp only [ct, mul_sum]; /-> ⊢ ∑ x ∈ range (fn f), ∑ i ∈ range (fn g), co (fo f + x) * (co (fo g + i) * A (fs f + x) (fs g + i)) = ∑ x ∈ range (fn g), ∑ i ∈ range (fn f), co (fo g + x) * (co (fo f + i) * A (fs f + i) (fs g + x)) -/ exact sum_comm.trans (sc fun _ _ => sc fun _ _ => by ring)
lemma half (F : Facts) {v} (h : v < n2) (A B : ℕ → ℝ) (E : ℕ → ℕ → ℝ) (sy : ∀ a c, E a c = E c a) (a : ∀ x < n0, xs x = vs v → xd x = vd v → A x = E (xa x) (xc x))
    (b : ∀ u, B u = ct (ur u) fun c => A (ix0 (ud u) (ua u) c)) : (ct (vp v) fun a => B (ix1 (vd v) (vr v) a)) = ct (vp v) fun a => ct (vr v) (E a) := by
  refine sc fun i hi => congrArg _ ?_
  --> i : ℕ;  hi : i < fn (vp v)
  --> ⊢ (fun a => B (ix1 (vd v) (vr v) a)) (fs (vp v) + i) = (fun a => ct (vr v) (E a)) (fs (vp v) + i)
  obtain ⟨l, s, d, p, r⟩ := F.x2_ v h i hi
  --> l : ix1 (vd v) (vr v) (fs (vp v) + i) < n1;  s : us (ix1 (vd v) (vr v) (fs (vp v) + i)) = vs v
  --> d : ud (ix1 (vd v) (vr v) (fs (vp v) + i)) = vd v
  --> p : ua (ix1 (vd v) (vr v) (fs (vp v) + i)) = fs (vp v) + i
  --> r : ur (ix1 (vd v) (vr v) (fs (vp v) + i)) = vr v
  dsimp only; generalize ix1 _ _ _ = u at *
  --> u : ℕ;  l : u < n1;  s : us u = vs v;  d : ud u = vd v;  p : ua u = fs (vp v) + i;  r : ur u = vr v
  --> ⊢ B u = ct (vr v) (E (fs (vp v) + i))
  rw [b, ← r, ← p]; refine sc fun j hj => congrArg _ ?_
  --> j : ℕ;  hj : j < fn (ur u)
  --> ⊢ (fun c => A (ix0 (ud u) (ua u) c)) (fs (ur u) + j) = E (ua u) (fs (ur u) + j)
  obtain ⟨l, s', d', o⟩ := F.x1_ u l j hj
  --> l : ix0 (ud u) (ua u) (fs (ur u) + j) < n0;  s' : xs (ix0 (ud u) (ua u) (fs (ur u) + j)) = us u
  --> d' : xd (ix0 (ud u) (ua u) (fs (ur u) + j)) = ud u
  --> o : xa (ix0 (ud u) (ua u) (fs (ur u) + j)) = ua u ∧ xc (ix0 (ud u) (ua u) (fs (ur u) + j)) = fs (ur u) + j ∨ xc (ix0 (ud u) (ua u) (fs (ur u) + j)) = ua u ∧ xa (ix0 (ud u) (ua u) (fs (ur u) + j)) = fs (ur u) + j
  refine (a _ l (s'.trans s) (d'.trans d)).trans ?_
  --> ⊢ E (xa (ix0 (ud u) (ua u) (fs (ur u) + j))) (xc (ix0 (ud u) (ua u) (fs (ur u) + j))) = E (ua u) (fs (ur u) + j)
  rcases o with o | o <;> rw [o.1, o.2]; /-> o : xc (ix0 (ud u) (ua u) (fs (ur u) + j)) = ua u ∧ xa (ix0 (ud u) (ua u) (fs (ur u) + j)) = fs (ur u) + j  ⊢ E (fs (ur u) + j) (ua u) = E (ua u) (fs (ur u) + j) -/ exact sy _ _
def CE (s d p r q t) := ct p fun a => ct r fun c => ct q fun b => ct t fun e => (PE s d a c b e).re
lemma CE_l (s d p r q t) : CE s d p r q t = CE s d r p q t := by unfold CE; rw [ct_c]; /-> ⊢ (ct r fun b => ct p fun a => ct q fun b_1 => ct t fun e => (PE s d a b b_1 e).re) = ct r fun a => ct p fun c => ct q fun b => ct t fun e => (PE s d a c b e).re -/ simp only [PE_l]
lemma CE_s (s d p r q t) : CE s d p r q t = CE s d q t p r := by
  unfold CE; simp only [ct_c r q, ct_c r t, ct_c p q, ct_c p t]; /-> ⊢ (ct q fun b => ct t fun b_1 => ct p fun a => ct r fun a_1 => (PE s d a a_1 b b_1).re) = ct q fun a => ct t fun c => ct p fun b => ct r fun e => (PE s d a c b e).re -/ conv_lhs => enter [2,b,2,e,2,a,2,c]; rw [PE_s]
lemma E4_e (F : Facts) {v w} (hv : v < n2) (hw : w < n2) (s : vs w = vs v) (d : vd w = vd v) : E4 v w = CE (vs v) (vd v) (vp v) (vr v) (vp w) (vr w) := by
  rw [E4_eq]
  --> ⊢ E4f v w = CE (vs v) (vd v) (vp v) (vr v) (vp w) (vr w)
  refine half F hv (E2 · w) (E3 · w) _ (fun a c => by simp only [PE_l _ _ a c]) (fun x hx a b => ?_) fun u => E3_eq _ _
  --> x : ℕ;  hx : x < n0;  a : xs x = vs v;  b : xd x = vd v
  --> ⊢ E2 x w = ct (vp w) fun b => ct (vr w) fun e => (PE (vs v) (vd v) (xa x) (xc x) b e).re
  rw [E2_eq]
  --> ⊢ E2f x w = ct (vp w) fun b => ct (vr w) fun e => (PE (vs v) (vd v) (xa x) (xc x) b e).re
  refine half F hw (E0s x) (E1 x) _ (fun a c => by rw [PE_s, PE_l, PE_s]) (fun y hy c e => ?_) fun u => E1_eq _ _
  --> y : ℕ;  hy : y < n0;  c : xs y = vs w;  e : xd y = vd w
  --> ⊢ E0s x y = (PE (vs v) (vd v) (xa x) (xc x) (xa y) (xc y)).re
  unfold E0s; split_ifs
  --> h✝ : y ≤ x  ⊢ E0 x y = (PE (vs v) (vd v) (xa x) (xc x) (xa y) (xc y)).re
  · rw [E0_e F hx hy (by omega) (by omega), a, b]
  --> h✝ : ¬y ≤ x  ⊢ E0 y x = (PE (vs v) (vd v) (xa x) (xc x) (xa y) (xc y)).re
  · rw [E0_e F hy hx (by omega) (by omega), c, e, s, d, PE_s]
def dd (u v : ℕ) := (u-v)+(v-u)
lemma JJ_e (F : Facts) {s p q r t} (hs : s < 3) (hp : p < MM s) (hq : q < MM s) (hr : r < MM s) (ht : t < MM s) :
    JJ s p q r t = if om s p+om s q = om s r+om s t then CE s (dd (om s p) (om s r)) (ofn s p) (ofn s r) (ofn s q) (ofn s t) else 0 := by
  unfold JJ; split_ifs with h; swap; /-> h : ¬om s p + om s q = om s r + om s t  ⊢ 0 = 0 -/ rfl
  --> h : om s p + om s q = om s r + om s t
  --> ⊢ E4s (ix2 s p r) (ix2 s q t) = CE s (dd (om s p) (om s r)) (ofn s p) (ofn s r) (ofn s q) (ofn s t)
  obtain ⟨a, b, c, d⟩ := F.x3_ s hs p hp r hr
  --> a : ix2 s p r < n2;  b : vs (ix2 s p r) = s;  c : vd (ix2 s p r) = om s p - om s r + (om s r - om s p)
  --> d : vp (ix2 s p r) = ofn s p ∧ vr (ix2 s p r) = ofn s r ∨ vr (ix2 s p r) = ofn s p ∧ vp (ix2 s p r) = ofn s r
  obtain ⟨a', b', c', d'⟩ := F.x3_ s hs q hq t ht
  --> a' : ix2 s q t < n2;  b' : vs (ix2 s q t) = s
  --> c' : vd (ix2 s q t) = om s q - om s t + (om s t - om s q)
  --> d' : vp (ix2 s q t) = ofn s q ∧ vr (ix2 s q t) = ofn s t ∨ vr (ix2 s q t) = ofn s q ∧ vp (ix2 s q t) = ofn s t
  generalize ix2 s p r = v at *; generalize ix2 s q t = w at *
  --> v : ℕ;  a : v < n2;  b : vs v = s;  c : vd v = om s p - om s r + (om s r - om s p)
  --> d : vp v = ofn s p ∧ vr v = ofn s r ∨ vr v = ofn s p ∧ vp v = ofn s r;  w : ℕ;  a' : w < n2
  --> b' : vs w = s;  c' : vd w = om s q - om s t + (om s t - om s q)
  --> d' : vp w = ofn s q ∧ vr w = ofn s t ∨ vr w = ofn s q ∧ vp w = ofn s t
  --> ⊢ E4s v w = CE s (dd (om s p) (om s r)) (ofn s p) (ofn s r) (ofn s q) (ofn s t)
  have e : vd w = vd v := by omega
  have : E4s v w = CE s (vd v) (vp v) (vr v) (vp w) (vr w) := by
    unfold E4s; split_ifs
    --> h✝ : w ≤ v  ⊢ E4 v w = CE s (vd v) (vp v) (vr v) (vp w) (vr w)
    · rw [E4_e F a a' (by omega) e, b]
    --> h✝ : ¬w ≤ v  ⊢ E4 w v = CE s (vd v) (vp v) (vr v) (vp w) (vr w)
    · rw [E4_e F a' a (by omega) e.symm, b', e, CE_s]
  rw [this, c, dd]
  --> ⊢ CE s (om s p - om s r + (om s r - om s p)) (vp v) (vr v) (vp w) (vr w) = CE s (om s p - om s r + (om s r - om s p)) (ofn s p) (ofn s r) (ofn s q) (ofn s t)
  rcases d with d | d <;> rcases d' with d' | d' <;> rw [d.1, d.2, d'.1, d'.2]
  --> d : vp v = ofn s p ∧ vr v = ofn s r;  d' : vr w = ofn s q ∧ vp w = ofn s t
  --> ⊢ CE s … (ofn s p) (ofn s r) (ofn s t) (ofn s q) = …
  · rw [CE_s, CE_l, CE_s]
  --> d : vr v = ofn s p ∧ vp v = ofn s r;  d' : vp w = ofn s q ∧ vr w = ofn s t
  --> ⊢ CE s … (ofn s r) (ofn s p) (ofn s q) (ofn s t) = …
  · rw [CE_l]
  --> d : vr v = ofn s p ∧ vp v = ofn s r;  d' : vr w = ofn s q ∧ vp w = ofn s t
  --> ⊢ CE s … (ofn s r) (ofn s p) (ofn s t) (ofn s q) = …
  · rw [CE_l, CE_s, CE_l, CE_s]
def K2 (s : ℕ) (x : Space × Space) := Kv s (‖x.1-x.2‖^2)
lemma zgm (i j z) : zg i z*zg j z = Real.exp (-zk i j-(zb i+zb j)*(z-zm i j)^2) := by
  have := zb2 i j
  --> this : 0 < zb i + zb j
  rw [zg, zg, ← Real.exp_add, zk, zm]; congr 1; field_simp; /-> ⊢ (-(zb i * (z - zc i) ^ 2) + -(zb j * (z - zc j) ^ 2)) * (zb i + zb j) = -(zb i * zb j * (zc i - zc j) ^ 2) - (z * (zb i + zb j) - (zb i * zc i + zb j * zc j)) ^ 2 -/ ring
lemma Bfm (p q a b c d x) : conj (Bf p a b 0 x)*Bf q c d 0 x = rad (al (pai p)+al (pai q):ℝ) (b+c) (a+d) (cw x)*(zg (pzi p) (x 2)*zg (pzi q) (x 2):ℝ) := by
  rw [← rad_mul]; simp [Bf]; /-> ⊢ (starRingEnd ℂ) (rad (↑(al (pai p))) a b (cw x)) * ↑(zg (pzi p) (x.ofLp 2)) * (rad (↑(al (pai q))) c d (cw x) * ↑(zg (pzi q) (x.ofLp 2))) = (starRingEnd ℂ) (rad (↑(al (pai p))) a b (cw x)) * rad (↑(al (pai q))) c d (cw x) * (↑(zg (pzi p) (x.ofLp 2)) * ↑(zg (pzi q) (x.ofLp 2))) -/ ring
def D4 (u v u' v' a c b e : ℕ) (x : Space × Space) := conj (Bf a (u-5) (5-u) 0 x.1)*Bf c (v-5) (5-v) 0 x.1*(conj (Bf b (u'-5) (5-u') 0 x.2)*Bf e (v'-5) (5-v') 0 x.2)
lemma PE_i (s) {u v u' v' a c b e} (ha : pm a = ab u) (hc : pm c = ab v) (hb : pm b = ab u') (he : pm e = ab v') :
    HI (fun x => D4 u v u' v' a c b e x*∑ t ∈ range (nt s), kc s t*Complex.exp (-tc s t*(‖x.1-x.2‖^2:ℝ))) (if u+u' = v+v' then PE s (dd u v) a c b e else 0) := by
  simp only [D4, Bfm, zgm, PE]
  have h1 : pm a+pm c = (5-u+(v-5))+(u-5+(5-v)) ∧ (5-u+(v-5))+u = (u-5+(5-v))+v := by rw [ha, hc]; unfold ab; /-> ⊢ u - 5 + (5 - u) + (v - 5 + (5 - v)) = 5 - u + (v - 5) + (u - 5 + (5 - v)) ∧ … -/ omega
  have h2 : pm b+pm e = (5-u'+(v'-5))+(u'-5+(5-v')) ∧ (5-u'+(v'-5))+u' = (u'-5+(5-v'))+v' := by rw [hb, he]; unfold ab; /-> ⊢ u' - 5 + (5 - u') + (v' - 5 + (5 - v')) = … ∧ … -/ omega
  generalize 5-u+(v-5) = A at *; generalize u-5+(5-v) = B at *; generalize 5-u'+(v'-5) = C at *; generalize u'-5+(5-v') = D at *
  --> A B : ℕ;  h1 : pm a + pm c = A + B ∧ A + u = B + v;  C D : ℕ
  --> h2 : pm b + pm e = C + D ∧ C + u' = D + v'  ⊢ (long)
  refine (HI.sum (range (nt s)) fun t _ => ((r2_int (al2 (pai a) (pai c)) (al2 (pai b) (pai e)) (tc_p s t) A B C D).prod ((z2_int (zb2 (pzi a) (pzi c)) (zb2 (pzi b) (pzi e)) (tc_p s t) (zm (pzi a) (pzi c)) (zm (pzi b) (pzi e)) (zk (pzi a) (pzi c)+zk (pzi b) (pzi e))).mul (kc s t))).comp cyl2).co (fun x => ?_) ?_
  --> x : Space × Space  ⊢ (long)
  · rw [mul_sum]; refine sc fun t _ => ?_
    --> t : ℕ;  x✝ : t < nt s  ⊢ (long)
    rw [dist_c]; simp only [r2, z2]
    have k (a b c x y z p q r s : ℂ) (h : x+y+z = p+q+r+s) : a*x.exp*(b*y.exp)*(c*z.exp) = a*b*p.exp*(c*(q.exp*r.exp*s.exp)) := by
      have := congrArg Complex.exp h; simp only [Complex.exp_add] at this; /-> this : Complex.exp x * Complex.exp y * Complex.exp z = Complex.exp p * Complex.exp q * Complex.exp r * Complex.exp s -/ linear_combination a*b*c*this
    simp only [Complex.ofReal_exp]; apply k; push_cast; ring
  · by_cases h : u+u' = v+v'; swap
    --> h : ¬u + u' = v + v'  ⊢ (long)
    · simp [h, show A+C ≠ B+D by omega]
    --> h : u + u' = v + v'  ⊢ (long)
    simp only [if_pos h, if_pos (show A+C = B+D by omega), dd]; refine sc fun t _ => ?_
    --> t : ℕ;  x✝ : t < nt s  ⊢ (long)
    congr 1; rcases le_total u v with l | l
    --> l : u ≤ v
    --> ⊢ RF (al (pai a) + al (pai c)) (al (pai b) + al (pai e)) (tc s t) ((pm a + pm c - (u - v + (v - u))) / 2 + (u - v + (v - u)) + (pm b + pm e - (u - v + (v - u))) / 2) ((pm b + pm e - (u - v + (v - u))) / 2) ((pm b + pm e - (u - v + (v - u))) / 2 + (u - v + (v - u))) = RF (al (pai a) + al (pai c)) (al (pai b) + al (pai e)) (tc s t) (A + C) C D
    · congr 1 <;> omega
    --> l : v ≤ u
    --> ⊢ RF (al (pai a) + al (pai c)) (al (pai b) + al (pai e)) (tc s t) ((pm a + pm c - (u - v + (v - u))) / 2 + (u - v + (v - u)) + (pm b + pm e - (u - v + (v - u))) / 2) ((pm b + pm e - (u - v + (v - u))) / 2) ((pm b + pm e - (u - v + (v - u))) / 2 + (u - v + (v - u))) = RF (al (pai a) + al (pai c)) (al (pai b) + al (pai e)) (tc s t) (A + C) C D
    · rw [RF_c]; /-> ⊢ RF (al (pai a) + al (pai c)) (al (pai b) + al (pai e)) (tc s t) … … ((pm b + pm e - (u - v + (v - u))) / 2) = … -/ congr 1 <;> omega
lemma HI.cj {X : Type} [MeasureSpace X] {f : X → ℂ} {c} (h : HI f c) : HI (fun x => conj (f x)) (conj c) := ⟨Complex.conjCLE.toContinuousLinearMap.integrable_comp h.i, by rw [integral_conj, h.e]⟩
lemma PE_r (s) {u v u' v' a c b e} (ha : pm a = ab u) (hc : pm c = ab v) (hb : pm b = ab u') (he : pm e = ab v') :
    HI (fun x => D4 u v u' v' a c b e x*K2 s x) (if u+u' = v+v' then (PE s (dd u v) a c b e).re else 0:ℝ) := by
  refine (((PE_i s ha hc hb he).add (PE_i s hc ha he hb).cj).mul (1/2)).co (fun x => ?_) ?_
  --> x : Space × Space
  --> ⊢ D4 u v u' v' a c b e x * ↑(K2 s x) = 1 / 2 * (D4 u v u' v' a c b e x * ∑ t ∈ range (nt s), kc s t * Complex.exp (-tc s t * ↑(‖x.1 - x.2‖ ^ 2)) + (starRingEnd ℂ) (D4 v u v' u' c a e b x * ∑ t ∈ range (nt s), kc s t * Complex.exp (-tc s t * ↑(‖x.1 - x.2‖ ^ 2))))
  · rw [K2, Kv_e, ← Complex.re_sum, Complex.re_eq_add_conj]; simp only [D4, map_mul, Complex.conj_conj]; ring
  --> ⊢ … = 1 / 2 * ((if u + u' = v + v' then PE s (dd u v) a c b e else 0) + (starRingEnd ℂ) (if v + v' = u + u' then PE s (dd v u) c a e b else 0))
  · rw [PE_l _ _ c, PE_s _ _ a c e, PE_l _ _ e, PE_s _ _ b, show dd v u = dd u v from add_comm ..]
    --> ⊢ … = 1 / 2 * (… + (starRingEnd ℂ) (if v + v' = u + u' then PE s (dd u v) a c b e else 0))
    simp only [eq_comm (a := v+v')]; split_ifs; rw [Complex.re_eq_add_conj]; ring; /-> h✝ : ¬u + u' = v + v'  ⊢ ↑0 = 1 / 2 * (0 + (starRingEnd ℂ) 0) -/ simp
def pf (s p q : ℕ) (x : Space × Space) := (ow s p).f x.1*(ow s q).f x.2
lemma four (n m k l : ℕ) (a b c d A B C D : ℕ → ℂ) (K : ℂ) : (∑ i ∈ range n, a i*A i)*((∑ i ∈ range m, b i*B i)*((∑ i ∈ range k, c i*C i)*((∑ i ∈ range l, d i*D i)*K))) = ∑ i ∈ range n, a i*∑ j ∈ range m, b j*∑ u ∈ range k, c u*∑ v ∈ range l, d v*(A i*B j*(C u*D v)*K) := by
  simp only [sum_mul]; simp only [mul_sum]; /-> ⊢ ∑ x ∈ range n, ∑ x_1 ∈ range m, ∑ x_2 ∈ range k, ∑ i ∈ range l, a x * A x * (b x_1 * B x_1 * (c x_2 * C x_2 * (d i * D i * K))) = ∑ x ∈ range n, ∑ x_1 ∈ range m, ∑ x_2 ∈ range k, ∑ i ∈ range l, a x * (b x_1 * (c x_2 * (d i * (A x * B x_1 * (C x_2 * D i) * K)))) -/ exact sc fun _ _ => sc fun _ _ => sc fun _ _ => sc fun _ _ => by ring
lemma JJ_i (F : Facts) {s p q r t} (hs : s < 3) (hp : p < MM s) (hq : q < MM s) (hr : r < MM s) (ht : t < MM s) :
    HI (fun x => conj (pf s p q x)*pf s r t x*K2 s x) (JJ s p q r t) := by
  have m {p} (h : p < MM s) c (k : c ∈ range (fn (ofn s p))) : pm (fs (ofn s p)+c) = ab (om s p) := (F.fn_ _ (ow_ok F hs h).1 c (mem_range.1 k)).2.trans (ow_ok F hs h).2
  have k0 a A c C b B e E := (PE_r s (m hp a A) (m hr c C) (m hq b B) (m ht e E)).mul (co (fo (ofn s t)+e))
  have k1 a A c C b B := (HI.sum _ (k0 a A c C b B)).mul (co (fo (ofn s q)+b))
  have k2 a A c C := (HI.sum _ (k1 a A c C)).mul (co (fo (ofn s r)+c))
  have k3 a A := (HI.sum _ (k2 a A)).mul (co (fo (ofn s p)+a))
  have key := HI.sum _ k3
  clear k0 k1 k2 k3
  refine key.co (fun x => ?_) ?_
  --> x : Space × Space
  --> ⊢ … = ∑ i ∈ range (fn (ofn s p)), ↑(co (fo (ofn s p) + i)) * ∑ i_1 ∈ range (fn (ofn s r)), ↑(co (fo (ofn s r) + i_1)) * ∑ i_2 ∈ range (fn (ofn s q)), ↑(co (fo (ofn s q) + i_2)) * ∑ i_3 ∈ range (fn (ofn s t)), ↑(co (fo (ofn s t) + i_3)) * (D4 (om s p) (om s r) (om s q) (om s t) (fs (ofn s p) + i) (fs (ofn s r) + i_1) (fs (ofn s q) + i_2) (fs (ofn s t) + i_3) x * ↑(K2 s x))
  · refine Eq.trans (b := conj ((ow s p).f x.1)*((ow s r).f x.1*(conj ((ow s q).f x.2)*((ow s t).f x.2*K2 s x)))) ?_ ?_
    --> ⊢ … = (starRingEnd ℂ) ((ow s p).f x.1) * ((ow s r).f x.1 * ((starRingEnd ℂ) ((ow s q).f x.2) * ((ow s t).f x.2 * ↑(K2 s x))))
    · simp only [pf, map_mul]; /-> ⊢ (starRingEnd ℂ) ((ow s p).f x.1) * (starRingEnd ℂ) ((ow s q).f x.2) * ((ow s r).f x.1 * (ow s t).f x.2) * ↑(K2 s x) = … -/ ring
    --> ⊢ (starRingEnd ℂ) ((ow s p).f x.1) * ((ow s r).f x.1 * ((starRingEnd ℂ) ((ow s q).f x.2) * ((ow s t).f x.2 * ↑(K2 s x)))) = …
    simp only [ow, fw_f, map_sum, map_mul, Complex.conj_ofReal, D4]
    apply four
  --> ⊢ ↑(JJ s p q r t) = ∑ i ∈ range (fn (ofn s p)), ↑(co (fo (ofn s p) + i)) * ∑ i_1 ∈ range (fn (ofn s r)), ↑(co (fo (ofn s r) + i_1)) * ∑ i_2 ∈ range (fn (ofn s q)), ↑(co (fo (ofn s q) + i_2)) * ∑ i_3 ∈ range (fn (ofn s t)), ↑(co (fo (ofn s t) + i_3)) * ↑(if om s p + om s q = om s r + om s t then (PE s (dd (om s p) (om s r)) (fs (ofn s p) + i) (fs (ofn s r) + i_1) (fs (ofn s q) + i_2) (fs (ofn s t) + i_3)).re else 0)
  · rw [JJ_e F hs hp hq hr ht]; /-> ⊢ ↑(if om s p + om s q = om s r + om s t then CE s (dd (om s p) (om s r)) (ofn s p) (ofn s r) (ofn s q) (ofn s t) else 0) = … -/ split_ifs <;> simp only [CE, ct, Complex.ofReal_sum, Complex.ofReal_mul, Complex.ofReal_zero, mul_zero, sum_const_zero]
lemma JJ_s (F : Facts) {s p q r t} (hs : s < 3) (hp : p < MM s) (hq : q < MM s) (hr : r < MM s) (ht : t < MM s) : JJ s q p t r = JJ s p q r t := by
  rw [JJ_e F hs hp hq hr ht, JJ_e F hs hq hp ht hr]
  --> ⊢ (if om s q + om s p = om s t + om s r then CE s (dd (om s q) (om s t)) (ofn s q) (ofn s t) (ofn s p) (ofn s r) else 0) = if om s p + om s q = om s r + om s t then CE s (dd (om s p) (om s r)) (ofn s p) (ofn s r) (ofn s q) (ofn s t) else 0
  refine if_ctx_congr (by omega) (fun h => ?_) fun _ => rfl
  --> h : om s p + om s q = om s r + om s t
  --> ⊢ CE s (dd (om s q) (om s t)) (ofn s q) (ofn s t) (ofn s p) (ofn s r) = CE s (dd (om s p) (om s r)) (ofn s p) (ofn s r) (ofn s q) (ofn s t)
  rw [show dd (om s q) (om s t) = dd (om s p) (om s r) by unfold dd; omega]; /-> ⊢ CE s (dd (om s p) (om s r)) (ofn s q) (ofn s t) (ofn s p) (ofn s r) = … -/ exact CE_s ..
end
noncomputable section
open Finset Numerics
open scoped RealInnerProductSpace
lemma schur {n} {R C : ℕ → ℕ → ℝ} {e : ℝ} (he : 0 < e) (s : ∀ i < n, ∀ j < n, R i j = R j i)
    (h : ∀ y : ℕ → ℂ, e*∑ i ∈ range n, ⟪y i, y i⟫ ≤ QF n R y+QF n (fun i j => ∑ l ∈ range n, (∑ k ∈ range n, R i k*C l k)*R j l) y) (t : ℕ → ℂ) :
    ∃ y : ℕ → ℂ, 0 ≤ 2*∑ i ∈ range n, ⟪y i, t i⟫ - QF n R y + QF n C t := by
  have k (y t : ℕ → ℂ) (a : ∀ i < n, t i = lc n (R i) y) : QF n R y = ∑ i ∈ range n, ⟪y i, t i⟫ ∧ QF n C t = QF n (fun i j => ∑ l ∈ range n, (∑ k ∈ range n, R i k*C l k)*R j l) y := by
    refine ⟨sc fun i m => by simp only [a i m, lc, inner_sum, real_inner_smul_right], ?_⟩
    --> ⊢ QF n C t = QF n (fun i j => ∑ l ∈ range n, (∑ k ∈ range n, R i k * C l k) * R j l) y
    refine (sc fun l p => sc fun k q => by rw [real_inner_comm, a l p, a k q, lc_in]).trans ?_
    --> ⊢ ∑ i ∈ range n, ∑ i_1 ∈ range n, C i i_1 * ∑ i_2 ∈ range n, ∑ j ∈ range n, R i_1 i_2 * R i j * ⟪y i_2, y j⟫ = …
    simp only [QF, mul_sum, sum_mul]
    --> ⊢ ∑ x ∈ range n, ∑ x_1 ∈ range n, ∑ x_2 ∈ range n, ∑ i ∈ range n, C x x_1 * (R x_1 x_2 * R x i * ⟪y x_2, y i⟫) = ∑ x ∈ range n, ∑ x_1 ∈ range n, ∑ x_2 ∈ range n, ∑ i ∈ range n, R x i * C x_2 i * R x_1 x_2 * ⟪y x, y x_1⟫
    refine ((sc fun _ _ => sum_comm).trans sum_comm).trans (sc fun i p => ((sc fun _ _ => sum_comm).trans sum_comm).trans (sc fun j q => sc fun l u => sc fun k v => ?_))
    --> i : ℕ;  p : i < n;  j : ℕ;  q : j < n;  l : ℕ;  u : l < n;  k : ℕ;  v : k < n
    --> ⊢ C l k * (R k i * R l j * ⟪y i, y j⟫) = R i k * C l k * R j l * ⟪y i, y j⟫
    rw [s i p k v, s j q l u]; /-> ⊢ C l k * (R k i * R l j * ⟪y i, y j⟫) = R k i * C l k * R l j * ⟪y i, y j⟫ -/ ring
  let ex (x : Fin n → ℂ) (i : ℕ) := if h : i < n then x ⟨i,h⟩ else 0
  let A := (Matrix.of fun i j : Fin n => (R i j:ℂ)).mulVecLin
  have a x i (m : i < n) : A x ⟨i,m⟩ = lc n (R i) (ex x) := by simp [A, lc, sum_range, ex, Matrix.mulVec, dotProduct]
  obtain ⟨x, hx⟩ := LinearMap.surjective_of_injective ((injective_iff_map_eq_zero A).2 fun x z => by
    --> x : Fin n → ℂ;  z : A x = 0  ⊢ x = 0
    have p := k (ex x) 0 fun i m => by rw [← a x i m, z]; /-> i : ℕ;  m : i < n  ⊢ 0 i = 0 ⟨i, m⟩ -/ rfl
    --> p : QF n R (ex x) = ∑ i ∈ range n, ⟪ex x i, 0 i⟫ ∧ QF n C 0 = QF n (fun i j => ∑ l ∈ range n, (∑ k ∈ range n, R i k * C l k) * R j l) (ex x)
    have q := h (ex x)
    --> q : e * ∑ i ∈ range n, ⟪ex x i, ex x i⟫ ≤ QF n R (ex x) + QF n (fun i j => ∑ l ∈ range n, (∑ k ∈ range n, R i k * C l k) * R j l) (ex x)
    rw [p.1, ← p.2] at q; simp [QF, sum_range, ex] at q
    --> q : e * ∑ x_1, ‖x x_1‖ ^ 2 ≤ 0
    ext j
    --> j : Fin n  ⊢ x j = 0 j
    have := single_le_sum (f := fun j => ‖x j‖^2) (fun _ _ => sq_nonneg _) (mem_univ j)
    --> this : ‖x j‖ ^ 2 ≤ ∑ x_1, ‖x x_1‖ ^ 2
    have : ‖x j‖^2 ≤ 0 := by nlinarith
    simpa using this) (fun i => t i)
  --> x : Fin n → ℂ;  hx : A x = fun i => t ↑i
  have p := k (ex x) t fun i m => by rw [← a x i m, hx]
  --> p : QF n R (ex x) = ∑ i ∈ range n, ⟪ex x i, t i⟫ ∧ QF n C t = QF n (fun i j => ∑ l ∈ range n, (∑ k ∈ range n, R i k * C l k) * R j l) (ex x)
  exact ⟨ex x, by linarith [p.1, p.2, h (ex x), mul_nonneg he.le (sum_nonneg fun i (_ : i ∈ range n) => real_inner_self_nonneg (x := ex x i))]⟩
lemma QF_tri {n} {A : ℕ → ℕ → ℝ} (s : ∀ i < n, ∀ j < n, A i j = A j i) (y : ℕ → ℂ) : QF n (fun i j => if i < j then 0 else (if i = j then 1 else 2)*A i j-if i = j then 1 else 0) y = QF n (fun i j => A i j-if i = j then 1 else 0) y := by
  have k (B : ℕ → ℕ → ℝ) : 2*QF n B y = QF n (fun i j => B i j+B j i) y := by
    simp only [QF, add_mul, sum_add_distrib, two_mul]; congr 1; rw [sum_comm]; /-> ⊢ ∑ y_1 ∈ range n, ∑ x ∈ range n, B x y_1 * ⟪y x, y y_1⟫ = ∑ x ∈ range n, ∑ x_1 ∈ range n, B x_1 x * ⟪y x, y x_1⟫ -/ simp only [real_inner_comm]
  apply mul_left_cancel₀ (two_ne_zero' ℝ); rw [k, k]
  --> ⊢ QF n (fun i j => (if i < j then 0 else …) + if j < i then 0 else (if j = i then 1 else 2) * A j i - if j = i then 1 else 0) y = QF n (fun i j => (A i j - if i = j then 1 else 0) + (A j i - if j = i then 1 else 0)) y
  exact QF_co _ fun i a j b => by rw [s i a j b]; /-> i : ℕ;  a : i < n;  j : ℕ;  b : j < n  ⊢ ((if i < j then 0 else (if i = j then 1 else 2) * A j i - if i = j then 1 else 0) + …) = (A j i - if i = j then 1 else 0) + (A j i - if j = i then 1 else 0) -/ split_ifs <;> first | omega | ring
lemma blk1 (F : Facts) {s e L} (hs : s < 2) (he : e < 2) (hL : L < 21) (t : ℕ → ℂ) : ∃ y : ℕ → ℂ, 0 ≤ 2*∑ i ∈ range (bn s L), ⟪y i, t i⟫ - QF (bn s L) (R4 s e L) y + QF (bn s L) (C4 s e L) t := by
  have pR := F.R_ s hs e he (L/7) (by omega) (L%7) (by omega)
  --> pR : psd (bn s (7 * (L / 7) + L % 7)) fun i j => (↑(Rn (bo s e (7 * (L / 7) + L % 7) + i) j) - 33554432) / 2097152 - R4 s e (7 * (L / 7) + L % 7) i j
  have pC := F.C_ s hs e he (L/7) (by omega) (L%7) (by omega)
  --> pC : psd (bn s (7 * (L / 7) + L % 7)) fun i j => C4 s e (7 * (L / 7) + L % 7) i j - (↑(Cn (bo s e (7 * (L / 7) + L % 7) + i) j) - 134217728) / 1048576
  rw [Nat.div_add_mod] at pR pC
  --> pR : psd (bn s L) fun i j => (↑(Rn (bo s e L + i) j) - 33554432) / 2097152 - R4 s e L i j
  --> pC : psd (bn s L) fun i j => C4 s e L i j - (↑(Cn (bo s e L + i) j) - 134217728) / 1048576
  have pF := F.F_ s hs e he ((min L (20-L)+1)/4) (by omega) ((min L (20-L)+1)%4) (by omega)
  --> pF : psd (bn s (min (4 * ((min L (20 - L) + 1) / 4) + (min L (20 - L) + 1) % 4 - 1) 10)) fun i j => if i < j then 0 else (if i = j then 1 else 2) * FM (bn s (min (4 * ((min L (20 - L) + 1) / 4) + (min L (20 - L) + 1) % 4 - 1) 10)) (bo s e (min (4 * ((min L (20 - L) + 1) / 4) + (min L (20 - L) + 1) % 4 - 1) 10) + i) (bo s e (min (4 * ((min L (20 - L) + 1) / 4) + (min L (20 - L) + 1) % 4 - 1) 10)) j - if i = j then 1 else 0
  rw [Nat.div_add_mod, Nat.add_sub_cancel, min_eq_left (show min L (20-L) ≤ 10 by omega)] at pF
  --> pF : psd (bn s (min L (20 - L))) fun i j => if i < j then 0 else (if i = j then 1 else 2) * FM (bn s (min L (20 - L))) (bo s e (min L (20 - L)) + i) (bo s e (min L (20 - L))) j - if i = j then 1 else 0
  have m : bo s e (min L (20-L)) = bo s e L ∧ bn s (min L (20-L)) = bn s L := by rcases min_choice L (20-L) with h | h <;> simp [h, F.mir_ s hs e he L hL]
  rw [m.1, m.2] at pF
  --> pF : psd (bn s L) fun i j => if i < j then 0 else (if i = j then 1 else 2) * FM (bn s L) (bo s e L + i) (bo s e L) j - if i = j then 1 else 0
  have r := F.row_ s hs e he L hL
  --> r : ∀ i < bn s L, bn (wS (bo s e L + i)) (wL (bo s e L + i)) = bn s L ∧ bo (wS (bo s e L + i)) (wE (bo s e L + i)) (wL (bo s e L + i)) = bo s e L ∧ ∀ j < bn s L, Rn (bo s e L + i) j = Rn (bo s e L + j) i ∧ Cn (bo s e L + i) j = Cn (bo s e L + j) i ∧ Tn (bo s e L + i) j + (134217728 * Rs (bo s e L + i) + 33554432 * Cs (bo s e L + j)) = T0 (bo s e L + i) j + bn s L * 4503599627370496 + 1125899906842624
  clear m; generalize bo s e L = b at *; generalize bn s L = n at *
  --> b n : ℕ;  pR : psd n fun i j => (↑(Rn (b + i) j) - 33554432) / 2097152 - R4 s e L i j
  --> pC : psd n fun i j => C4 s e L i j - (↑(Cn (b + i) j) - 134217728) / 1048576
  --> pF : psd n fun i j => if i < j then 0 else (if i = j then 1 else 2) * FM n (b + i) b j - if i = j then 1 else 0
  --> r : ∀ i < n, bn (wS (b + i)) (wL (b + i)) = n ∧ bo (wS (b + i)) (wE (b + i)) (wL (b + i)) = b ∧ ∀ j < n, Rn (b + i) j = Rn (b + j) i ∧ Cn (b + i) j = Cn (b + j) i ∧ Tn (b + i) j + (134217728 * Rs (b + i) + 33554432 * Cs (b + j)) = T0 (b + i) j + n * 4503599627370496 + 1125899906842624
  --> ⊢ ∃ y, 0 ≤ 2 * ∑ i ∈ range n, ⟪y i, t i⟫ - QF n (R4 s e L) y + QF n (C4 s e L) t
  let R i j := ((Rn (b+i) j:ℝ)-33554432)/2097152
  let C i j := ((Cn (b+i) j:ℝ)-134217728)/1048576
  have sR i (a : i < n) j (c : j < n) : R i j = R j i := by simp only [R, ((r i a).2.2 j c).1]
  have sC i (a : i < n) j (c : j < n) : C i j = C j i := by simp only [C, ((r i a).2.2 j c).2.1]
  have ex (f g : ℕ → ℝ) (a b c d : ℝ) : ∑ k ∈ range n, (f k-a)/c*((g k-b)/d) = (∑ k ∈ range n, f k*g k-(∑ k ∈ range n, f k)*b-a*∑ k ∈ range n, g k+n*(a*b))/(c*d) := by
    simp only [div_mul_div_comm, ← sum_div, sub_mul, mul_sub, sum_sub_distrib, ← sum_mul, ← mul_sum, sum_const, card_range, nsmul_eq_mul]; /-> ⊢ (∑ x ∈ range n, f x * g x - a * ∑ i ∈ range n, g i - ((∑ i ∈ range n, f i) * b - ↑n * a * b)) / (c * d) = (∑ k ∈ range n, f k * g k - (∑ i ∈ range n, f i) * b - a * ∑ i ∈ range n, g i + ↑n * (a * b)) / (c * d) -/ ring
  have T i (a : i < n) l (c : l < n) : ∑ k ∈ range n, R i k*C l k = ((Tn (b+i) l:ℝ)-2^50)/2^41 := by
    have := congrArg (Nat.cast (R := ℝ)) ((r i a).2.2 l c).2.2
    --> this : ↑(Tn (b + i) l + (134217728 * Rs (b + i) + 33554432 * Cs (b + l))) = ↑(T0 (b + i) l + n * 4503599627370496 + 1125899906842624)
    simp only [T0, Rs, Cs, (r i a).1, (r i a).2.1, (r l c).1, if_pos c] at this
    --> this : ↑(Tn (b + i) l + (134217728 * ∑ x ∈ range n, Rn (b + i) x + 33554432 * ∑ x ∈ range n, Cn (b + l) x)) = ↑(∑ x ∈ range n, Rn (b + i) x * Cn (b + l) x + n * 4503599627370496 + 1125899906842624)
    push_cast at this; simp only [R, C]; rw [ex]; linarith
  have M i (a : i < n) j (c : j < n) : FM n (b+i) b j = 2^62*(R i j+∑ l ∈ range n, (∑ k ∈ range n, R i k*C l k)*R j l) := by
    rw [sc fun l h => congrArg (·*R j l) (T i a l h)]; simp only [R]; rw [ex]
    --> ⊢ FM n (b + i) b j = 2 ^ 62 * ((↑(Rn (b + i) j) - 33554432) / 2097152 + (∑ k ∈ range n, ↑(Tn (b + i) k) * ↑(Rn (b + j) k) - (∑ k ∈ range n, ↑(Tn (b + i) k)) * 33554432 - 2 ^ 50 * ∑ k ∈ range n, ↑(Rn (b + j) k) + ↑n * (2 ^ 50 * 33554432)) / (2 ^ 41 * 2097152))
    have : (∑ k ∈ range n, Tn (b+i) k/16777216*Rn (b+j) k)*16777216+∑ k ∈ range n, Tn (b+i) k%16777216*Rn (b+j) k = ∑ k ∈ range n, Tn (b+i) k*Rn (b+j) k := by
      rw [sum_mul, ← sum_add_distrib]; /-> ⊢ ∑ x ∈ range n, (Tn (b + i) x / 16777216 * Rn (b + j) x * 16777216 + Tn (b + i) x % 16777216 * Rn (b + j) x) = … -/ exact sc fun k _ => by rw [mul_right_comm, ← add_mul, Nat.div_add_mod']
    have := congrArg (Nat.cast (R := ℝ)) this
    --> this : ↑(… + …) = ↑(∑ k ∈ range n, Tn (b + i) k * Rn (b + j) k)
    simp only [FM, Ts, Rs, (r i a).1, (r j c).1]; push_cast at this ⊢; linear_combination this
  obtain ⟨y, h⟩ := schur (C := C) (e := 1/2^62) (by positivity) sR (fun y => by
    --> y : ℕ → ℂ
    --> ⊢ 1 / 2 ^ 62 * ∑ i ∈ range n, ⟪y i, y i⟫ ≤ QF n R y + QF n (fun i j => ∑ l ∈ range n, (∑ k ∈ range n, R i k * C l k) * R j l) y
    have := pF.qf y
    --> this : 0 ≤ QF n (fun i j => if i < j then 0 else (if i = j then 1 else 2) * FM n (b + i) b j - if i = j then 1 else 0) y
    rw [QF_tri (A := fun i j => FM n (b+i) b j), QF_sub, QF_one, QF_co y M, QF_mul] at this
    --> this : 0 ≤ 2 ^ 62 * QF n (fun i j => R i j + ∑ l ∈ range n, (∑ k ∈ range n, R i k * C l k) * R j l) y - ∑ i ∈ range n, ⟪y i, y i⟫
    · simp only [QF, add_mul, sum_add_distrib] at this ⊢; /-> this : 0 ≤ 2 ^ 62 * (∑ x ∈ range n, ∑ x_1 ∈ range n, R x x_1 * ⟪y x, y x_1⟫ + ∑ x ∈ range n, ∑ x_1 ∈ range n, (∑ l ∈ range n, (∑ k ∈ range n, R x k * C l k) * R x_1 l) * ⟪y x, y x_1⟫) - ∑ i ∈ range n, ⟪y i, y i⟫  ⊢ … ≤ ∑ i ∈ range n, ∑ j ∈ range n, R i j * ⟪y i, y j⟫ + ∑ x ∈ range n, ∑ x_1 ∈ range n, (∑ l ∈ range n, (∑ k ∈ range n, R x k * C l k) * R x_1 l) * ⟪y x, y x_1⟫ -/ linarith
    --> ⊢ ∀ i < n, ∀ j < n, FM n (b + i) b j = FM n (b + j) b i
    intro i a j c; rw [M i a j c, M j c i a, sR i a j c]; congr 2; simp only [sum_mul]
    --> i : ℕ;  a : i < n;  j : ℕ;  c : j < n
    --> ⊢ ∑ x ∈ range n, ∑ i_1 ∈ range n, R i i_1 * C x i_1 * R j x = ∑ x ∈ range n, ∑ i_1 ∈ range n, R j i_1 * C x i_1 * R i x
    exact sum_comm.trans (sc fun k p => sc fun l q => by rw [sC k p l q]; ring)) t
  --> y : ℕ → ℂ;  h : 0 ≤ 2 * ∑ i ∈ range n, ⟪y i, t i⟫ - QF n R y + QF n C t
  have a := pR.qf y
  --> a : 0 ≤ QF n (fun i j => (↑(Rn (b + i) j) - 33554432) / 2097152 - R4 s e L i j) y
  have c := pC.qf t
  --> c : 0 ≤ QF n (fun i j => C4 s e L i j - (↑(Cn (b + i) j) - 134217728) / 1048576) t
  rw [QF_sub] at a c
  --> a : 0 ≤ QF n (fun i j => (↑(Rn (b + i) j) - 33554432) / 2097152) y - QF n (R4 s e L) y
  --> c : 0 ≤ QF n (C4 s e L) t - QF n (fun i j => (↑(Cn (b + i) j) - 134217728) / 1048576) t
  exact ⟨y, by simp only [R, C] at h; /-> h : 0 ≤ 2 * ∑ i ∈ range n, ⟪y i, t i⟫ - QF n (fun i j => (↑(Rn (b + i) j) - 33554432) / 2097152) y + QF n (fun i j => (↑(Cn (b + i) j) - 134217728) / 1048576) t -/ linarith⟩
def TT (n A) (z : ℕ → ℕ → ℂ) := Q4 n A fun p q r t => ⟪z p q, z r t⟫
def dot2 (n) (y z : ℕ → ℕ → ℂ) := ∑ p ∈ range n, ∑ q ∈ range n, ⟪y p q, z p q⟫
lemma pairs (F : Facts) {s} (hs : s < 2) (f : ℕ → ℕ → ℝ) : ∑ p ∈ range (MM s), ∑ q ∈ range (MM s), f p q = ∑ L ∈ range 21, ∑ i ∈ range (bn s L), ww (bp s L i) (bq s L i)*(f (bp s L i) (bq s L i)+f (bq s L i) (bp s L i)) := by
  have := blocks ((range (MM s) ×ˢ range (MM s)).filter fun x => x.2 ≤ x.1) 21 (bn s) (fun L i => (max (bp s L i) (bq s L i), min (bp s L i) (bq s L i))) (fun x => om s x.1+om s x.2) (fun x => bi s x.1 x.2) (by
    --> ⊢ ∀ p ∈ {x ∈ range (MM s) ×ˢ range (MM s) | x.2 ≤ x.1}, om s p.1 + om s p.2 < 21 ∧ bi s p.1 p.2 < bn s (om s p.1 + om s p.2) ∧ (max (bp s (om s p.1 + om s p.2) (bi s p.1 p.2)) (bq s (om s p.1 + om s p.2) (bi s p.1 p.2)), min (bp s (om s p.1 + om s p.2) (bi s p.1 p.2)) (bq s (om s p.1 + om s p.2) (bi s p.1 p.2))) = p
    rintro ⟨p, q⟩ m; simp at m
    --> p q : ℕ;  m : (p < MM s ∧ q < MM s) ∧ q ≤ p
    --> ⊢ om s (p, q).1 + om s (p, q).2 < 21 ∧ bi s (p, q).1 (p, q).2 < bn s (om s (p, q).1 + om s (p, q).2) ∧ (max (bp s (om s (p, q).1 + om s (p, q).2) (bi s (p, q).1 (p, q).2)) (bq s (om s (p, q).1 + om s (p, q).2) (bi s (p, q).1 (p, q).2)), min (bp s (om s (p, q).1 + om s (p, q).2) (bi s (p, q).1 (p, q).2)) (bq s (om s (p, q).1 + om s (p, q).2) (bi s (p, q).1 (p, q).2))) = (p, q)
    have a := (F.en1_ s (by omega) p m.1.1).1
    --> a : om s p < 11
    have b := (F.en1_ s (by omega) q m.1.2).1
    --> b : om s q < 11
    have c := F.b1_ s hs p m.1.1 q (by omega)
    --> c : bi s p q < bn s (om s p + om s q) ∧ max (bp s (om s p + om s q) (bi s p q)) (bq s (om s p + om s q) (bi s p q)) = p ∧ min (bp s (om s p + om s q) (bi s p q)) (bq s (om s p + om s q) (bi s p q)) = q
    exact ⟨by dsimp only; omega, c.1, Prod.ext c.2.1 c.2.2⟩) (fun L a i b => by
    --> L : ℕ;  a : L < 21;  i : ℕ;  b : i < bn s L
    --> ⊢ (max (bp s L i) (bq s L i), min (bp s L i) (bq s L i)) ∈ {x ∈ range (MM s) ×ˢ range (MM s) | x.2 ≤ x.1} ∧ om s (max (bp s L i) (bq s L i), min (bp s L i) (bq s L i)).1 + om s (max (bp s L i) (bq s L i), min (bp s L i) (bq s L i)).2 = L ∧ bi s (max (bp s L i) (bq s L i), min (bp s L i) (bq s L i)).1 (max (bp s L i) (bq s L i), min (bp s L i) (bq s L i)).2 = i
    obtain ⟨a, b, c, d⟩ := F.b2_ s hs L a i b
    --> a : bp s L i < MM s;  b : bq s L i < MM s;  c : om s (bp s L i) + om s (bq s L i) = L
    --> d : bi s (max (bp s L i) (bq s L i)) (min (bp s L i) (bq s L i)) = i
    refine ⟨by simp [a, b], ?_, d⟩
    --> ⊢ om s (max (bp s L i) (bq s L i), min (bp s L i) (bq s L i)).1 + om s (max (bp s L i) (bq s L i), min (bp s L i) (bq s L i)).2 = L
    rcases le_total (bp s L i) (bq s L i) with h | h <;> simp [h] <;> omega) (fun x => ww x.1 x.2*(f x.1 x.2+f x.2 x.1))
  refine Eq.trans ?_ (this.trans (sc fun L _ => sc fun i _ => ?_))
  --> ⊢ … = ∑ p ∈ range (MM s) ×ˢ range (MM s) with p.2 ≤ p.1, ww p.1 p.2 * (f p.1 p.2 + f p.2 p.1)
  · rw [sum_filter, sum_product]
    --> ⊢ … = ∑ x ∈ range (MM s), ∑ y ∈ range (MM s), if (x, y).2 ≤ (x, y).1 then ww (x, y).1 (x, y).2 * (f (x, y).1 (x, y).2 + f (x, y).2 (x, y).1) else 0
    trans ∑ p ∈ range (MM s), ∑ q ∈ range (MM s), ((if q ≤ p then ww p q*f p q else 0)+(if p ≤ q then ww q p*f p q else 0))
    --> ⊢ … = ∑ p ∈ range (MM s), ∑ q ∈ range (MM s), ((if q ≤ p then ww p q * f p q else 0) + if p ≤ q then ww q p * f p q else 0)
    · exact sc fun _ _ => sc fun _ _ => by unfold ww; /-> x✝² : x✝³ < MM s;  x✝ : x✝¹ < MM s  ⊢ f x✝³ x✝¹ = (if x✝¹ ≤ x✝³ then (if x✝³ = x✝¹ then 1 / 2 else 1) * f x✝³ x✝¹ else 0) + if x✝³ ≤ x✝¹ then (if x✝¹ = x✝³ then 1 / 2 else 1) * f x✝³ x✝¹ else 0 -/ split_ifs <;> first | omega | ring
    --> ⊢ ∑ p ∈ range (MM s), ∑ q ∈ range (MM s), ((if q ≤ p then ww p q * f p q else 0) + if p ≤ q then ww q p * f p q else 0) = …
    simp only [sum_add_distrib]; nth_rw 2 [sum_comm]; simp only [← sum_add_distrib]
    --> ⊢ ∑ x ∈ range (MM s), ∑ x_1 ∈ range (MM s), ((if x_1 ≤ x then ww x x_1 * f x x_1 else 0) + if x_1 ≤ x then ww x x_1 * f x_1 x else 0) = ∑ x ∈ range (MM s), ∑ x_1 ∈ range (MM s), if x_1 ≤ x then ww x x_1 * (f x x_1 + f x_1 x) else 0
    exact sc fun _ _ => sc fun _ _ => by split_ifs <;> ring
  --> L : ℕ;  x✝¹ : L < 21;  i : ℕ;  x✝ : i < bn s L
  --> ⊢ ww (max (bp s L i) (bq s L i), min (bp s L i) (bq s L i)).1 (max (bp s L i) (bq s L i), min (bp s L i) (bq s L i)).2 * (f (max (bp s L i) (bq s L i), min (bp s L i) (bq s L i)).1 (max (bp s L i) (bq s L i), min (bp s L i) (bq s L i)).2 + f (max (bp s L i) (bq s L i), min (bp s L i) (bq s L i)).2 (max (bp s L i) (bq s L i), min (bp s L i) (bq s L i)).1) = …
  · rcases le_total (bp s L i) (bq s L i) with h | h <;> simp [h, ww, add_comm, eq_comm]
def Rpr (s e : ℕ) (y Y : ℕ → ℕ → ℂ) := ∀ w, dot2 (MM s) y w = ∑ L ∈ range 21, ∑ i ∈ range (bn s L), ⟪Y L i, w (bp s L i) (bq s L i)+sgn e•w (bq s L i) (bp s L i)⟫
def A4 (e) (A : ℕ → ℕ → ℕ → ℕ → ℝ) (p q r t) := A p q r t+A q p t r+sgn e*(A p q t r+A q p r t)
lemma sgn2 (e) : sgn e = 1 ∨ sgn e = -1 := by unfold sgn; split_ifs <;> simp
lemma Rpr.tt (F : Facts) {s e y Y} (hs : s < 2) (h : Rpr s e y Y) (A : ℕ → ℕ → ℕ → ℕ → ℝ) (z : ∀ p q r t, om s p+om s q ≠ om s r+om s t → A p q r t = 0) :
    TT (MM s) A y = ∑ L ∈ range 21, QF (bn s L) (fun i j => A4 e A (bp s L i) (bq s L i) (bp s L j) (bq s L j)) (Y L) := by
  have := h fun p q => ∑ r ∈ range (MM s), ∑ t ∈ range (MM s), A p q r t•y r t
  --> this : (dot2 (MM s) y fun p q => ∑ r ∈ range (MM s), ∑ t ∈ range (MM s), A p q r t • y r t) = ∑ L ∈ range 21, ∑ i ∈ range (bn s L), ⟪Y L i, ∑ r ∈ range (MM s), ∑ t ∈ range (MM s), A (bp s L i) (bq s L i) r t • y r t + sgn e • ∑ r ∈ range (MM s), ∑ t ∈ range (MM s), A (bq s L i) (bp s L i) r t • y r t⟫
  refine Eq.trans (by simp only [TT, Q4, dot2, inner_sum, real_inner_smul_right]) (this.trans (sc fun L a => sc fun i b => ?_))
  --> L : ℕ;  a : L < 21;  i : ℕ;  b : i < bn s L
  --> ⊢ ⟪Y L i, ∑ r ∈ range (MM s), ∑ t ∈ range (MM s), A (bp s L i) (bq s L i) r t • y r t + sgn e • ∑ r ∈ range (MM s), ∑ t ∈ range (MM s), A (bq s L i) (bp s L i) r t • y r t⟫ = ∑ j ∈ range (bn s L), … i j * ⟪Y L i, Y L j⟫
  have := h fun r t => (A (bp s L i) (bq s L i) r t+sgn e*A (bq s L i) (bp s L i) r t)•Y L i
  refine Eq.trans (by simp only [dot2, inner_add_right, inner_sum, real_inner_smul_right, add_mul, sum_add_distrib, mul_sum, mul_assoc, real_inner_comm (Y L i) (y _ _)]) (this.trans ?_)
  --> ⊢ ∑ L_1 ∈ range 21, ∑ i_1 ∈ range (bn s L_1), ⟪Y L_1 i_1, (A (bp s L i) (bq s L i) (bp s L_1 i_1) (bq s L_1 i_1) + sgn e * A (bq s L i) (bp s L i) (bp s L_1 i_1) (bq s L_1 i_1)) • Y L i + sgn e • (A (bp s L i) (bq s L i) (bq s L_1 i_1) (bp s L_1 i_1) + sgn e * A (bq s L i) (bp s L i) (bq s L_1 i_1) (bp s L_1 i_1)) • Y L i⟫ = …
  rw [sum_eq_single_of_mem L (mem_range.2 a)]
  --> ⊢ ∑ i_1 ∈ range (bn s L), ⟪Y L i_1, (A (bp s L i) (bq s L i) (bp s L i_1) (bq s L i_1) + sgn e * A (bq s L i) (bp s L i) (bp s L i_1) (bq s L i_1)) • Y L i + sgn e • (A (bp s L i) (bq s L i) (bq s L i_1) (bp s L i_1) + sgn e * A (bq s L i) (bp s L i) (bq s L i_1) (bp s L i_1)) • Y L i⟫ = …
  · refine sc fun j _ => ?_
    --> j : ℕ;  x✝ : j < bn s L
    --> ⊢ ⟪Y L j, (A (bp s L i) (bq s L i) (bp s L j) (bq s L j) + sgn e * A (bq s L i) (bp s L i) (bp s L j) (bq s L j)) • Y L i + sgn e • (A (bp s L i) (bq s L i) (bq s L j) (bp s L j) + sgn e * A (bq s L i) (bp s L i) (bq s L j) (bp s L j)) • Y L i⟫ = …
    simp only [inner_add_right, real_inner_smul_right, A4, real_inner_comm (Y L i) (Y L j)]; /-> ⊢ … * ⟪Y L i, Y L j⟫ + sgn e * (… * ⟪Y L i, Y L j⟫) = (A (bp s L i) (bq s L i) (bp s L j) (bq s L j) + A (bq s L i) (bp s L i) (bq s L j) (bp s L j) + sgn e * (A (bp s L i) (bq s L i) (bq s L j) (bp s L j) + A (bq s L i) (bp s L i) (bp s L j) (bq s L j))) * ⟪Y L i, Y L j⟫ -/ rcases sgn2 e with k | k <;> rw [k] <;> ring
  --> ⊢ ∀ b ∈ range 21, b ≠ L → ∑ i_1 ∈ range (bn s b), ⟪Y b i_1, (A (bp s L i) (bq s L i) (bp s b i_1) (bq s b i_1) + sgn e * A (bq s L i) (bp s L i) (bp s b i_1) (bq s b i_1)) • Y L i + sgn e • (A (bp s L i) (bq s L i) (bq s b i_1) (bp s b i_1) + sgn e * A (bq s L i) (bp s L i) (bq s b i_1) (bp s b i_1)) • Y L i⟫ = 0
  · refine fun K c n => sum_eq_zero fun j d => ?_
    --> K : ℕ;  c : K ∈ range 21;  n : K ≠ L;  j : ℕ;  d : j ∈ range (bn s K)
    --> ⊢ ⟪Y K j, (A (bp s L i) (bq s L i) (bp s K j) (bq s K j) + sgn e * A (bq s L i) (bp s L i) (bp s K j) (bq s K j)) • Y L i + sgn e • (A (bp s L i) (bq s L i) (bq s K j) (bp s K j) + sgn e * A (bq s L i) (bp s L i) (bq s K j) (bp s K j)) • Y L i⟫ = 0
    have := (F.b2_ s hs L a i b).2.2.1
    --> this : om s (bp s L i) + om s (bq s L i) = L
    have := (F.b2_ s hs K (mem_range.1 c) j (mem_range.1 d)).2.2.1
    --> this : om s (bp s K j) + om s (bq s K j) = K
    simp (disch := omega) only [z]; /-> ⊢ ⟪Y K j, (0 + sgn e * 0) • Y L i + sgn e • (0 + sgn e * 0) • Y L i⟫ = 0 -/ simp
lemma CC_z (s p q r t) (h : om s p+om s q ≠ om s r+om s t) : CC s p q r t = 0 := by
  have e : Xe s p r = Xf s p r := by unfold Xe XT; split_ifs <;> rfl
  have l e p r q t (h : om s p+om s t ≠ om s q+om s r) : Lam s e p r q t = 0 := if_neg h
  rw [CC, l 0 _ _ _ _ (by omega), l 1 r p q t (by omega), l 1 t p q r (by omega), e]
  --> ⊢ (if q = t then Xf s p r - if p = r then |qd s| else 0 else 0) - 0 + 0 + 2 * 0 = 0
  by_cases k : q = t; swap; /-> k : ¬q = t -/ simp [k]
  --> k : q = t
  subst k
  --> h : om s p + om s q ≠ om s r + om s q
  --> ⊢ (if q = q then Xf s p r - if p = r then |qd s| else 0 else 0) - 0 + 0 + 2 * 0 = 0
  have n : om s p ≠ om s r := by omega
  have : p ≠ r := by rintro rfl; /-> e : Xe s p p = Xf s p p;  h : om s p + om s q ≠ om s p + om s q;  n : om s p ≠ om s p  ⊢ False -/ exact n rfl
  simp [Xf, hP, Lin, Lam, n, n.symm, this]
lemma blk2 (F : Facts) {s e} (hs : s < 2) (he : e < 2) (t : ℕ → ℕ → ℂ) (h : ∀ p q, t q p = sgn e•t p q) : ∃ y : ℕ → ℕ → ℂ, (∀ p q, y q p = sgn e•y p q) ∧ 0 ≤ dot2 (MM s) y t-TT (MM s) (JJ s) y+1/2*TT (MM s) (CC s) t := by
  choose! Y hY using fun L (a : L < 21) => blk1 F hs he a fun i => t (bp s L i) (bq s L i)
  --> Y : ℕ → ℕ → ℂ
  --> hY : ∀ L < 21, 0 ≤ 2 * ∑ i ∈ range (bn s L), ⟪Y L i, t (bp s L i) (bq s L i)⟫ - QF (bn s L) (R4 s e L) (Y L) + QF (bn s L) (C4 s e L) fun i => t (bp s L i) (bq s L i)
  let u p q := if bp s (om s p+om s q) (bi s (max p q) (min p q)) = p then Y (om s p+om s q) (bi s (max p q) (min p q)) else 0
  have A : Rpr s e (fun p q => u p q+sgn e•u q p) Y := fun w => by
    --> w : ℕ → ℕ → ℂ
    --> ⊢ dot2 (MM s) (fun p q => u p q + sgn e • u q p) w = ∑ L ∈ range 21, ∑ i ∈ range (bn s L), ⟪Y L i, w (bp s L i) (bq s L i) + sgn e • w (bq s L i) (bp s L i)⟫
    rw [dot2, pairs F hs]; refine sc fun L a => sc fun i b => ?_
    --> L : ℕ;  a : L < 21;  i : ℕ;  b : i < bn s L
    --> ⊢ ww (bp s L i) (bq s L i) * (⟪u (bp s L i) (bq s L i) + sgn e • u (bq s L i) (bp s L i), w (bp s L i) (bq s L i)⟫ + ⟪u (bq s L i) (bp s L i) + sgn e • u (bp s L i) (bq s L i), w (bq s L i) (bp s L i)⟫) = …
    obtain ⟨_, _, c, d⟩ := F.b2_ s hs L a i b
    --> left✝¹ : bp s L i < MM s;  left✝ : bq s L i < MM s;  c : om s (bp s L i) + om s (bq s L i) = L
    --> d : bi s (max (bp s L i) (bq s L i)) (min (bp s L i) (bq s L i)) = i
    simp only [u, add_comm (om s (bq s L i)), max_comm (bq s L i), min_comm (bq s L i), c, d, ww, if_true]
    --> ⊢ (if bp s L i = bq s L i then 1 / 2 else 1) * (⟪Y L i + sgn e • if bp s L i = bq s L i then Y L i else 0, w (bp s L i) (bq s L i)⟫ + ⟪(if bp s L i = bq s L i then Y L i else 0) + sgn e • Y L i, w (bq s L i) (bp s L i)⟫) = …
    split_ifs with k <;> rcases sgn2 e with g | g <;> simp only [k, g, inner_add_left, inner_add_right, real_inner_smul_left, real_inner_smul_right, inner_zero_left] <;> ring
  have B : Rpr s e t fun L i => ww (bp s L i) (bq s L i)•t (bp s L i) (bq s L i) := fun w => by
    --> w : ℕ → ℕ → ℂ
    --> ⊢ dot2 (MM s) t w = ∑ L ∈ range 21, ∑ i ∈ range (bn s L), ⟪(fun L i => ww (bp s L i) (bq s L i) • t (bp s L i) (bq s L i)) L i, w (bp s L i) (bq s L i) + sgn e • w (bq s L i) (bp s L i)⟫
    rw [dot2, pairs F hs]; refine sc fun L a => sc fun i b => ?_
    --> L : ℕ;  a : L < 21;  i : ℕ;  b : i < bn s L
    --> ⊢ ww (bp s L i) (bq s L i) * (⟪t (bp s L i) (bq s L i), w (bp s L i) (bq s L i)⟫ + ⟪t (bq s L i) (bp s L i), w (bq s L i) (bp s L i)⟫) = …
    simp only [h (bp s L i) (bq s L i), inner_add_right, real_inner_smul_left, real_inner_smul_right]; /-> ⊢ ww (bp s L i) (bq s L i) * (… + sgn e * ⟪t (bp s L i) (bq s L i), w (bq s L i) (bp s L i)⟫) = ww (bp s L i) (bq s L i) * ⟪t (bp s L i) (bq s L i), w (bp s L i) (bq s L i)⟫ + sgn e * (ww (bp s L i) (bq s L i) * ⟪t (bp s L i) (bq s L i), w (bq s L i) (bp s L i)⟫) -/ ring
  refine ⟨fun p q => u p q+sgn e•u q p, fun p q => by rcases sgn2 e with g | g <;> simp only [g] <;> module, ?_⟩
  --> ⊢ 0 ≤ (dot2 (MM s) (fun p q => u p q + sgn e • u q p) t - TT (MM s) (JJ s) fun p q => u p q + sgn e • u q p) + 1 / 2 * TT (MM s) (CC s) t
  rw [A, A.tt F hs (JJ s) (fun _ _ _ _ h => if_neg h), B.tt F hs _ (CC_z s), mul_sum, ← sum_sub_distrib, ← sum_add_distrib]
  --> ⊢ 0 ≤ ∑ x ∈ range 21, (∑ i ∈ range (bn s x), ⟪Y x i, t (bp s x i) (bq s x i) + sgn e • t (bq s x i) (bp s x i)⟫ - QF (bn s x) (fun i j => A4 e (JJ s) (bp s x i) (bq s x i) (bp s x j) (bq s x j)) (Y x) + 1 / 2 * QF (bn s x) (fun i j => A4 e (CC s) (bp s x i) (bq s x i) (bp s x j) (bq s x j)) fun i => ww (bp s x i) (bq s x i) • t (bp s x i) (bq s x i))
  refine sum_nonneg fun L a => (hY L (mem_range.1 a)).trans_eq (congrArg₂ _ (congrArg₂ _ ?_ ?_) ?_)
  --> L : ℕ;  a : L ∈ range 21
  --> ⊢ 2 * ∑ i ∈ range (bn s L), ⟪Y L i, t (bp s L i) (bq s L i)⟫ = ∑ i ∈ range (bn s L), ⟪Y L i, t (bp s L i) (bq s L i) + sgn e • t (bq s L i) (bp s L i)⟫
  · rw [mul_sum]; refine sc fun i _ => ?_
    --> i : ℕ;  x✝ : i < bn s L
    --> ⊢ 2 * ⟪Y L i, t (bp s L i) (bq s L i)⟫ = ⟪Y L i, t (bp s L i) (bq s L i) + sgn e • t (bq s L i) (bp s L i)⟫
    rcases sgn2 e with g | g <;> simp only [h (bp s L i) (bq s L i), g, inner_add_right, real_inner_smul_right] <;> ring
  --> L : ℕ;  a : L ∈ range 21
  --> ⊢ QF (bn s L) (R4 s e L) (Y L) = QF (bn s L) (fun i j => A4 e (JJ s) (bp s L i) (bq s L i) (bp s L j) (bq s L j)) (Y L)
  · refine QF_co _ fun i b j c => ?_
    --> i : ℕ;  b : i < bn s L;  j : ℕ;  c : j < bn s L
    --> ⊢ R4 s e L i j = A4 e (JJ s) (bp s L i) (bq s L i) (bp s L j) (bq s L j)
    obtain ⟨p, q, _⟩ := F.b2_ s hs L (mem_range.1 a) i b
    --> p : bp s L i < MM s;  q : bq s L i < MM s
    --> right✝ : om s (bp s L i) + om s (bq s L i) = L ∧ bi s (max (bp s L i) (bq s L i)) (min (bp s L i) (bq s L i)) = i
    obtain ⟨r, t, _⟩ := F.b2_ s hs L (mem_range.1 a) j c
    --> h : ∀ (p q : ℕ), t✝ q p = sgn e • t✝ p q
    --> hY : ∀ L < 21, 0 ≤ 2 * ∑ i ∈ range (bn s L), ⟪Y L i, t✝ (bp s L i) (bq s L i)⟫ - QF (bn s L) (R4 s e L) (Y L) + QF (bn s L) (C4 s e L) fun i => t✝ (bp s L i) (bq s L i)
    --> B : Rpr s e t✝ fun L i => ww (bp s L i) (bq s L i) • t✝ (bp s L i) (bq s L i);  r : bp s L j < MM s
    --> t : bq s L j < MM s
    --> right✝ : om s (bp s L j) + om s (bq s L j) = L ∧ bi s (max (bp s L j) (bq s L j)) (min (bp s L j) (bq s L j)) = j
    simp only [R4, A4, JJ_s F (by omega) p q r t, JJ_s F (by omega) p q t r]; /-> ⊢ 2 * (JJ s (bp s L i) (bq s L i) (bp s L j) (bq s L j) + sgn e * JJ s (bp s L i) (bq s L i) (bq s L j) (bp s L j)) = JJ s (bp s L i) (bq s L i) (bp s L j) (bq s L j) + JJ s (bp s L i) (bq s L i) (bp s L j) (bq s L j) + sgn e * (JJ s (bp s L i) (bq s L i) (bq s L j) (bp s L j) + JJ s (bp s L i) (bq s L i) (bq s L j) (bp s L j)) -/ ring
  --> L : ℕ;  a : L ∈ range 21
  --> ⊢ (QF (bn s L) (C4 s e L) fun i => t (bp s L i) (bq s L i)) = 1 / 2 * QF (bn s L) (fun i j => A4 e (CC s) (bp s L i) (bq s L i) (bp s L j) (bq s L j)) fun i => ww (bp s L i) (bq s L i) • t (bp s L i) (bq s L i)
  · rw [← QF_mul]; /-> ⊢ … = QF (bn s L) (fun i j => 1 / 2 * …) … -/ exact sc fun _ _ => sc fun _ _ => by simp only [C4, A4, real_inner_smul_left, real_inner_smul_right]; /-> x✝² : x✝³ < bn s L;  x✝ : x✝¹ < bn s L  ⊢ (long) -/ ring
lemma blk3 (F : Facts) {s} (hs : s < 2) (z : ℕ → ℕ → ℂ) : ∃ y, 0 ≤ 2*dot2 (MM s) y z-TT (MM s) (JJ s) y+TT (MM s) (CC s) z+TT (MM s) (CC s) fun p q => z q p := by
  have s0 : sgn 0 = 1 := rfl
  have s1 : sgn 1 = -1 := rfl
  obtain ⟨a, A, ha⟩ := blk2 F hs two_pos (fun p q => z p q+z q p) (by simp [s0, add_comm])
  --> a : ℕ → ℕ → ℂ;  A : ∀ (p q : ℕ), a q p = sgn 0 • a p q
  --> ha : 0 ≤ (dot2 (MM s) a fun p q => z p q + z q p) - TT (MM s) (JJ s) a + 1 / 2 * TT (MM s) (CC s) fun p q => z p q + z q p
  obtain ⟨b, B, hb⟩ := blk2 F hs one_lt_two (fun p q => z p q-z q p) (by simp [s1])
  --> b : ℕ → ℕ → ℂ;  B : ∀ (p q : ℕ), b q p = sgn 1 • b p q
  --> hb : 0 ≤ (dot2 (MM s) b fun p q => z p q - z q p) - TT (MM s) (JJ s) b + 1 / 2 * TT (MM s) (CC s) fun p q => z p q - z q p
  simp only [s0, s1, one_smul, neg_smul] at A B
  --> A : ∀ (p q : ℕ), a q p = a p q;  B : ∀ (p q : ℕ), b q p = -b p q
  refine ⟨fun p q => a p q+b p q, ?_⟩
  --> ⊢ 0 ≤ (2 * dot2 (MM s) (fun p q => a p q + b p q) z - TT (MM s) (JJ s) fun p q => a p q + b p q) + TT (MM s) (CC s) z + TT (MM s) (CC s) fun p q => z q p
  have e1 : dot2 (MM s) a (fun p q => z q p) = dot2 (MM s) a z := sum_comm.trans (sc fun p _ => sc fun q _ => by rw [A])
  have e2 : dot2 (MM s) b (fun p q => z q p) = dot2 (MM s) (fun p q => -b p q) z := sum_comm.trans (sc fun p _ => sc fun q _ => by rw [B])
  have k (G H : ℕ → ℕ → ℕ → ℕ → ℝ) (h : ∀ p q r t, G q p t r = H p q r t) : Q4 (MM s) (JJ s) G = Q4 (MM s) (JJ s) H :=
    sum_comm.trans (sc fun _ p => sc fun _ q => sum_comm.trans (sc fun _ r => sc fun _ t => by rw [JJ_s F (by omega) p q r t, h]))
  have e3 := k (fun p q r t => ⟪a p q, b r t⟫+⟪b p q, a r t⟫) (fun p q r t => -⟪a p q, b r t⟫+ -⟪b p q, a r t⟫) fun p q r t => by rw [A p q, B r t, A r t, B p q, inner_neg_left, inner_neg_right]
  --> e3 : (Q4 (MM s) (JJ s) fun p q r t => ⟪a p q, b r t⟫ + ⟪b p q, a r t⟫) = Q4 (MM s) (JJ s) fun p q r t => -⟪a p q, b r t⟫ + -⟪b p q, a r t⟫
  simp only [TT, Q4, dot2, inner_add_left, inner_add_right, inner_sub_left, inner_sub_right, inner_neg_left, mul_add, mul_sub, mul_neg, sum_add_distrib, sum_sub_distrib, sum_neg_distrib] at ha hb e1 e2 e3 ⊢
  --> e1 : ∑ x ∈ range (MM s), ∑ x_1 ∈ range (MM s), ⟪a x x_1, z x_1 x⟫ = ∑ p ∈ range (MM s), ∑ q ∈ range (MM s), ⟪a p q, z p q⟫
  --> e2 : ∑ x ∈ range (MM s), ∑ x_1 ∈ range (MM s), ⟪b x x_1, z x_1 x⟫ = -∑ x ∈ range (MM s), ∑ x_1 ∈ range (MM s), ⟪b x x_1, z x x_1⟫
  --> ⊢ (long)
  linarith
end
noncomputable section
open MeasureTheory Finset Numerics Function
open scoped ComplexConjugate InnerProductSpace
structure Sm (f : XX → ℝ) : Prop where
  d : ContDiff ℝ (⊤:ℕ∞) f
  s : HasCompactSupport f
def pdv (f : XX → ℝ) (i : Fin 8) (k : Fin 3) (x : XX) := fderiv ℝ f x (Pi.single i (ee k))
def kin (f : XX → ℝ) (i x) := ∑ k, pdv f i k x^2
lemma sl_cs {f : XX → ℝ} (h : HasCompactSupport f) (x i) : HasCompactSupport fun y => f (update x i y) := h.comp_isClosedEmbedding (isClosedEmbedding_update x i)
lemma sl_m2 {f : XX → ℝ} (c : Continuous f) (h : HasCompactSupport f) (x i) : M2 fun y => f (update x i y) := Continuous.memLp_of_hasCompactSupport (by fun_prop) (sl_cs h x i)
lemma ae_up (i) {R : XX → Space} (h : ∀ x y, R (update x i y) = R x) (c : Continuous R) : ∀ᵐ x : XX, x i ≠ R x := by
  have a : ∀ᵐ p : XX × Space ∂volume.prod volume, p.2 ≠ R p.1 := (Measure.ae_prod_iff_ae_ae (isOpen_ne_fun continuous_snd (c.comp continuous_fst)).measurableSet).2 (.of_forall fun x => ae_nz (R x))
  filter_upwards [Measure.ae_ae_of_ae_prod ((mpu i).quasiMeasurePreserving.ae a)] with x k
  --> x : XX;  k : ∀ᵐ (y : Space), x i ≠ R (update x i y)
  obtain ⟨y, k⟩ := k.exists; /-> y : Space;  k : x i ≠ R (update x i y) -/ simpa [h] using k
lemma idiv {X : Type} [MeasureSpace X] {f r : X → ℝ} (a : MemLp f 2 volume) (b : MemLp (fun x => f x/r x) 2 volume) : Integrable fun x => f x^2/r x :=
  (a.integrable_mul b).congr (.of_forall fun x => by simp only [Pi.mul_apply]; /-> ⊢ f x * (f x / r x) = f x ^ 2 / r x -/ ring)
namespace Sm
variable {f : XX → ℝ} (h : Sm f)
include h
lemma c : Continuous f := h.d.continuous
lemma pc (i k) : Continuous (pdv f i k) := (h.d.continuous_fderiv (by simp)).clm_apply continuous_const
lemma ps (i k) : HasCompactSupport (pdv f i k) := h.s.fderiv_apply ℝ _
lemma m : MemLp f 2 volume := h.c.memLp_of_hasCompactSupport h.s
lemma N : RI (fun x => f x^2) (∫ x, f x^2) := ri h.m.integrable_sq
lemma K (i) : RI (kin f i) (∫ x, kin f i x) := ri (integrable_finset_sum _ fun k _ => ((h.pc i k).memLp_of_hasCompactSupport (h.ps i k)).integrable_sq)
lemma der (x i k y) : HasDerivAt (fun t : ℝ => f (update x i (y+t•ee k))) (pdv f i k (update x i y)) 0 := by
  have e (t : ℝ) : update x i (y+t•ee k) = update x i y+t•(Pi.single i (ee k) : XX) := by
    funext j; /-> j : Fin 8  ⊢ update x i (y + t • ee k) j = (update x i y + t • Pi.single i (ee k)) j -/ by_cases a : j = i <;> simp [a]
  simp only [e]; /-> ⊢ HasDerivAt (fun t => f (update x i y + t • Pi.single i (ee k))) (pdv f i k (update x i y)) 0 -/ exact (h.d.differentiable (by simp) _).hasFDerivAt.hasLineDerivAt _
def sl (x : XX) (i : Fin 8) : H1 := (⟨(fun y => f (update x i y), fun k y => pdv f i k (update x i y)), by have := h.c; fun_prop, (sl_m2 h.c h.s x i).ofReal, fun k => (sl_m2 (h.pc i k) (h.ps i k) x i).ofReal, fun k y => (h.der x i k y).ofReal_comp⟩ : HS)
lemma sK (x i) : Integrable fun y => kin f i (update x i y) := integrable_finset_sum _ fun k _ => (sl_m2 (h.pc i k) (h.ps i k) x i).integrable_sq
lemma har1 (x i) (R : Space) : M2 (fun y => f (update x i y)/‖y-R‖) ∧ ∫ y, (f (update x i y)/‖y-R‖)^2 ≤ 4*∫ y, kin f i (update x i y) := by
  have w k : WD k (fun y => f (update x i (y+R))) (fun y => pdv f i k (update x i (y+R))) := (h.sl x i).wd Complex.reCLM R k
  have c : Continuous fun y => f (update x i (y+R)) := by have := h.c; /-> this : Continuous f -/ fun_prop
  constructor
  --> ⊢ M2 fun y => f (update x i y) / ‖y - R‖
  · simpa [comp_def] using (m2div c (w 0).a).comp_measurePreserving (measurePreserving_sub_right volume R)
  --> ⊢ ∫ (y : Space), (f (update x i y) / ‖y - R‖) ^ 2 ≤ 4 * ∫ (y : Space), kin f i (update x i y)
  rw [← integral_add_right_eq_self _ R, ← integral_add_right_eq_self (fun y => kin f i _) R]
  --> ⊢ ∫ (x_1 : Space), (f (update x i (x_1 + R)) / ‖x_1 + R - R‖) ^ 2 ∂volume ≤ 4 * ∫ (x_1 : Space), kin f i (update x i (x_1 + R)) ∂volume
  simp only [add_sub_cancel_right, kin]
  --> ⊢ ∫ (x_1 : Space), (f (update x i (x_1 + R)) / ‖x_1‖) ^ 2 ∂volume ≤ 4 * ∫ (x_1 : Space), ∑ k, pdv f i k (update x i (x_1 + R)) ^ 2 ∂volume
  rw [integral_finset_sum _ fun k _ => (w k).b.integrable_sq]; /-> ⊢ … ≤ 4 * ∑ i_1, ∫ (a : Space), pdv f i i_1 (update x i (a + R)) ^ 2 -/ exact hardy0 c w
lemma har (i) {R : XX → Space} (u : ∀ x y, R (update x i y) = R x) (c : Continuous R) : ∃ d, RI (fun x => (f x/‖x i-R x‖)^2) d ∧ d ≤ 4*∫ x, kin f i x := by
  have := h.c
  --> this : Continuous f
  refine lift_le ((h.K i).mul 4) i (by fun_prop) (fun _ => sq_nonneg _) fun x => ?_
  --> x : Fin 8 → Space
  --> ⊢ Integrable (fun y => (f (update x i y) / ‖update x i y i - R (update x i y)‖) ^ 2) volume ∧ ∫ (y : Space), (f (update x i y) / ‖update x i y i - R (update x i y)‖) ^ 2 ≤ ∫ (y : Space), 4 * kin f i (update x i y)
  simp only [u, update_self, integral_const_mul]; /-> ⊢ Integrable (fun y => (f (update x i y) / ‖y - R x‖) ^ 2) volume ∧ ∫ (y : Space), (f (update x i y) / ‖y - R x‖) ^ 2 ≤ 4 * ∫ (a : Space), kin f i (update x i a) -/ exact ⟨(h.har1 x i _).1.integrable_sq, (h.har1 x i _).2⟩
lemma cou (i) {R : XX → Space} (u : ∀ x y, R (update x i y) = R x) (c : Continuous R) : Integrable fun x => f x^2/‖x i-R x‖ := by
  have := h.c
  --> this : Continuous f
  obtain ⟨d, a, _⟩ := h.har i u c
  --> d : ℝ;  a : RI (fun x => (f x / ‖x i - R x‖) ^ 2) d;  right✝ : d ≤ 4 * ∫ (x : XX), kin f i x
  exact idiv h.m ((memLp_two_iff_integrable_sq (Measurable.aestronglyMeasurable (by fun_prop))).2 a.i)
lemma V (i o) : RI (fun x => f x^2/‖x i-Rp o‖) (∫ x, f x^2/‖x i-Rp o‖) := ri (h.cou i (R := fun _ => Rp o) (fun _ _ => rfl) continuous_const)
lemma W {i j} (n : j ≠ i) : RI (fun x => f x^2/‖x i-x j‖) (∫ x, f x^2/‖x i-x j‖) := ri (h.cou i (R := fun x => x j) (fun _ _ => update_of_ne n ..) (continuous_apply j))
lemma A (i j) : RI (fun x => Real.sinc (4.2*‖x i-x j‖)*f x^2) (∫ x, Real.sinc (4.2*‖x i-x j‖)*f x^2) :=
  ri (h.N.i.bdd_mul (Continuous.aestronglyMeasurable (by fun_prop)) (.of_forall fun _ => Real.abs_sinc_le_one _))
def v : VV := .mk (fun x => f x) (Complex.continuous_ofReal.comp h.c) (by
  --> ⊢ Bd fun x => ↑(f x)
  have := h.c
  --> this : Continuous f
  obtain ⟨C, b⟩ := (h.s.mul_right (f' := fun x => ∏ k, Real.exp ‖x k‖)).exists_bound_of_continuous (by fun_prop)
  --> C : ℝ;  b : ∀ (x : XX), ‖(f * fun x => ∏ k, Real.exp ‖x k‖) x‖ ≤ C
  refine ⟨_, C, sl_c 1 1, sl_m one_pos 1, fun x => by simp [_root_.sl, pe, Real.exp_nonneg], (norm_nonneg _).trans (b 0), fun x => ?_⟩
  --> x : XX  ⊢ ‖(fun x => ↑(f x)) x‖ ≤ C * ∏ k, _root_.sl 1 1 (x k)
  simp [_root_.sl, pe, Real.exp_neg]; rw [le_mul_inv_iff₀ (by positivity)]; /-> ⊢ |f x| * ∏ x_1, Real.exp ‖x x_1‖ ≤ C -/ simpa using b x)
lemma v_f (x) : h.v.f x = f x := rfl
end Sm
def e1 (f : XX → ℝ) (i : Fin 8) := 1/2*(∫ x, kin f i x)-∑ o ∈ range 3, 13*wt o*∫ x, f x^2/‖x i-Rp o‖
abbrev Mol := molecule 8 4 nuclei
lemma Sm.en {f} (h : Sm f) : Mol.energy f = ∑ i, e1 f i+1/2*S2 (fun i j => ∫ x, f x^2/‖x i-x j‖)+nuclearRepulsion nuclei*∫ x, f x^2 := by
  have A := RI.sum univ fun i _ => ((h.K i).mul (1/2)).sub (RI.sum (range 3) fun o _ => (h.V i o).mul (13*wt o))
  --> A : RI (fun x => ∑ i, (1 / 2 * kin f i x - ∑ i_1 ∈ range 3, 13 * wt i_1 * (f x ^ 2 / ‖x i - Rp i_1‖))) (∑ i, ((1 / 2 * ∫ (x : XX), kin f i x) - ∑ i_1 ∈ range 3, 13 * wt i_1 * ∫ (x : XX), f x ^ 2 / ‖x i - Rp i_1‖))
  have B := RI.sum univ fun (i : Fin 8) _ => RI.sum (univ.erase i) fun j m => h.W (ne_of_mem_erase m)
  --> B : RI (fun x => ∑ i, ∑ i_1 ∈ univ.erase i, f x ^ 2 / ‖x i - x i_1‖) (∑ i, ∑ i_1 ∈ univ.erase i, ∫ (x : XX), f x ^ 2 / ‖x i - x i_1‖)
  have C := (A.add (B.mul (1/2))).add (h.N.mul (nuclearRepulsion nuclei))
  unfold Particles.energy e1 S2
  --> ⊢ ∫ (x : Fin 8 → Space), kinetic Mol.mass f x + Mol.potential x * f x ^ 2 = ∑ i, ((1 / 2 * ∫ (x : XX), kin f i x) - ∑ o ∈ range 3, 13 * wt o * ∫ (x : XX), f x ^ 2 / ‖x i - Rp o‖) + 1 / 2 * ∑ i, ∑ j ∈ univ.erase i, (fun i j => ∫ (x : XX), f x ^ 2 / ‖x i - x j‖) i j + …
  refine RI.e (C.co (fun x => ?_) rfl)
  --> x : XX
  --> ⊢ … = ∑ i, (1 / 2 * kin f i x - ∑ i_1 ∈ range 3, 13 * wt i_1 * (f x ^ 2 / ‖x i - Rp i_1‖)) + 1 / 2 * ∑ i, ∑ i_1 ∈ univ.erase i, f x ^ 2 / ‖x i - x i_1‖ + nuclearRepulsion nuclei * f x ^ 2
  have a (g : Fin 8 → Fin 8 → ℝ) (s : ∀ i j, g i j = g j i) : ∑ i, ∑ j ∈ univ.erase i, g i j = 2*∑ i, ∑ j ∈ Iio i, g i j := by
    have e (i : Fin 8) : univ.erase i = (Ioi i).disjUnion (Iio i) (disjoint_Ioi_Iio i) := by ext j; simp; /-> j : Fin 8  ⊢ ¬j = i ↔ ¬i = j -/ omega
    simp only [e, sum_disjUnion, sum_add_distrib, two_mul]; congr 1
    --> ⊢ ∑ x, ∑ x_1 > x, g x x_1 = ∑ x, ∑ x_1 < x, g x x_1
    rw [sum_comm' (t' := univ) (s' := fun j => Iio j) (by simp)]; /-> ⊢ ∑ y, ∑ x < y, g x y = ∑ x, ∑ x_1 < x, g x x_1 -/ simp only [s]
  have b : kinetic Mol.mass f x = ∑ i, 1/2*kin f i x := by simp [kinetic, molecule, kin, pdv, ee, mul_sum, div_eq_inv_mul]
  have c i : ∑ o ∈ range 3, 13*wt o*(f x^2/‖x i-Rp o‖) = (nuclei.map fun n => n.1/‖x i-n.2‖).sum*f x^2 := by simp [sum_range_succ, wt, Rp, pos, nuclei]; /-> ⊢ 13 * (6 / 13) * (f x ^ 2 / ‖x i - !₂[0, 0, -1.286]‖) + 13 * (6 / 13) * (f x ^ 2 / ‖x i - !₂[0, 0, 1.889]‖) + f x ^ 2 / ‖x i - !₂[0, 0, -3.621]‖ = (6 / ‖x i - !₂[0, 0, -1.286]‖ + (6 / ‖x i - !₂[0, 0, 1.889]‖ + ‖x i - !₂[0, 0, -3.621]‖⁻¹)) * f x ^ 2 -/ ring
  rw [a _ fun i j => by rw [norm_sub_rev], b]; simp only [c]
  --> ⊢ ∑ i, 1 / 2 * kin f i x + Mol.potential x * f x ^ 2 = ∑ x_1, (1 / 2 * kin f x_1 x - (List.map (fun n => n.1 / ‖x x_1 - n.2‖) nuclei).sum * f x ^ 2) + 1 / 2 * (2 * ∑ i, ∑ j < i, f x ^ 2 / ‖x i - x j‖) + nuclearRepulsion nuclei * f x ^ 2
  simp only [molecule, coulomb, sum_sub_distrib, div_eq_mul_one_div (f x^2), ← mul_sum, ← sum_mul]; /-> ⊢ 1 / 2 * ∑ i, kin f i x + (∑ x_1, ∑ j < x_1, 1 / ‖x x_1 - x j‖ - ∑ x_1, … + nuclearRepulsion nuclei) * f x ^ 2 = 1 / 2 * ∑ i, kin f i x - (∑ x_1, (List.map (fun n => n.1 / ‖x x_1 - n.2‖) nuclei).sum) * f x ^ 2 + 1 / 2 * (2 * (f x ^ 2 * ∑ i, ∑ i_1 < i, 1 / ‖x i - x i_1‖)) + nuclearRepulsion nuclei * f x ^ 2 -/ ring
def orbs (F : Facts) {s} (hs : s < 2) : Orb := ⟨MM s, fun p => ⟨(ow s p).f, (ow s p).p.c, (ow s p).p.a⟩, OG s 3, fun _ a _ b => (ow_S F (by omega) a b).e, F.bes_ s hs⟩
lemma wts (g : ℕ → ℝ) : ∑ o ∈ range 3, g o = g 0+g 1+g 2 := by simp [sum_range_succ]
lemma wtv : wt 0 = 6/13 ∧ wt 1 = 6/13 ∧ wt 2 = 1/13 := ⟨rfl, rfl, rfl⟩
lemma inr (a : ℝ) (z w : ℂ) : ⟪a*z, a*w⟫_ℝ = ⟪z,w⟫_ℝ * a^2 := by simp; /-> ⊢ a * w.re * (a * z.re) + a * w.im * (a * z.im) = (w.re * z.re + w.im * z.im) * a ^ 2 -/ ring
lemma low1 (F : Facts) {s} (hs : s < 2) {f} (h : Sm f) (i) : 0 ≤ e1 f i-(rho-eta s)*(∫ x, f x^2)-QF (MM s) (hP s) fun p => An i ((orbs F hs).f p) h.v := by
  refine (((((h.K i).mul _).sub (RI.sum _ fun o _ => (h.V i o).mul _)).sub (h.N.mul _)).sub (RI.sum _ fun p _ => RI.sum _ fun q _ => (VV.i _ _).mul _)).lift i fun x => ?_
  --> x : Fin 8 → Space
  --> ⊢ 0 ≤ ∫ (y : Space), 1 / 2 * kin f i (update x i y) - ∑ i_1 ∈ range 3, 13 * wt i_1 * (f (update x i y) ^ 2 / ‖update x i y i - Rp i_1‖) - (rho - eta s) * f (update x i y) ^ 2 - ∑ i_1 ∈ range (MM s), ∑ i_2 ∈ range (MM s), hP s i_1 i_2 * ⟪((fun p => (An i ((orbs F hs).f p)) h.v) i_1).f (update x i y), ((An i ((orbs F hs).f i_2)) h.v).f (update x i y)⟫_ℝ
  have K := ri (h.sK x i)
  --> K : RI (fun y => kin f i (update x i y)) (∫ (x_1 : Space), kin f i (update x i x_1))
  have N : RI (fun y => f (update x i y)^2) _ := (eL_i (h.sl x i) (h.sl x i)).re.co (fun y => by simp [Sm.sl, H1.f, sq]) rfl
  --> N : RI (fun y => f (update x i y) ^ 2) (⟪eL (h.sl x i), eL (h.sl x i)⟫_ℂ).re
  have V o := ri (idiv (sl_m2 h.c h.s x i) (h.har1 x i (Rp o)).1)
  --> V : ∀ (o : ℕ), RI (fun x_1 => f (update x i x_1) ^ 2 / ‖x_1 - Rp o‖) (∫ (x_1 : Space), f (update x i x_1) ^ 2 / ‖x_1 - Rp o‖)
  have z p y : (An i ((orbs F hs).f p) h.v).f (update x i y) = uu y*⟪eL (ow s p), eL (h.sl x i)⟫_ℂ := by rw [EE_f, cn_u, update_self, ← (eL_i _ _).e]; /-> ⊢ UU.f y * cn i ((orbs F hs).f p) h.v x = ↑(uu y) * ∫ (x_1 : Space), (starRingEnd ℂ) ((ow s p).f x_1) * (h.sl x i).f x_1 -/ rfl
  simp only [update_self, z, inr]
  --> ⊢ 0 ≤ ∫ (y : Space), 1 / 2 * kin f i (update x i y) - ∑ x_1 ∈ range 3, 13 * wt x_1 * (f (update x i y) ^ 2 / ‖y - Rp x_1‖) - … - ∑ x_1 ∈ range (MM s), ∑ x_2 ∈ range (MM s), hP s x_1 x_2 * (⟪⟪eL (ow s x_1), eL (h.sl x i)⟫_ℂ, ⟪eL (ow s x_2), eL (h.sl x i)⟫_ℂ⟫_ℝ * uu y ^ 2)
  rw [((((K.mul _).sub (RI.sum _ fun o _ => (V o).mul _)).sub (N.mul _)).sub (RI.sum _ fun p _ => RI.sum _ fun q _ => (uu_i.mul _).mul _)).e]
  --> ⊢ 0 ≤ ((1 / 2 * ∫ (x_1 : Space), kin f i (update x i x_1)) - ∑ i_1 ∈ range 3, 13 * wt i_1 * ∫ (x_1 : Space), f (update x i x_1) ^ 2 / ‖x_1 - Rp i_1‖) - (rho - eta s) * (⟪eL (h.sl x i), eL (h.sl x i)⟫_ℂ).re - ∑ i_1 ∈ range (MM s), ∑ i_2 ∈ range (MM s), hP s i_1 i_2 * (⟪⟪eL (ow s i_1), eL (h.sl x i)⟫_ℂ, ⟪eL (ow s i_2), eL (h.sl x i)⟫_ℂ⟫_ℝ * 1)
  have L := lehm F hs (h.sl x i)
  --> L : (QF (MM s) (hP s) fun p => ⟪eL (ow s p), eL (h.sl x i)⟫_ℂ) ≤ ∑ o ∈ range 3, wt o * (((qq o) (h.sl x i)) (h.sl x i)).re + eta s * (⟪eL (h.sl x i), eL (h.sl x i)⟫_ℂ).re
  have Q o := (qq_i o (h.sl x i) (h.sl x i)).re.le ((((K.mul aa).sub ((V o).mul 13)).sub (N.mul rho)).add ((ri (h.har1 x i (Rp o)).1.integrable_sq).mul (13*eps))) ((ae_nz (Rp o)).mono fun y n => by
    --> o : ℕ;  y : Space;  n : y ≠ Rp o
    --> ⊢ (↑aa * ∑ i_1, (starRingEnd ℂ) ((h.sl x i).g i_1 y) * (h.sl x i).g i_1 y - 13 * ((starRingEnd ℂ) (↑(Up o y) * (h.sl x i).f y) * (h.sl x i).f y)).re ≤ aa * kin f i (update x i y) - 13 * (f (update x i y) ^ 2 / ‖y - Rp o‖) - rho * f (update x i y) ^ 2 + 13 * eps * (f (update x i y) / ‖y - Rp o‖) ^ 2
    have := mul_le_mul_of_nonneg_right (KC F (norm_pos_iff.2 (sub_ne_zero.2 n))).1 (sq_nonneg (f (update x i y)))
    --> this : 1 / ‖y - Rp o‖ * f (update x i y) ^ 2 ≤ (Kv 2 (‖y - Rp o‖ ^ 2) - rho / 13 + eps / ‖y - Rp o‖ ^ 2) * f (update x i y) ^ 2
    simp [Sm.sl, H1.f, H1.g, kin, Fin.sum_univ_three, Up]; /-> ⊢ aa * (pdv f i 0 (update x i y) * pdv f i 0 (update x i y) + pdv f i 1 (update x i y) * pdv f i 1 (update x i y) + pdv f i 2 (update x i y) * pdv f i 2 (update x i y)) ≤ aa * (pdv f i 0 (update x i y) ^ 2 + pdv f i 1 (update x i y) ^ 2 + pdv f i 2 (update x i y) ^ 2) - … - rho * f (update x i y) ^ 2 + … + 13 * (Kv 2 (‖y - Rp o‖ ^ 2) * f (update x i y) * f (update x i y)) -/ linear_combination 13*this)
  --> Q : ∀ (o : ℕ), (((qq o) (h.sl x i)) (h.sl x i)).re ≤ ((aa * ∫ (x_1 : Space), kin f i (update x i x_1)) - 13 * ∫ (x_1 : Space), f (update x i x_1) ^ 2 / ‖x_1 - Rp o‖) - rho * (⟪eL (h.sl x i), eL (h.sl x i)⟫_ℂ).re + 13 * eps * ∫ (x_1 : Space), (f (update x i x_1) / ‖x_1 - Rp o‖) ^ 2
  have H o := mul_le_mul_of_nonneg_left (h.har1 x i (Rp o)).2 F.par_.2.2.1.le
  --> H : ∀ (o : ℕ), eps * ∫ (y : Space), (f (update x i y) / ‖y - Rp o‖) ^ 2 ≤ eps * (4 * ∫ (y : Space), kin f i (update x i y))
  simp only [mul_one, QF, wts, wtv, eps] at L Q H ⊢
  --> Q : ∀ (o : ℕ), (((qq o) (h.sl x i)) (h.sl x i)).re ≤ … + 13 * ((1 / 2 - aa) / 52) * …
  --> H : ∀ (o : ℕ), (1 / 2 - aa) / 52 * … ≤ (1 / 2 - aa) / 52 * …
  --> L : ∑ x_1 ∈ range (MM s), ∑ x_2 ∈ range (MM s), hP s x_1 x_2 * ⟪⟪eL (ow s x_1), eL (h.sl x i)⟫_ℂ, ⟪eL (ow s x_2), eL (h.sl x i)⟫_ℂ⟫_ℝ ≤ 6 / 13 * (((qq 0) (h.sl x i)) (h.sl x i)).re + 6 / 13 * (((qq 1) (h.sl x i)) (h.sl x i)).re + 1 / 13 * (((qq 2) (h.sl x i)) (h.sl x i)).re + …
  --> ⊢ 0 ≤ … - (((13 * (6 / 13) * ∫ (x_1 : Space), f (update x i x_1) ^ 2 / ‖x_1 - Rp 0‖) + 13 * (6 / 13) * ∫ (x_1 : Space), f (update x i x_1) ^ 2 / ‖x_1 - Rp 1‖) + 13 * (1 / 13) * ∫ (x_1 : Space), f (update x i x_1) ^ 2 / ‖x_1 - Rp 2‖) - … - ∑ x_1 ∈ range (MM s), ∑ x_2 ∈ range (MM s), hP s x_1 x_2 * ⟪⟪eL (ow s x_1), eL (h.sl x i)⟫_ℂ, ⟪eL (ow s x_2), eL (h.sl x i)⟫_ℂ⟫_ℝ
  linarith [Q 0, Q 1, Q 2, H 0, H 1, H 2]
lemma RI.q4 {X : Type} [MeasureSpace X] (n A) {f : ℕ → ℕ → ℕ → ℕ → X → ℝ} {c} (h : ∀ p < n, ∀ q < n, ∀ r < n, ∀ t < n, RI (f p q r t) (c p q r t)) : RI (fun x => Q4 n A fun p q r t => f p q r t x) (Q4 n A c) :=
  RI.sum _ fun p a => RI.sum _ fun q b => RI.sum _ fun r c => RI.sum _ fun t d => (h p (mem_range.1 a) q (mem_range.1 b) r (mem_range.1 c) t (mem_range.1 d)).mul _
lemma RI.pr {f g : Space → ℝ} {c d} (h : RI f c) (k : RI g d) : RI (fun p : Space × Space => f p.1*g p.2) (c*d) := ⟨h.i.mul_prod k.i, (integral_prod_mul f g).trans (by rw [h.e, k.e])⟩
lemma Kpos (F : Facts) {s} (hs : s < 2) {r : ℝ} (h : 0 < r) : 0 < Kv s (r^2) := pos_of_mul_pos_left (one_pos.trans_le (KW F hs h).2) (KW F hs h).1.le
lemma baz (F : Facts) {s} (hs : s < 2) {f : Space × Space → ℝ} {w} (W : RI (fun x => WW s ‖x.1-x.2‖*f x^2) w) (z : ℕ → ℕ → ℂ) (Z : ∀ p q, HI (fun x => conj (pf s p q x)*f x) (z p q)) :
    0 ≤ w+TT (MM s) (CC s) z+TT (MM s) (CC s) fun p q => z q p := by
  obtain ⟨y, h⟩ := blk3 F hs z
  --> y : ℕ → ℕ → ℂ
  --> h : 0 ≤ 2 * dot2 (MM s) y z - TT (MM s) (JJ s) y + TT (MM s) (CC s) z + TT (MM s) (CC s) fun p q => z q p
  let Y x := ∑ p ∈ range (MM s), ∑ q ∈ range (MM s), y p q*pf s p q x
  have A : RI (fun x => ⟪Y x, (f x:ℂ)⟫_ℝ) (dot2 (MM s) y z) := by
    simp only [Y, sum_inner]
    --> ⊢ RI (fun x => ∑ x_1 ∈ range (MM s), ∑ i ∈ range (MM s), ⟪y x_1 i * pf s x_1 i x, ↑(f x)⟫_ℝ) (dot2 (MM s) y z)
    exact RI.sum _ fun p _ => RI.sum _ fun q _ => ((Z p q).mul (conj (y p q))).re.co (fun x => by simp; ring) (by simp; /-> p : ℕ;  x✝¹ : p ∈ range (MM s);  q : ℕ;  x✝ : q ∈ range (MM s)  ⊢ (z p q).re * (y p q).re + (z p q).im * (y p q).im = (y p q).re * (z p q).re + (y p q).im * (z p q).im -/ ring)
  have B : RI (fun x => ⟪Y x, Y x⟫_ℝ * K2 s x) (TT (MM s) (JJ s) y) := by
    simp only [Y, sum_inner]; simp only [inner_sum, sum_mul]
    --> ⊢ RI (fun x => ∑ x_1 ∈ range (MM s), ∑ x_2 ∈ range (MM s), ∑ x_3 ∈ range (MM s), ∑ i ∈ range (MM s), ⟪y x_1 x_2 * pf s x_1 x_2 x, y x_3 i * pf s x_3 i x⟫_ℝ * K2 s x) (TT (MM s) (JJ s) y)
    exact RI.sum _ fun p a => RI.sum _ fun q b => RI.sum _ fun r c => RI.sum _ fun t d => ((JJ_i F (by omega) (mem_range.1 a) (mem_range.1 b) (mem_range.1 c) (mem_range.1 d)).mul (conj (y p q)*y r t)).re.co (fun x => by simp [-mul_eq_mul_right_iff]; ring) (by simp; /-> p : ℕ;  a : p ∈ range (MM s);  q : ℕ;  b : q ∈ range (MM s);  r : ℕ;  c : r ∈ range (MM s);  t : ℕ;  d : t ∈ range (MM s)  ⊢ JJ s p q r t * ((y r t).re * (y p q).re + (y r t).im * (y p q).im) = ((y p q).re * (y r t).re + (y p q).im * (y r t).im) * JJ s p q r t -/ ring)
  have n : ∀ᵐ p : Space × Space, p.2 ≠ p.1 := (Measure.ae_prod_iff_ae_ae (isOpen_ne_fun continuous_snd continuous_fst).measurableSet).2 (.of_forall fun x => ae_nz x)
  have := ((A.mul 2).sub B).le W (n.mono fun x n => by
    --> x : Space × Space;  n : x.2 ≠ x.1
    --> ⊢ 2 * ⟪Y x, ↑(f x)⟫_ℝ - ⟪Y x, Y x⟫_ℝ * K2 s x ≤ WW s ‖x.1 - x.2‖ * f x ^ 2
    obtain ⟨a, b⟩ := KW F hs (norm_pos_iff.2 (sub_ne_zero.2 n.symm))
    --> a : 0 < WW s ‖x.1 - x.2‖;  b : 1 ≤ Kv s (‖x.1 - x.2‖ ^ 2) * WW s ‖x.1 - x.2‖
    have c := mul_le_mul_of_nonneg_left b (real_inner_self_nonneg (x := Y x))
    --> c : ⟪Y x, Y x⟫_ℝ * 1 ≤ ⟪Y x, Y x⟫_ℝ * (Kv s (‖x.1 - x.2‖ ^ 2) * WW s ‖x.1 - x.2‖)
    have d := real_inner_self_nonneg (x := Y x-WW s ‖x.1-x.2‖•(f x:ℂ))
    --> d : 0 ≤ ⟪Y x - WW s ‖x.1 - x.2‖ • ↑(f x), Y x - WW s ‖x.1 - x.2‖ • ↑(f x)⟫_ℝ
    have e : ⟪(f x:ℂ), (f x:ℂ)⟫_ℝ = f x^2 := by simp
    simp only [real_inner_sub_sub_self, real_inner_smul_left, real_inner_smul_right, e] at d
    --> d : 0 ≤ ⟪Y x, Y x⟫_ℝ - 2 * (WW s ‖x.1 - x.2‖ * ⟪Y x, ↑(f x)⟫_ℝ) + WW s ‖x.1 - x.2‖ * (WW s ‖x.1 - x.2‖ * f x ^ 2)
    refine le_of_mul_le_mul_left ?_ a; unfold K2; /-> ⊢ WW s ‖x.1 - x.2‖ * (2 * ⟪Y x, ↑(f x)⟫_ℝ - ⟪Y x, Y x⟫_ℝ * Kv s (‖x.1 - x.2‖ ^ 2)) ≤ WW s ‖x.1 - x.2‖ * (WW s ‖x.1 - x.2‖ * f x ^ 2) -/ linarith)
  --> this : 2 * dot2 (MM s) y z - TT (MM s) (JJ s) y ≤ w
  linarith
lemma ae_sl {F : XX → ℝ} (h : Integrable F) {i j} (n : i ≠ j) (k : ∀ x, Integrable (fun p => F (up2 i j x p)) → 0 ≤ ∫ p, F (up2 i j x p)) : 0 ≤ ∫ x, F x := by
  let S : Measure Space := volume
  let X : Measure XX := volume
  have m i := ((MeasurePreserving.id X).prod (Measure.measurePreserving_swap (μ := S) (ν := S))).comp ((measurePreserving_prodAssoc X S S).comp (((mpu i).prod (.id S)).comp (measurePreserving_prodAssoc X S S).symm))
  --> m : ∀ (i : Fin 8), MeasurePreserving (Prod.map id Prod.swap ∘ ⇑MeasurableEquiv.prodAssoc ∘ Prod.map (fun p => (update p.1 i p.2, p.1 i)) id ∘ ⇑MeasurableEquiv.prodAssoc.symm) (X.prod (S.prod S)) (X.prod (S.prod S))
  have m2 : MeasurePreserving (fun p : XX × Space × Space => (up2 i j p.1 p.2, p.1 i, update p.1 i p.2.1 j)) := by have := (m j).comp (m i); /-> this : MeasurePreserving ((Prod.map id Prod.swap ∘ ⇑MeasurableEquiv.prodAssoc ∘ Prod.map (fun p => (update p.1 j p.2, p.1 j)) id ∘ ⇑MeasurableEquiv.prodAssoc.symm) ∘ Prod.map id Prod.swap ∘ ⇑MeasurableEquiv.prodAssoc ∘ Prod.map (fun p => (update p.1 i p.2, p.1 i)) id ∘ ⇑MeasurableEquiv.prodAssoc.symm) (X.prod (S.prod S)) (X.prod (S.prod S)) -/ exact this
  have := (((HI.real h rfl).prod (HI.real (uu_i.pr uu_i).i (uu_i.pr uu_i).e)).comp m2).re
  --> this : RI (fun x => (↑(F (up2 i j x.1 x.2, x.1 i, update x.1 i x.2.1 j).1) * ↑(uu (up2 i j x.1 x.2, x.1 i, update x.1 i x.2.1 j).2.1 ^ 2 * uu (up2 i j x.1 x.2, x.1 i, update x.1 i x.2.1 j).2.2 ^ 2)).re) (↑(∫ (x : XX), F x) * ↑(1 * 1)).re
  simp only [← Complex.ofReal_mul, Complex.ofReal_re, mul_one, update_of_ne n.symm] at this
  --> this : RI (fun x => F (up2 i j x.1 x.2) * (uu (x.1 i) ^ 2 * uu (x.1 j) ^ 2)) (∫ (x : XX), F x)
  refine (integral_nonneg fun x => ?_).trans_eq ((integral_prod _ this.i).symm.trans this.e)
  --> x : XX
  --> ⊢ 0 x ≤ ∫ (y : Space × Space), F (up2 i j (x, y).1 (x, y).2) * (uu ((x, y).1 i) ^ 2 * uu ((x, y).1 j) ^ 2)
  simp only [integral_mul_const]; refine mul_nonneg ?_ (by positivity)
  --> ⊢ 0 ≤ ∫ (a : Space × Space), F (up2 i j x a)
  by_cases I : Integrable fun p => F (up2 i j x p)
  --> I : Integrable (fun p => F (up2 i j x p)) volume
  exacts [k x I, (integral_undef I).ge]
lemma low2 (F : Facts) {s} (hs : s < 2) {f} (h : Sm f) {i j} (n : i ≠ j) {w} (W : RI (fun x => WW s ‖x i-x j‖*f x^2) w) :
    let G i j p q r t := ⟪An i ((orbs F hs).f p) (An j ((orbs F hs).f q) h.v), An i ((orbs F hs).f r) (An j ((orbs F hs).f t) h.v)⟫_ℝ
    0 ≤ w+Q4 (MM s) (CC s) (G i j)+Q4 (MM s) (CC s) (G j i) := by
  intro G
  --> G : Fin 8 → Fin 8 → ℕ → ℕ → ℕ → ℕ → ℝ  ⊢ 0 ≤ w + Q4 (MM s) (CC s) (G i j) + Q4 (MM s) (CC s) (G j i)
  have I i j := RI.q4 (MM s) (CC s) (c := G i j) fun p _ q _ r _ t _ => VV.i _ _
  --> I : ∀ (i j : Fin 8), RI (fun x => Q4 (MM s) (CC s) fun p q r t => ⟪((An i ((orbs F hs).f p)) ((An j ((orbs F hs).f q)) h.v)).f x, ((An i ((orbs F hs).f r)) ((An j ((orbs F hs).f t)) h.v)).f x⟫_ℝ) (Q4 (MM s) (CC s) (G i j))
  have J := (W.add (I i j)).add (I j i)
  refine (ae_sl J.i n fun x => ?_).trans_eq J.e
  --> x : XX  ⊢ (long)
  let z p q := cn2 i j ((orbs F hs).f p) ((orbs F hs).f q) h.v x
  have u y : up2 i j x y i = y.1 ∧ up2 i j x y j = y.2 := by simp [up2, n]
  have e p q y : (An i ((orbs F hs).f p) (An j ((orbs F hs).f q) h.v)).f (up2 i j x y) = (uu y.1*uu y.2:ℝ)*z p q := by
    have : up2 i j (up2 i j x y) = up2 i j x := by funext p k; simp only [up2, update_apply]; /-> p : Space × Space;  k : Fin 8  ⊢ (if k = j then p.2 else if k = i then p.1 else if k = j then y.2 else if k = i then y.1 else x k) = if k = j then p.2 else if k = i then p.1 else x k -/ split_ifs <;> rfl
    rw [EE_2 n, cn2, this, (u y).1, (u y).2]; push_cast; /-> ⊢ UU.f y.1 * UU.f y.2 * ∫ (p_1 : Space × Space), (starRingEnd ℂ) (((orbs F hs).f p).f p_1.1 * ((orbs F hs).f q).f p_1.2) * h.v.f (up2 i j x p_1) = ↑(uu y.1) * ↑(uu y.2) * z p q -/ rfl
  simp only [EE_comm n.symm, e, u, inr, mul_pow]
  intro K
  --> K : Integrable (fun p => (WW s ‖p.1 - p.2‖ * f (up2 i j x p) ^ 2 + Q4 (MM s) (CC s) fun p_1 q r t => ⟪z p_1 q, z r t⟫_ℝ * (uu p.1 ^ 2 * uu p.2 ^ 2)) + Q4 (MM s) (CC s) fun p_1 q r t => ⟪z q p_1, z t r⟫_ℝ * (uu p.1 ^ 2 * uu p.2 ^ 2)) volume
  --> ⊢ 0 ≤ ∫ (p : Space × Space), (WW s ‖p.1 - p.2‖ * f (up2 i j x p) ^ 2 + Q4 (MM s) (CC s) fun p_1 q r t => ⟪z p_1 q, z r t⟫_ℝ * (uu p.1 ^ 2 * uu p.2 ^ 2)) + Q4 (MM s) (CC s) fun p_1 q r t => ⟪z q p_1, z t r⟫_ℝ * (uu p.1 ^ 2 * uu p.2 ^ 2)
  have T (z : ℕ → ℕ → ℂ) := RI.q4 (MM s) (CC s) fun p _ q _ r _ t _ => (uu_i.pr uu_i).mul ⟪z p q, z r t⟫_ℝ
  --> T : ∀ (z : ℕ → ℕ → ℂ), RI (fun x => Q4 (MM s) (CC s) fun p q r t => ⟪z p q, z r t⟫_ℝ * (uu x.1 ^ 2 * uu x.2 ^ 2)) (Q4 (MM s) (CC s) fun p q r t => ⟪z p q, z r t⟫_ℝ * (1 * 1))
  have := baz F hs (f := fun y => f (up2 i j x y)) ((((ri K).sub (T z)).sub (T fun p q => z q p)).co (fun y => by ring) rfl) z fun p q => ⟨by
    --> p q : ℕ  ⊢ Integrable (fun x_1 => (starRingEnd ℂ) (pf s p q x_1) * ↑(f (up2 i j x x_1))) volume
    have := h.c; have := (ow s p).p.c; have := (ow s q).p.c
    --> this✝¹ : Continuous f;  this✝ : Continuous (ow s p).f;  this : Continuous (ow s q).f
    refine Continuous.integrable_of_hasCompactSupport (by unfold pf up2; fun_prop) (.intro (h.s.image (f := fun x => (x i, x j)) (by fun_prop)) fun y k => ?_)
    --> y : Space × Space;  k : y ∉ (fun x => (x i, x j)) '' tsupport f
    --> ⊢ (starRingEnd ℂ) (pf s p q y) * ↑(f (up2 i j x y)) = 0
    rw [image_eq_zero_of_notMem_tsupport (f := f) fun m => k ⟨_, m, by simp only [u]⟩]; simp, rfl⟩
  simp only [TT, mul_one] at this; linarith
def Ob := mean fun x : XX => ∑ i, ∑ j, Real.sinc (4.2*‖x i-x j‖)
theorem lower (F : Facts) {s} (hs : s < 2) {f} (st : Mol.IsState f) : Elo s+nuclearRepulsion nuclei ≤ Mol.energy f+2.1*kap s*(Ob f-8) := by
  have h : Sm f := ⟨st.1, st.2.1⟩
  have N := st.2.2.2
  --> N : ∫ (x : Fin 8 → Space), f x ^ 2 = 1
  have C := cert F hs (orbs F hs) rfl h.v (fun i j a b => VV.ext fun x => by
    --> i j : Fin 8;  a : i ≠ j;  b : ↑i < 4 ↔ ↑j < 4;  x : XX  ⊢ ((PS i j) h.v).f x = (-h.v).f x
    change (f _:ℂ) = -(f x:ℂ); rw [st.2.2.1 i j a b x]; simp) (by rw [← (VV.i _ _).e, ← N]; /-> ⊢ ∫ (x : XX), ⟪h.v.f x, h.v.f x⟫_ℝ = ∫ (x : Fin 8 → Space), f x ^ 2 -/ simp [Sm.v_f])
  --> C : Q4 (MM s) (CC s) ((orbs F hs).g2 h.v) - GM (2 * g0 s + 0) (g0 s) - 16 * ty s - 56 * |qd s| ≤ ∑ p ∈ range (MM s), ∑ q ∈ range (MM s), hP s p q * (orbs F hs).g1 h.v p q
  have A := sum_nonneg fun i (_ : i ∈ univ) => low1 F hs h i
  --> A : 0 ≤ ∑ i, ((e1 f i - (rho - eta s) * ∫ (x : XX), f x ^ 2) - QF (MM s) (hP s) fun p => (An i ((orbs F hs).f p)) h.v)
  have B := sum_nonneg fun i (_ : i ∈ univ) => sum_nonneg fun j (m : j ∈ univ.erase i) => low2 F hs h (ne_of_mem_erase m).symm ((((h.W (ne_of_mem_erase m)).add ((h.A i j).mul (4.2*kap s))).add (h.N.mul (sig s))).co (fun x => by unfold WW; ring) rfl)
  have O : Ob f-8 = S2 fun i j => ∫ x, Real.sinc (4.2*‖x i-x j‖)*f x^2 := by
    simp only [Ob, mean, sum_mul]; rw [(RI.sum _ fun i _ => RI.sum _ fun j _ => h.A i j).e]; /-> ⊢ (∑ i, ∑ i_1, ∫ (x : XX), Real.sinc (4.2 * ‖x i - x i_1‖) * f x ^ 2) - 8 = … -/ simp [S2, N]
  have a : ∑ i, QF (MM s) (hP s) (fun p => An i ((orbs F hs).f p) h.v) = ∑ p ∈ range (MM s), ∑ q ∈ range (MM s), hP s p q*(orbs F hs).g1 h.v p q := by
    simp only [Orb.g1, mul_sum]; /-> ⊢ … = ∑ x ∈ range (MM s), ∑ q ∈ range (MM s), ∑ i, hP s x q * ⟪(An i ((orbs F hs).f x)) h.v, (An i ((orbs F hs).f q)) h.v⟫_ℝ -/ exact sum_comm.trans (sc fun _ _ => sum_comm)
  have b (G : Fin 8 → Fin 8 → ℕ → ℕ → ℕ → ℕ → ℝ) : Q4 (MM s) (CC s) (fun p q r t => S2 fun i j => G i j p q r t) = S2 fun i j => Q4 (MM s) (CC s) (G i j) := by simp only [Q4, S2_mul, S2_sum]
  have b1 : Q4 (MM s) (CC s) ((orbs F hs).g2 h.v) = _ := b _
  --> b1 : Q4 (MM s) (CC s) ((orbs F hs).g2 h.v) = S2 fun i j => Q4 (MM s) (CC s) fun p q r t => ⟪(An i ((orbs F hs).f p)) ((An j ((orbs F hs).f q)) h.v), (An i ((orbs F hs).f r)) ((An j ((orbs F hs).f t)) h.v)⟫_ℝ
  have b2 := b1.trans (S2_sw _).symm
  --> b2 : Q4 (MM s) (CC s) ((orbs F hs).g2 h.v) = S2 fun i j => Q4 (MM s) (CC s) fun p q r t => ⟪(An j ((orbs F hs).f p)) ((An i ((orbs F hs).f q)) h.v), (An j ((orbs F hs).f r)) ((An i ((orbs F hs).f t)) h.v)⟫_ℝ
  have k : ∑ i : Fin 8, ∑ j ∈ univ.erase i, sig s = 56*sig s := by simp; /-> ⊢ 8 * (7 * sig s) = 56 * sig s -/ ring
  have k' (c : ℝ) : ∑ i : Fin 8, c = 8*c := by simp
  simp only [N, mul_one, sum_add_distrib, sum_sub_distrib, ← mul_sum, k, k', a, S2] at A B b1 b2
  --> A : 0 ≤ ∑ x, e1 f x - 8 * (rho - eta s) - ∑ p ∈ range (MM s), ∑ q ∈ range (MM s), hP s p q * (orbs F hs).g1 h.v p q
  --> b1 : … = ∑ x, ∑ x_1 ∈ univ.erase x, Q4 (MM s) (CC s) fun p q r t => ⟪(An x ((orbs F hs).f p)) ((An x_1 ((orbs F hs).f q)) h.v), (An x ((orbs F hs).f r)) ((An x_1 ((orbs F hs).f t)) h.v)⟫_ℝ
  --> b2 : … = ∑ x, ∑ x_1 ∈ univ.erase x, Q4 (MM s) (CC s) fun p q r t => ⟪(An x_1 ((orbs F hs).f p)) ((An x ((orbs F hs).f q)) h.v), (An x_1 ((orbs F hs).f r)) ((An x ((orbs F hs).f t)) h.v)⟫_ℝ
  rw [O, h.en, N]; simp only [S2, Elo]; /-> ⊢ 8 * (rho - eta s) - 28 * sig s - GM (2 * g0 s + 0) (g0 s) - 16 * ty s - 56 * |qd s| + nuclearRepulsion nuclei ≤ (∑ i, e1 f i + 1 / 2 * ∑ x, ∑ x_1 ∈ univ.erase x, ∫ (x_2 : XX), f x_2 ^ 2 / ‖x_2 x - x_2 x_1‖) + nuclearRepulsion nuclei * 1 + 2.1 * kap s * ∑ x, ∑ x_1 ∈ univ.erase x, ∫ (x_2 : Fin 8 → Space), Real.sinc (4.2 * ‖x_2 x - x_2 x_1‖) * f x_2 ^ 2 -/ linarith
end
noncomputable section
open Finset Numerics
section
variable {R : Type} [Field R] {n : ℕ} (S : ℕ → ℕ → R)
def m0 (a b : Fin n → ℕ) := ∏ l, S (a l) (b l)
def m1 (H : ℕ → ℕ → R) (a b : Fin n → ℕ) := ∑ i, H (a i) (b i)*∏ l, if l = i then 1 else S (a l) (b l)
def m2 (J : ℕ → ℕ → ℕ → ℕ → R) (a b : Fin n → ℕ) := ∑ i, ∑ j, if i = j then 0 else J (a i) (b i) (a j) (b j)*∏ l, if l = i ∨ l = j then 1 else S (a l) (b l)
variable (a b : Fin n → ℕ) (s : Equiv.Perm (Fin n))
lemma m0_p : m0 S (a ∘ s) (b ∘ s) = m0 S a b := Fintype.prod_equiv s _ _ fun _ => rfl
lemma m1_p (H) : m1 S H (a ∘ s) (b ∘ s) = m1 S H a b := Fintype.sum_equiv s _ _ fun _ => congrArg _ (Fintype.prod_equiv s _ _ fun _ => by simp)
lemma m2_p (J) : m2 S J (a ∘ s) (b ∘ s) = m2 S J a b := Fintype.sum_equiv s _ _ fun _ => Fintype.sum_equiv s _ _ fun _ => if_congr (by simp) rfl (congrArg _ (Fintype.prod_equiv s _ _ fun _ => by simp))
end
def ap (a c : Fin 4 → ℕ) : Fin 8 → ℕ := Fin.append a c
lemma ap_e (a c) : ap a c = ![a 0, a 1, a 2, a 3, c 0, c 1, c 2, c 3] := by funext i; /-> i : Fin 8  ⊢ ap a c i = ![a 0, a 1, a 2, a 3, c 0, c 1, c 2, c 3] i -/ fin_cases i <;> rfl
lemma m0_a (S : ℕ → ℕ → ℝ) (a b c d) : m0 S (ap a c) (ap b d) = m0 S a b*m0 S c d := by
  simp [m0, ap_e, Fin.prod_univ_eight, Fin.prod_univ_four]; /-> ⊢ S (a 0) (b 0) * S (a 1) (b 1) * S (a 2) (b 2) * S (a 3) (b 3) * S (c 0) (d 0) * S (c 1) (d 1) * S (c 2) (d 2) * S (c 3) (d 3) = S (a 0) (b 0) * S (a 1) (b 1) * S (a 2) (b 2) * S (a 3) (b 3) * (S (c 0) (d 0) * S (c 1) (d 1) * S (c 2) (d 2) * S (c 3) (d 3)) -/ ring
lemma m1_a (S H : ℕ → ℕ → ℝ) (a b c d) : m1 S H (ap a c) (ap b d) = m1 S H a b*m0 S c d+m0 S a b*m1 S H c d := by
  simp [m0, m1, ap_e, Fin.prod_univ_eight, Fin.prod_univ_four, Fin.sum_univ_eight, Fin.sum_univ_four]; ring
lemma m2_a (S : ℕ → ℕ → ℝ) (J : ℕ → ℕ → ℕ → ℕ → ℝ) (a b c d : Fin 4 → ℕ) (h : ∀ i j, J (c i) (d i) (a j) (b j) = J (a j) (b j) (c i) (d i)) : m2 S J (ap a c) (ap b d) = m2 S J a b*m0 S c d+m0 S a b*m2 S J c d+2*m1 S (fun p r => m1 S (J p r) c d) a b := by
  simp [m0, m1, m2, ap_e, Fin.prod_univ_eight, Fin.prod_univ_four, Fin.sum_univ_eight, Fin.sum_univ_four, h]; ring
abbrev P4 := Equiv.Perm (Fin 4)
def sg (s : P4) : ℝ := (Equiv.Perm.sign s : ℤ)
lemma sg_m (s t) : sg (s*t) = sg s*sg t := by simp [sg]
lemma sg_2 (s) : sg s*sg s = 1 := by rcases Int.units_eq_one_or (Equiv.Perm.sign s) with h | h <;> simp [sg, h]
def str (a : ℕ) (i : Fin 4) := stg a i
def AS (b : ℕ) (f : (Fin 4 → ℕ) → ℝ) := ∑ s : P4, sg s*f (str b ∘ s)
lemma AS_e (b f) : AS b f = ∑ k ∈ range 24, sgn (prm k 4)*f fun i => stg b (prm k i) := by
  have : (univ : Finset P4).val.map (fun s => ((Equiv.Perm.sign s : ℤ), fun i => (s i).val)) = (range 24).val.map fun k => (if prm k 4 = 0 then 1 else -1, fun i : Fin 4 => prm k i) := by decide +kernel
  have := congrArg (fun m : Multiset (ℤ × (Fin 4 → ℕ)) => (m.map fun x => (x.1:ℝ)*f fun i => stg b (x.2 i)).sum) this
  --> this : (Multiset.map (fun x => ↑x.1 * f fun i => stg b (x.2 i)) (Multiset.map … univ.val)).sum = (Multiset.map (fun x => ↑x.1 * f fun i => stg b (x.2 i)) (Multiset.map … (range 24).val)).sum
  simp only [Multiset.map_map, sum_map_val] at this
  --> this : ∑ a, (… ∘ fun s => …) a = ∑ a ∈ range 24, (… ∘ fun k => …) a
  exact this.trans (sc fun k _ => by simp [sgn])
lemma AS_add (b f g) : AS b (fun x => f x+g x) = AS b f+AS b g := by simp only [AS, mul_add, sum_add_distrib]
lemma AS_l (b f c) : AS b (fun x => c*f x) = c*AS b f := by simp only [AS, mul_sum, mul_left_comm]
lemma AS_r (b f c) : AS b (fun x => f x*c) = AS b f*c := by simp only [AS, sum_mul, mul_assoc]
lemma AS_s (b n) (f : ℕ → (Fin 4 → ℕ) → ℝ) : AS b (fun x => ∑ i ∈ range n, f i x) = ∑ i ∈ range n, AS b (f i) := by simp only [AS, mul_sum]; /-> ⊢ ∑ x, ∑ i ∈ range n, sg x * f i (str b ∘ ⇑x) = ∑ i ∈ range n, ∑ s, sg s * f i (str b ∘ ⇑s) -/ exact sum_comm
lemma AS_0 (a b) : AS b (m0 TS (str a)) = SS a b := by simp only [AS_e, SS, m0, prod_range, str]
lemma AS_1 (H a b) : AS b (m1 TS H (str a)) = ∑ i ∈ range 4, ∑ j ∈ range 4, CF a b i j*H (stg a i) (stg b j) := by
  simp only [AS_e, m1, mul_sum]; rw [sum_comm, sum_range (n := 4)]; refine sum_congr rfl fun i _ => ?_
  --> i : Fin 4;  x✝ : i ∈ univ
  --> ⊢ ∑ x ∈ range 24, sgn (prm x 4) * (H (str a i) (stg b (prm x ↑i)) * ∏ x_1, if x_1 = i then 1 else TS (str a x_1) (stg b (prm x ↑x_1))) = ∑ j ∈ range 4, CF a b (↑i) j * H (stg a ↑i) (stg b j)
  simp only [CF, sum_mul]; rw [sum_comm]; refine sc fun k _ => ?_
  --> k : ℕ;  x✝ : k < 24
  --> ⊢ sgn (prm k 4) * (H (str a i) (stg b (prm k ↑i)) * ∏ x, if x = i then 1 else TS (str a x) (stg b (prm k ↑x))) = ∑ x ∈ range 4, (if prm k ↑i = x then sgn (prm k 4) * ∏ l ∈ range 4, if l = ↑i then 1 else TS (stg a l) (stg b (prm k l)) else 0) * H (stg a ↑i) (stg b x)
  have : prm k i < 4 := Nat.mod_lt _ (by omega)
  simp only [ite_mul, zero_mul, sum_ite_eq, mem_range, this, if_true, prod_range, Fin.val_inj, str]; /-> ⊢ sgn (prm k 4) * (H (stg a ↑i) (stg b (prm k ↑i)) * ∏ x, if x = i then 1 else TS (stg a ↑x) (stg b (prm k ↑x))) = (sgn (prm k 4) * ∏ x, if x = i then 1 else TS (stg a ↑x) (stg b (prm k ↑x))) * H (stg a ↑i) (stg b (prm k ↑i)) -/ ring
def mh (a b : Fin 4 → ℕ) := m1 TS TH a b+m2 TS TJ a b*2⁻¹
lemma AS_h (a b) : AS b (mh (str a)) = HH a b := by
  unfold mh; rw [AS_add, AS_1, AS_r, HH, div_eq_mul_inv, AS_e]
  simp only [m2, sum_range (n := 4), prod_range, Fin.val_inj, str]
abbrev DI := Fin ndet × P4 × P4
def dco' (x : DI) := dc x.1*(sg x.2.1*sg x.2.2)
def dor (x : DI) := ap (str (du x.1) ∘ x.2.1) (str (dn x.1) ∘ x.2.2)
lemma dsum (E : (Fin 4 → ℕ) → (Fin 4 → ℕ) → (Fin 4 → ℕ) → (Fin 4 → ℕ) → ℝ) (h : ∀ a b c d (s t : P4), E (a ∘ s) (b ∘ s) (c ∘ t) (d ∘ t) = E a b c d) :
    ∑ x : DI, ∑ y : DI, dco' x*dco' y*E (str (du x.1) ∘ x.2.1) (str (du y.1) ∘ y.2.1) (str (dn x.1) ∘ x.2.2) (str (dn y.1) ∘ y.2.2) = 576*∑ i ∈ range ndet, ∑ j ∈ range ndet, dc i*dc j*AS (du j) fun b => AS (dn j) fun d => E (str (du i)) b (str (dn i)) d := by
  trans ∑ x : DI, ∑ j ∈ range ndet, dc x.1*dc j*AS (du j) fun b => AS (dn j) fun d => E (str (du x.1)) b (str (dn x.1)) d
  --> ⊢ … = ∑ x, ∑ j ∈ range ndet, dc ↑x.1 * dc j * AS (du j) fun b => AS (dn j) fun d => E (str (du ↑x.1)) b (str (dn ↑x.1)) d
  · refine sum_congr rfl fun ⟨i,s,t⟩ _ => ?_
    --> x✝¹ : DI;  i : Fin ndet;  s t : P4;  x✝ : (i, s, t) ∈ univ
    --> ⊢ ∑ y, dco' (i, s, t) * dco' y * E (str (du ↑(i, s, t).1) ∘ ⇑(i, s, t).2.1) (str (du ↑y.1) ∘ ⇑y.2.1) (str (dn ↑(i, s, t).1) ∘ ⇑(i, s, t).2.2) (str (dn ↑y.1) ∘ ⇑y.2.2) = ∑ j ∈ range ndet, dc ↑(i, s, t).1 * dc j * AS (du j) fun b => AS (dn j) fun d => E (str (du ↑(i, s, t).1)) b (str (dn ↑(i, s, t).1)) d
    simp only [Fintype.sum_prod_type, sum_range, AS, mul_sum]
    --> ⊢ ∑ x, ∑ x_1, ∑ x_2, dco' (i, s, t) * dco' (x, x_1, x_2) * E (str (du ↑i) ∘ ⇑s) (str (du ↑x) ∘ ⇑x_1) (str (dn ↑i) ∘ ⇑t) (str (dn ↑x) ∘ ⇑x_2) = ∑ i_1, ∑ x, ∑ i_2, dc ↑i * dc ↑i_1 * (sg x * (sg i_2 * E (str (du ↑i)) (str (du ↑i_1) ∘ ⇑x) (str (dn ↑i)) (str (dn ↑i_1) ∘ ⇑i_2)))
    refine sum_congr rfl fun j _ => (Fintype.sum_equiv (Equiv.mulRight s) _ _ fun u => Fintype.sum_equiv (Equiv.mulRight t) _ _ fun v => ?_).symm
    --> j : Fin ndet;  x✝ : j ∈ univ;  u v : P4
    --> ⊢ dc ↑i * dc ↑j * (sg u * (sg v * E (str (du ↑i)) (str (du ↑j) ∘ ⇑u) (str (dn ↑i)) (str (dn ↑j) ∘ ⇑v))) = dco' (i, s, t) * dco' (j, (Equiv.mulRight s) u, (Equiv.mulRight t) v) * E (str (du ↑i) ∘ ⇑s) (str (du ↑j) ∘ ⇑((Equiv.mulRight s) u)) (str (dn ↑i) ∘ ⇑t) (str (dn ↑j) ∘ ⇑((Equiv.mulRight t) v))
    rw [← h _ _ _ _ s t]; simp only [dco', Equiv.coe_mulRight, sg_m, Equiv.Perm.coe_mul, Function.comp_assoc]
    --> ⊢ dc ↑i * dc ↑j * (sg u * (sg v * E (str (du ↑i) ∘ ⇑s) (str (du ↑j) ∘ ⇑u ∘ ⇑s) (str (dn ↑i) ∘ ⇑t) (str (dn ↑j) ∘ ⇑v ∘ ⇑t))) = dc ↑i * (sg s * sg t) * (dc ↑j * (sg u * sg s * (sg v * sg t))) * E (str (du ↑i) ∘ ⇑s) (str (du ↑j) ∘ ⇑u ∘ ⇑s) (str (dn ↑i) ∘ ⇑t) (str (dn ↑j) ∘ ⇑v ∘ ⇑t)
    rcases mul_self_eq_one_iff.1 (sg_2 s) with a | a <;> rcases mul_self_eq_one_iff.1 (sg_2 t) with b | b <;> rw [a, b] <;> ring
  --> ⊢ (∑ x, ∑ j ∈ range ndet, dc ↑x.1 * dc j * AS (du j) fun b => AS (dn j) fun d => E (str (du ↑x.1)) b (str (dn ↑x.1)) d) = …
  · rw [Fintype.sum_prod_type, mul_sum, sum_range]; refine sum_congr rfl fun i _ => ?_
    --> i : Fin ndet;  x✝ : i ∈ univ
    --> ⊢ (∑ y, ∑ j ∈ range ndet, dc ↑(i, y).1 * dc j * AS (du j) fun b => AS (dn j) fun d => E (str (du ↑(i, y).1)) b (str (dn ↑(i, y).1)) d) = 576 * ∑ j ∈ range ndet, dc ↑i * dc j * AS (du j) fun b => AS (dn j) fun d => E (str (du ↑i)) b (str (dn ↑i)) d
    simp [Fintype.card_perm, Nat.factorial]
lemma det_N : ∑ x, ∑ y, dco' x*dco' y*m0 TS (dor x) (dor y) = 576*TN := by
  simp only [dor, m0_a]; rw [dsum (fun a b c d => m0 TS a b*m0 TS c d) (by simp [m0_p])]
  --> ⊢ (576 * ∑ i ∈ range ndet, ∑ j ∈ range ndet, dc i * dc j * AS (du j) fun b => AS (dn j) fun d => m0 TS (str (du i)) b * m0 TS (str (dn i)) d) = 576 * TN
  simp only [AS_l, AS_r, AS_0, TN]
lemma dor_l (F : Facts) (x i) : dor x i < MM 2 := by
  refine Fin.addCases (m := 4) (n := 4) (fun i => ?_) (fun i => ?_) i <;> simp only [dor, ap, Fin.append_left, Fin.append_right]
  --> i : Fin 4  ⊢ (str (du ↑x.1) ∘ ⇑x.2.1) i < MM 2
  exacts [(F.det_ _ x.1.2 _ (x.2.1 i).2).1, (F.det_ _ x.1.2 _ (x.2.2 i).2).2]
lemma det_E (F : Facts) (h : ∀ {p q r t}, p < MM 2 → q < MM 2 → r < MM 2 → t < MM 2 → JJ 2 q p t r = JJ 2 p q r t) : ∑ x, ∑ y, dco' x*dco' y*(m1 TS TH (dor x) (dor y)+2⁻¹*m2 TS TJ (dor x) (dor y)) = 576*TE := by
  refine Eq.trans (sum_congr rfl fun x _ => sum_congr rfl fun y _ => congrArg _ ?_) ((dsum (fun a b c d => mh a b*m0 TS c d+m0 TS a b*mh c d+m1 TS (fun p r => m1 TS (TJ p r) c d) a b) (by simp [mh, m0_p, m1_p, m2_p])).trans ?_)
  --> x : DI;  x✝¹ : x ∈ univ;  y : DI;  x✝ : y ∈ univ
  --> ⊢ m1 TS TH (dor x) (dor y) + 2⁻¹ * m2 TS TJ (dor x) (dor y) = mh (str (du ↑x.1) ∘ ⇑x.2.1) (str (du ↑y.1) ∘ ⇑y.2.1) * m0 TS (str (dn ↑x.1) ∘ ⇑x.2.2) (str (dn ↑y.1) ∘ ⇑y.2.2) + m0 TS (str (du ↑x.1) ∘ ⇑x.2.1) (str (du ↑y.1) ∘ ⇑y.2.1) * mh (str (dn ↑x.1) ∘ ⇑x.2.2) (str (dn ↑y.1) ∘ ⇑y.2.2) + m1 TS (fun p r => m1 TS (TJ p r) (str (dn ↑x.1) ∘ ⇑x.2.2) (str (dn ↑y.1) ∘ ⇑y.2.2)) (str (du ↑x.1) ∘ ⇑x.2.1) (str (du ↑y.1) ∘ ⇑y.2.1)
  · simp only [dor, m1_a, mh]; rw [m2_a]; ring
    --> ⊢ ∀ (i j : Fin 4), TJ ((str (dn ↑x.1) ∘ ⇑x.2.2) i) ((str (dn ↑y.1) ∘ ⇑y.2.2) i) ((str (du ↑x.1) ∘ ⇑x.2.1) j) ((str (du ↑y.1) ∘ ⇑y.2.1) j) = TJ ((str (du ↑x.1) ∘ ⇑x.2.1) j) ((str (du ↑y.1) ∘ ⇑y.2.1) j) ((str (dn ↑x.1) ∘ ⇑x.2.2) i) ((str (dn ↑y.1) ∘ ⇑y.2.2) i)
    exact fun i j => h (F.det_ _ x.1.2 _ (x.2.1 j).2).1 (F.det_ _ x.1.2 _ (x.2.2 i).2).2 (F.det_ _ y.1.2 _ (y.2.1 j).2).1 (F.det_ _ y.1.2 _ (y.2.2 i).2).2
  --> ⊢ (576 * ∑ i ∈ range ndet, ∑ j ∈ range ndet, dc i * dc j * AS (du j) fun b => AS (dn j) fun d => mh (str (du i)) b * m0 TS (str (dn i)) d + m0 TS (str (du i)) b * mh (str (dn i)) d + m1 TS (fun p r => m1 TS (TJ p r) (str (dn i)) d) (str (du i)) b) = 576 * TE
  have e a b c d : (AS b fun b => AS d fun d => m1 TS (fun p r => m1 TS (TJ p r) c d) a b) = AS b (m1 TS (fun p r => AS d (m1 TS (TJ p r) c)) a) := by
    congr 1; ext b; rw [m1]; simp only [← AS_r]; simp only [AS]; rw [sum_comm]; simp only [← mul_sum]; /-> b : Fin 4 → ℕ  ⊢ ∑ x, sg x * m1 TS (fun p r => m1 TS (TJ p r) c (str d ∘ ⇑x)) a b = ∑ x, sg x * ∑ i, m1 TS (TJ (a i) (b i)) c (str d ∘ ⇑x) * ∏ l, if l = i then 1 else TS (a l) (b l) -/ rfl
  simp only [AS_add, AS_l, AS_r, AS_0, AS_h, e, AS_1, TE, HD]
lemma det_P (f : ℕ → Space → ℂ) (i j : Fin 8) (n : i ≠ j) (h : i.val < 4 ↔ j.val < 4) (x : Fin 8 → Space) : ∑ a, dco' a*∏ k, f (dor a k) (x (Equiv.swap i j k)) = -∑ a, dco' a*∏ k, f (dor a k) (x k) := by
  let D (a : ℕ) (x : Fin 4 → Space) := (Matrix.of fun p k => f (str a p) (x k)).det
  have e (x : Fin 8 → Space) : ∑ a, dco' a*∏ k, f (dor a k) (x k) = ∑ I : Fin ndet, dc I*(D (du I) (fun k => x (Fin.castAdd 4 k))*D (dn I) (fun k => x (Fin.natAdd 4 k))) := by
    simp only [D, Matrix.det_apply', sum_mul_sum]; simp only [mul_sum, Fintype.sum_prod_type]
    --> ⊢ ∑ x_1, ∑ x_2, ∑ y, ↑(dco' (x_1, x_2, y)) * ∏ k, f (dor (x_1, x_2, y) k) (x k) = ∑ x_1, ∑ x_2, ∑ i, ↑(dc ↑x_1) * ((↑↑(Equiv.Perm.sign x_2) * ∏ x_3, Matrix.of (fun p k => f (str (du ↑x_1) p) (x (Fin.castAdd 4 k))) (x_2 x_3) x_3) * (↑↑(Equiv.Perm.sign i) * ∏ x_3, Matrix.of (fun p k => f (str (dn ↑x_1) p) (x (Fin.natAdd 4 k))) (i x_3) x_3))
    refine sum_congr rfl fun _ _ => sum_congr rfl fun _ _ => sum_congr rfl fun _ _ => ?_
    --> x✝⁵ : Fin ndet;  x✝⁴ : x✝⁵ ∈ univ;  x✝³ : P4;  x✝² : x✝³ ∈ univ;  x✝¹ : P4;  x✝ : x✝¹ ∈ univ
    --> ⊢ ↑(dco' (x✝⁵, x✝³, x✝¹)) * ∏ k, f (dor (x✝⁵, x✝³, x✝¹) k) (x k) = ↑(dc ↑x✝⁵) * ((↑↑(Equiv.Perm.sign x✝³) * ∏ x_1, Matrix.of (fun p k => f (str (du ↑x✝⁵) p) (x (Fin.castAdd 4 k))) (x✝³ x_1) x_1) * (↑↑(Equiv.Perm.sign x✝¹) * ∏ x_1, Matrix.of (fun p k => f (str (dn ↑x✝⁵) p) (x (Fin.natAdd 4 k))) (x✝¹ x_1) x_1))
    rw [Fin.prod_univ_add (a := 4) (b := 4)]; simp only [dor, ap, Fin.append_left, Fin.append_right, dco', sg, Function.comp, Matrix.of_apply]; push_cast; /-> ⊢ ↑(dc ↑x✝⁵) * (↑↑(Equiv.Perm.sign x✝³) * ↑↑(Equiv.Perm.sign x✝¹)) * ((∏ x_1, f (str (du ↑x✝⁵) (x✝³ x_1)) (x (Fin.castAdd 4 x_1))) * ∏ x_1, f (str (dn ↑x✝⁵) (x✝¹ x_1)) (x (Fin.natAdd 4 x_1))) = ↑(dc ↑x✝⁵) * ((↑↑(Equiv.Perm.sign x✝³) * ∏ x_1, f (str (du ↑x✝⁵) (x✝³ x_1)) (x (Fin.castAdd 4 x_1))) * (↑↑(Equiv.Perm.sign x✝¹) * ∏ x_1, f (str (dn ↑x✝⁵) (x✝¹ x_1)) (x (Fin.natAdd 4 x_1)))) -/ ring
  have d a (x : Fin 4 → Space) {i j : Fin 4} (n : i ≠ j) : D a (fun k => x (Equiv.swap i j k)) = -D a x :=
    (Matrix.det_permute' (Equiv.swap i j) (Matrix.of fun p k => f (str a p) (x k))).trans (by simp [n, D])
  have c : ∃ p q : Fin 4, p ≠ q ∧ ((∀ k : Fin 4, Equiv.swap i j (Fin.castAdd 4 k) = Fin.castAdd 4 (Equiv.swap p q k) ∧ Equiv.swap i j (Fin.natAdd 4 k) = Fin.natAdd 4 k) ∨ (∀ k : Fin 4, Equiv.swap i j (Fin.castAdd 4 k) = Fin.castAdd 4 k ∧ Equiv.swap i j (Fin.natAdd 4 k) = Fin.natAdd 4 (Equiv.swap p q k))) := by
    refine ⟨Fin.ofNat 4 i, Fin.ofNat 4 j, ?_⟩; clear e d D; revert i j; /-> ⊢ ∀ (i j : Fin 8), i ≠ j → (↑i < 4 ↔ ↑j < 4) → Fin.ofNat 4 ↑i ≠ Fin.ofNat 4 ↑j ∧ ((∀ (k : Fin 4), (Equiv.swap i j) (Fin.castAdd 4 k) = Fin.castAdd 4 ((Equiv.swap (Fin.ofNat 4 ↑i) (Fin.ofNat 4 ↑j)) k) ∧ …) ∨ ∀ (k : Fin 4), … ∧ (Equiv.swap i j) (Fin.natAdd 4 k) = Fin.natAdd 4 ((Equiv.swap (Fin.ofNat 4 ↑i) (Fin.ofNat 4 ↑j)) k)) -/ decide +kernel
  rw [e fun k => x (Equiv.swap i j k), e x, ← sum_neg_distrib]
  --> ⊢ ∑ I, ↑(dc ↑I) * ((D (du ↑I) fun k => x ((Equiv.swap i j) (Fin.castAdd 4 k))) * D (dn ↑I) fun k => x ((Equiv.swap i j) (Fin.natAdd 4 k))) = ∑ x_1, -(↑(dc ↑x_1) * ((D (du ↑x_1) fun k => x (Fin.castAdd 4 k)) * D (dn ↑x_1) fun k => x (Fin.natAdd 4 k)))
  obtain ⟨p, q, n, c | c⟩ := c <;> simp only [c, d _ (fun k => x (Fin.castAdd 4 k)) n, d _ (fun k => x (Fin.natAdd 4 k)) n, neg_mul, mul_neg]
end
noncomputable section
open MeasureTheory Finset Numerics Function Filter Topology
open scoped ComplexConjugate InnerProductSpace
lemma bddE (F : Facts) : BddBelow (Mol.energy '' {f | Mol.IsState f}) := by
  refine ⟨min (Elo 0) (Elo 1)+nuclearRepulsion nuclei, ?_⟩
  --> ⊢ min (Elo 0) (Elo 1) + nuclearRepulsion nuclei ∈ lowerBounds (Mol.energy '' {f | Mol.IsState f})
  rintro _ ⟨f, h, rfl⟩
  --> f : (Fin 8 → Space) → ℝ;  h : f ∈ {f | Mol.IsState f}
  --> ⊢ min (Elo 0) (Elo 1) + nuclearRepulsion nuclei ≤ Mol.energy f
  rcases le_total (Ob f) 8 with l | l
  --> l : Ob f ≤ 8
  · nlinarith [lower F two_pos h, F.fin_.1, min_le_left (Elo 0) (Elo 1)]
  --> l : 8 ≤ Ob f
  · nlinarith [lower F one_lt_two h, F.fin_.2.1, min_le_right (Elo 0) (Elo 1)]
def LB (E : ℝ) := ∀ f, Mol.IsState f → E+nuclearRepulsion nuclei ≤ Mol.energy f
lemma LB.sm {E} (l : LB E) {f} (h : Sm f) (p : Pauli 4 f) : (E+nuclearRepulsion nuclei)*∫ x, f x^2 ≤ Mol.energy f := by
  rcases (integral_nonneg (μ := volume) (f := fun x => f x^2) fun x => sq_nonneg (f x)).eq_or_lt with z | z
  --> z : 0 = ∫ (x : XX), f x ^ 2
  · have a := (integral_eq_zero_iff_of_nonneg (fun x => sq_nonneg (f x)) h.N.i).1 z.symm
    --> a : (fun x => f x ^ 2) =ᵐ[volume] 0
    have : f = 0 := (h.c.ae_eq_iff_eq volume continuous_zero).1 (a.mono fun x => by simp)
    simp [this, Particles.energy, kinetic]
  --> z : 0 < ∫ (x : XX), f x ^ 2
  obtain ⟨c, e⟩ : ∃ c : ℝ, c^2 = (∫ x, f x^2)⁻¹ := ⟨_, Real.sq_sqrt (inv_pos.2 z).le⟩
  have := l (fun x => c*f x) ⟨contDiff_const.mul h.d, h.s.mul_left, fun i j a b x => by simp [p i j a b x], by simp only [mul_pow, integral_const_mul, e]; /-> ⊢ (∫ (x : XX), f x ^ 2)⁻¹ * ∫ (a : Fin 8 → Space), f a ^ 2 = 1 -/ exact inv_mul_cancel₀ z.ne'⟩
  --> this : E + nuclearRepulsion nuclei ≤ Mol.energy fun x => c * f x
  rw [← le_div_iff₀ z, div_eq_inv_mul, ← e]; refine this.trans_eq ?_
  --> ⊢ (Mol.energy fun x => c * f x) = c ^ 2 * Mol.energy f
  simp only [Particles.energy, ← integral_const_mul]; congr 1; ext x
  --> x : Fin 8 → Space
  --> ⊢ kinetic Mol.mass (fun x => c * f x) x + Mol.potential x * (c * f x) ^ 2 = c ^ 2 * (kinetic Mol.mass f x + Mol.potential x * f x ^ 2)
  simp only [kinetic, fderiv_const_mul (h.d.differentiable (by simp) x), ContinuousLinearMap.smul_apply, smul_eq_mul, mul_pow, mul_div_assoc, ← mul_sum]; /-> ⊢ c ^ 2 * ∑ i, ∑ i_1, (fderiv ℝ f x) (Pi.single i (EuclideanSpace.single i_1 1)) ^ 2 / (2 * Mol.mass i) + Mol.potential x * (c ^ 2 * f x ^ 2) = c ^ 2 * (∑ i, ∑ k, (fderiv ℝ f x) (Pi.single i (EuclideanSpace.single k 1)) ^ 2 / (2 * Mol.mass i) + Mol.potential x * f x ^ 2) -/ ring
def vv (y : Space) := -13*th*∑ o ∈ range 3, wt o*Up o y
def bk := 1/2+14*eps
def edens (f : XX → ℝ) (x : XX) := ∑ i, (bk*kin f i x+vv (x i)*f x^2)+2⁻¹*S2 fun i j => K2 2 (x i,x j)*f x^2
lemma LB.reg (F : Facts) {E} (l : LB E) {f} (h : Sm f) (p : Pauli 4 f) : ∃ d, RI (edens f) d ∧ (E+TC)*∫ x, f x^2 ≤ d := by
  obtain ⟨ap, kp, ep, _⟩ := F.par_
  --> ap : 0 < aa;  kp : 0 < kk;  ep : 0 < eps
  --> right✝ : 0 < nt 2 ∧ 1 ≤ (kr 2 0 - Kt 2 - rho / 13) * grid 2 (ng 2) ∧ 13 * (kr 2 0 + Kt 2) + aa * kk ^ 2 ≤ 0
  have I (r : XX → ℝ) (c : Continuous r) := ri (h.N.i.bdd_mul (f := fun x => Kv 2 (r x^2)) (Continuous.aestronglyMeasurable (by fun_prop)) (.of_forall fun x => (Kv_b 2).choose_spec (r x)))
  --> I : ∀ (r : XX → ℝ), Continuous r → RI (fun x => Kv 2 (r x ^ 2) * f x ^ 2) (∫ (x : XX), Kv 2 (r x ^ 2) * f x ^ 2)
  have U i o := I (fun x => ‖x i-Rp o‖) (by fun_prop)
  --> U : ∀ (i : Fin 8) (o : ℕ), RI (fun x => Kv 2 (‖x i - Rp o‖ ^ 2) * f x ^ 2) (∫ (x : XX), Kv 2 (‖x i - Rp o‖ ^ 2) * f x ^ 2)
  have W i j := I (fun x => ‖x i-x j‖) (by fun_prop)
  --> W : ∀ (i j : Fin 8), RI (fun x => Kv 2 (‖x i - x j‖ ^ 2) * f x ^ 2) (∫ (x : XX), Kv 2 (‖x i - x j‖ ^ 2) * f x ^ 2)
  have A i : ∃ d, RI (fun x => bk*kin f i x+vv (x i)*f x^2) d ∧ e1 f i+14*eps*(∫ x, kin f i x)+th*aa*kk^2*(∫ x, f x^2) ≤ d := by
    refine ⟨_, (((h.K i).mul bk).add (RI.sum (range 3) fun o _ => (U i o).mul (-13*th*wt o))).co (fun x => by simp only [vv, wts, Up]; ring) rfl, ?_⟩
    --> ⊢ … ≤ (bk * ∫ (x : XX), kin f i x) + ∑ i_1 ∈ range 3, -13 * th * wt i_1 * ∫ (x : XX), Kv 2 (‖x i - Rp i_1‖ ^ 2) * f x ^ 2
    have k o := (((U i o).mul (13*th)).add (h.N.mul (th*aa*kk^2))).le ((h.V i o).mul 13) ((ae_up i (R := fun _ => Rp o) (fun _ _ => rfl) continuous_const).mono fun x n => by
      --> o : ℕ;  x : XX;  n : x i ≠ Rp o
      --> ⊢ 13 * th * (Kv 2 (‖x i - Rp o‖ ^ 2) * f x ^ 2) + th * aa * kk ^ 2 * f x ^ 2 ≤ 13 * (f x ^ 2 / ‖x i - Rp o‖)
      have := mul_le_mul_of_nonneg_left (KC F (norm_pos_iff.2 (sub_ne_zero.2 n))).2 (show 0 ≤ th*f x^2 by unfold th; /-> ⊢ 0 ≤ 13 / (14 * aa * kk) * f x ^ 2 -/ positivity)
      --> this : th * f x ^ 2 * (13 * Kv 2 (‖x i - Rp o‖ ^ 2) + aa * kk ^ 2) ≤ th * f x ^ 2 * (14 * aa * kk / ‖x i - Rp o‖)
      refine le_of_eq_of_le (by ring) (this.trans_eq ?_); unfold th; /-> ⊢ 13 / (14 * aa * kk) * f x ^ 2 * (14 * aa * kk / ‖x i - Rp o‖) = 13 * (f x ^ 2 / ‖x i - Rp o‖) -/ field_simp)
    --> k : ∀ (o : ℕ), (13 * th * ∫ (x : XX), Kv 2 (‖x i - Rp o‖ ^ 2) * f x ^ 2) + th * aa * kk ^ 2 * ∫ (x : XX), f x ^ 2 ≤ 13 * ∫ (x : XX), f x ^ 2 / ‖x i - Rp o‖
    simp only [e1, wts, wtv, bk]; linarith [k 0, k 1, k 2]
  choose d D A using A
  --> d : Fin 8 → ℝ;  D : ∀ (i : Fin 8), RI (fun x => bk * kin f i x + vv (x i) * f x ^ 2) (d i)
  --> A : ∀ (i : Fin 8), (e1 f i + 14 * eps * ∫ (x : XX), kin f i x) + th * aa * kk ^ 2 * ∫ (x : XX), f x ^ 2 ≤ d i
  refine ⟨_, (RI.sum univ fun i _ => D i).add ((RI.sum univ fun i _ => RI.sum (univ.erase i) fun j _ => W i j).mul 2⁻¹), ?_⟩
  --> ⊢ (E + TC) * ∫ (x : XX), f x ^ 2 ≤ ∑ i, d i + 2⁻¹ * ∑ i, ∑ i_1 ∈ univ.erase i, ∫ (x : XX), Kv 2 (‖x i - x i_1‖ ^ 2) * f x ^ 2
  have B i j (m : j ∈ univ.erase i) : (∫ x, f x^2/‖x i-x j‖) ≤ (∫ x, Kv 2 (‖x i-x j‖^2)*f x^2)+(4*eps*(∫ x, kin f i x)-rho/13*∫ x, f x^2) := by
    have u (x : XX) y : update x i y j = x j := update_of_ne (ne_of_mem_erase m) ..
    obtain ⟨d, a, b⟩ := h.har i (R := fun x => x j) u (continuous_apply j)
    --> D : ∀ (i : Fin 8), RI (fun x => bk * kin f i x + vv (x i) * f x ^ 2) (d✝ i)
    --> A : ∀ (i : Fin 8), (e1 f i + 14 * eps * ∫ (x : XX), kin f i x) + th * aa * kk ^ 2 * ∫ (x : XX), f x ^ 2 ≤ d✝ i
    --> d : ℝ;  a : RI (fun x => (f x / ‖x i - x j‖) ^ 2) d;  b : d ≤ 4 * ∫ (x : XX), kin f i x
    have := (h.W (ne_of_mem_erase m)).le (((W i j).add (a.mul eps)).sub (h.N.mul (rho/13))) ((ae_up i (R := fun x => x j) u (continuous_apply j)).mono fun x n => by
      --> x : XX;  n : x i ≠ x j
      --> ⊢ f x ^ 2 / ‖x i - x j‖ ≤ Kv 2 (‖x i - x j‖ ^ 2) * f x ^ 2 + eps * (f x / ‖x i - x j‖) ^ 2 - rho / 13 * f x ^ 2
      linear_combination mul_le_mul_of_nonneg_left (KC F (norm_pos_iff.2 (sub_ne_zero.2 n))).1 (sq_nonneg (f x)))
    --> this : ∫ (x : XX), f x ^ 2 / ‖x i - x j‖ ≤ (∫ (x : XX), Kv 2 (‖x i - x j‖ ^ 2) * f x ^ 2) + eps * d - rho / 13 * ∫ (x : XX), f x ^ 2
    linarith [mul_le_mul_of_nonneg_left b ep.le]
  have A := sum_le_sum fun i (_ : i ∈ univ) => A i
  --> A : ∑ i, ((e1 f i + 14 * eps * ∫ (x : XX), kin f i x) + th * aa * kk ^ 2 * ∫ (x : XX), f x ^ 2) ≤ ∑ i, d i
  have B := sum_le_sum fun i (_ : i ∈ univ) => sum_le_sum (B i)
  --> B : ∑ i, ∑ i_1 ∈ univ.erase i, ∫ (x : XX), f x ^ 2 / ‖x i - x i_1‖ ≤ ∑ i, ∑ i_1 ∈ univ.erase i, ((∫ (x : XX), Kv 2 (‖x i - x i_1‖ ^ 2) * f x ^ 2) + …)
  have := l.sm h p
  --> this : (E + nuclearRepulsion nuclei) * ∫ (x : XX), f x ^ 2 ≤ Mol.energy f
  have k (i : Fin 8) (c : ℝ) : ∑ j ∈ univ.erase i, c = 7*c := by simp
  have k' (c : ℝ) : ∑ i : Fin 8, c = 8*c := by simp
  simp only [sum_add_distrib, sum_sub_distrib, k, k', ← mul_sum, h.en, S2] at A B this
  --> A : (∑ x, e1 f x + 14 * eps * ∑ i, ∫ (x : XX), kin f i x) + 8 * (th * aa * kk ^ 2 * ∫ (x : XX), f x ^ 2) ≤ ∑ i, d i
  --> B : … ≤ (∑ x, ∑ x_1 ∈ univ.erase x, ∫ (x_2 : XX), Kv 2 (‖x_2 x - x_2 x_1‖ ^ 2) * f x_2 ^ 2) + 7 * ((4 * eps * ∑ i, ∫ (x : XX), kin f i x) - 8 * (rho / 13 * ∫ (x : XX), f x ^ 2))
  --> this : … ≤ (∑ i, e1 f i + 1 / 2 * ∑ x, ∑ x_1 ∈ univ.erase x, ∫ (x_2 : XX), f x_2 ^ 2 / ‖x_2 x - x_2 x_1‖) + nuclearRepulsion nuclei * ∫ (x : XX), f x ^ 2
  unfold TC; /-> ⊢ (E + (8 * th * aa * kk ^ 2 + 28 * rho / 13)) * ∫ (x : XX), f x ^ 2 ≤ … -/ linarith
lemma HI.pi {n} {f : Fin n → Space → ℂ} {c : Fin n → ℂ} (h : ∀ i, HI (f i) (c i)) : HI (fun x : Fin n → Space => ∏ i, f i (x i)) (∏ i, c i) :=
  ⟨Integrable.fintype_prod fun i => (h i).i, (integral_fintype_prod_volume_eq_prod f).trans (prod_congr rfl fun i _ => (h i).e)⟩
lemma HI.pi1 {f : Fin 8 → Space → ℂ} {c : Fin 8 → ℂ} (h : ∀ i, HI (f i) (c i)) {g : Space → ℂ} {d} (k : HI g d) (i) : HI (fun x : XX => g (x i)*∏ l, if l = i then 1 else f l (x l)) (d*∏ l, if l = i then 1 else c l) := by
  simp only [Fin.prod_univ_succAbove _ i, if_true, Fin.succAbove_ne, if_false, one_mul]
  --> ⊢ HI (fun x => g (x i) * ∏ x_1, f (i.succAbove x_1) (x (i.succAbove x_1))) (d * ∏ x, c (i.succAbove x))
  exact (k.prod (HI.pi fun l => h (i.succAbove l))).comp (volume_preserving_piFinSuccAbove (fun _ => Space) i)
lemma HI.pi2 {f : Fin 8 → Space → ℂ} {c : Fin 8 → ℂ} (h : ∀ i, HI (f i) (c i)) {g : Space × Space → ℂ} {d} (k : HI g d) {i j} (n : j ≠ i) : HI (fun x : XX => g (x i,x j)*∏ l, if l = i ∨ l = j then 1 else f l (x l)) (d*∏ l, if l = i ∨ l = j then 1 else c l) := by
  obtain ⟨j, rfl⟩ := Fin.exists_succAbove_eq n
  --> j : Fin 7;  n : i.succAbove j ≠ i
  --> ⊢ HI (fun x => g (x i, x (i.succAbove j)) * ∏ l, if l = i ∨ l = i.succAbove j then 1 else f l (x l)) (d * ∏ l, if l = i ∨ l = i.succAbove j then 1 else c l)
  simp only [Fin.prod_univ_succAbove _ i, Fin.prod_univ_succAbove _ j, Fin.succAbove_right_inj, true_or, false_or, if_true, Fin.succAbove_ne, if_false, one_mul]
  --> ⊢ HI (fun x => g (x i, x (i.succAbove j)) * ∏ x_1, f (i.succAbove (j.succAbove x_1)) (x (i.succAbove (j.succAbove x_1)))) (d * ∏ x, c (i.succAbove (j.succAbove x)))
  exact (k.prod (HI.pi fun l => h (i.succAbove (j.succAbove l)))).comp (volume_preserving_prodAssoc.symm.comp (((MeasurePreserving.id (volume : Measure Space)).prod (volume_preserving_piFinSuccAbove (fun _ => Space) j)).comp (volume_preserving_piFinSuccAbove (fun _ => Space) i)))
def sD (v w : H1) (y) := conj (v.f y)*w.f y
def hD (v w : H1) (y) := bk*∑ k, conj (v.g k y)*w.g k y+vv y*sD v w y
def jD (a b c d : H1) (y : Space × Space) := K2 2 y*(sD a b y.1*sD c d y.2)
def Tot (E : ℝ) (S H : ℕ → ℕ → ℂ) (J : ℕ → ℕ → ℕ → ℕ → ℂ) := ∑ a, ∑ b, (dco' a*dco' b:ℂ)*(m1 S H (dor a) (dor b)+2⁻¹*m2 S J (dor a) (dor b)-E*m0 S (dor a) (dor b))
lemma LB.tot (F : Facts) {E} (l : LB E) (w : ℕ → H1) (sm : ∀ p, ContDiff ℝ (⊤:ℕ∞) (w p).f) (cs : ∀ p, HasCompactSupport (w p).f) {S H : ℕ → ℕ → ℂ} {J : ℕ → ℕ → ℕ → ℕ → ℂ}
    (hS : ∀ p q, HI (sD (w p) (w q)) (S p q)) (hH : ∀ p q, HI (hD (w p) (w q)) (H p q)) (hJ : ∀ p r q t, HI (jD (w p) (w r) (w q) (w t)) (J p r q t)) : 0 ≤ (Tot (E+TC) S H J).re := by
  let P (a : DI) (x : XX) := ∏ k, (w (dor a k)).f (x k)
  let G i k (a : DI) (x : XX) := (w (dor a i)).g k (x i)*∏ l, if l = i then 1 else (w (dor a l)).f (x l)
  let Y x := ∑ a, dco' a*P a x
  have Ys : HasCompactSupport Y := by
    refine .intro (isCompact_iUnion fun a : DI => isCompact_univ_pi fun k => cs (dor a k)) fun x n => sum_eq_zero fun a _ => ?_
    --> x : XX;  n : x ∉ ⋃ i, Set.univ.pi fun k => tsupport (w (dor i k)).f;  a : DI;  x✝ : a ∈ univ
    --> ⊢ ↑(dco' a) * P a x = 0
    simp only [Set.mem_iUnion, Set.mem_univ_pi, not_exists, not_forall] at n
    --> n : ∀ (x_1 : DI), ∃ x_2, x x_2 ∉ tsupport (w (dor x_1 x_2)).f
    obtain ⟨k, n⟩ := n a
    --> k : Fin 8;  n : x k ∉ tsupport (w (dor a k)).f
    exact mul_eq_zero_of_right _ (prod_eq_zero (mem_univ k) (image_eq_zero_of_notMem_tsupport n))
  have Sy (L : ℂ →L[ℝ] ℝ) : Sm fun x => L (Y x) := ⟨L.contDiff.comp (ContDiff.sum fun a _ => contDiff_const.mul (contDiff_prod fun k _ => (sm _).comp (contDiff_apply ℝ Space k))), Ys.comp_left L.map_zero⟩
  have D (L : ℂ →L[ℝ] ℝ) i k x : pdv (fun x => L (Y x)) i k x = L (∑ a, dco' a*G i k a x) := by
    have := (Sy L).der x i k (x i)
    --> this : HasDerivAt (fun t => L (Y (update x i (x i + t • ee k)))) (pdv (fun x => L (Y x)) i k (update x i (x i))) 0
    rw [update_eq_self] at this
    --> this : HasDerivAt (fun t => L (Y (update x i (x i + t • ee k)))) (pdv (fun x => L (Y x)) i k x) 0
    refine this.unique (L.hasFDerivAt.comp_hasDerivAt _ (HasDerivAt.fun_sum fun a _ => HasDerivAt.const_mul _ ?_))
    --> a : DI;  x✝ : a ∈ univ  ⊢ HasDerivAt (fun t => P a (update x i (x i + t • ee k))) (G i k a x) 0
    have e y : P a (update x i y) = (w (dor a i)).f y*∏ l, if l = i then 1 else (w (dor a l)).f (x l) := by simp [P, Fin.prod_univ_succAbove _ i]
    simp only [e]; /-> ⊢ HasDerivAt (fun t => (w (dor a i)).f (x i + t • ee k) * ∏ l, if l = i then 1 else (w (dor a l)).f (x l)) (G i k a x) 0 -/ exact ((w _).p.d k _).mul_const _
  choose d I le using fun L : ℂ →L[ℝ] ℝ => l.reg F (Sy L) fun i j a b x => (congrArg L (det_P (fun p => (w p).f) i j a b x)).trans (L.map_neg _)
  --> d : (ℂ →L[ℝ] ℝ) → ℝ;  I : ∀ (L : ℂ →L[ℝ] ℝ), RI (edens fun x => L (Y x)) (d L)
  --> le : ∀ (L : ℂ →L[ℝ] ℝ), (E + TC) * ∫ (x : XX), L (Y x) ^ 2 ≤ d L
  let U (x : XX) : ℝ := ∑ i, vv (x i)+2⁻¹*S2 (fun i j => K2 2 (x i,x j))-(E+TC)
  have T a b : HI (fun x => bk*∑ i, ∑ k, conj (G i k a x)*G i k b x+U x*(conj (P a x)*P b x)) (m1 S H (dor a) (dor b)+2⁻¹*m2 S J (dor a) (dor b)-(E+TC:ℝ)*m0 S (dor a) (dor b)) := by
    have s i := hS (dor a i) (dor b i)
    --> s : ∀ (i : Fin 8), HI (sD (w (dor a i)) (w (dor b i))) (S (dor a i) (dor b i))
    have e x : conj (P a x)*P b x = ∏ l, sD (w (dor a l)) (w (dor b l)) (x l) := by simp only [P, map_prod, sD, prod_mul_distrib]
    have A i := (HI.pi1 s (hH (dor a i) (dor b i)) i).co (g := fun x => bk*∑ k, conj (G i k a x)*G i k b x+vv (x i)*(conj (P a x)*P b x)) (fun x => by
      --> i : Fin 8;  x : XX
      --> ⊢ ↑bk * … + ↑(vv (x i)) * ((starRingEnd ℂ) (P a x) * P b x) = hD (w (dor a i)) (w (dor b i)) (x i) * ∏ l, if l = i then 1 else sD (w (dor a l)) (w (dor b l)) (x l)
      simp only [P, G, hD, sD, Fin.prod_univ_succAbove _ i, if_true, Fin.succAbove_ne, if_false, one_mul, prod_mul_distrib, map_mul, map_prod, Fin.sum_univ_three]; ring) rfl
    --> A : ∀ (i : Fin 8), HI (fun x => ↑bk * ∑ k, (starRingEnd ℂ) (G i k a x) * G i k b x + ↑(vv (x i)) * ((starRingEnd ℂ) (P a x) * P b x)) (H (dor a i) (dor b i) * ∏ l, if l = i then 1 else S (dor a l) (dor b l))
    have B : HI (fun x => ∑ i, ∑ j, (if i = j then 0 else K2 2 (x i,x j):ℝ)*(conj (P a x)*P b x)) (m2 S J (dor a) (dor b)) := HI.sum _ fun i _ => HI.sum _ fun j _ => by
      --> i : Fin 8;  x✝¹ : i ∈ univ;  j : Fin 8;  x✝ : j ∈ univ
      --> ⊢ HI (fun x => ↑(if i = j then 0 else K2 2 (x i, x j)) * ((starRingEnd ℂ) (P a x) * P b x)) (if i = j then 0 else J (dor a i) (dor b i) (dor a j) (dor b j) * ∏ l, if l = i ∨ l = j then 1 else S (dor a l) (dor b l))
      split_ifs with n; /-> n : i = j  ⊢ HI (fun x => ↑0 * ((starRingEnd ℂ) (P a x) * P b x)) 0 -/ exact ⟨by simp, by simp⟩
      --> n : ¬i = j  ⊢ HI (fun x => ↑(K2 2 (x i, x j)) * ((starRingEnd ℂ) (P a x) * P b x)) (… * …)
      refine (HI.pi2 s (hJ ..) (Ne.symm n)).co (fun x => ?_) rfl
      --> x : XX
      --> ⊢ … = jD (w (dor a i)) (w (dor b i)) (w (dor a j)) (w (dor b j)) (x i, x j) * ∏ l, if l = i ∨ l = j then 1 else sD (w (dor a l)) (w (dor b l)) (x l)
      obtain ⟨j, rfl⟩ := Fin.exists_succAbove_eq (Ne.symm n)
      --> j : Fin 7;  x✝ : i.succAbove j ∈ univ;  n : ¬i = i.succAbove j
      --> ⊢ ↑(K2 2 (x i, x (i.succAbove j))) * ((starRingEnd ℂ) (P a x) * P b x) = jD (w (dor a i)) (w (dor b i)) (w (dor a (i.succAbove j))) (w (dor b (i.succAbove j))) (x i, x (i.succAbove j)) * ∏ l, if l = i ∨ l = i.succAbove j then 1 else …
      simp only [e, jD, Fin.prod_univ_succAbove _ i, Fin.prod_univ_succAbove _ j, Fin.succAbove_right_inj, true_or, false_or, if_true, Fin.succAbove_ne, if_false, one_mul]; ring
    refine (((HI.sum univ fun i _ => A i).add (B.mul 2⁻¹)).sub ((HI.pi s).mul (E+TC:ℝ))).co (fun x => ?_) rfl
    --> x : XX
    --> ⊢ … = ∑ i, (↑bk * ∑ k, (starRingEnd ℂ) (G i k a x) * G i k b x + ↑(vv (x i)) * ((starRingEnd ℂ) (P a x) * P b x)) + 2⁻¹ * ∑ i, ∑ j, ↑(if i = j then 0 else K2 2 (x i, x j)) * ((starRingEnd ℂ) (P a x) * P b x) - ↑(E + TC) * ∏ i, sD (w (dor a i)) (w (dor b i)) (x i)
    have q (g : Fin 8 → Fin 8 → ℝ) : S2 g = ∑ i, ∑ j, if i = j then 0 else g i j := sum_congr rfl fun i _ => by rw [← filter_ne, sum_filter]; /-> g : Fin 8 → Fin 8 → ℝ;  i : Fin 8;  x✝ : i ∈ univ  ⊢ (∑ a, if i ≠ a then g i a else 0) = ∑ j, if i = j then 0 else g i j -/ simp only [ite_not]
    simp only [U, q, ← e, sum_add_distrib, ← sum_mul, ← mul_sum]; push_cast; /-> ⊢ … + (∑ i, ↑(vv (x i)) + 2⁻¹ * ∑ x_1, ∑ i, ↑(if x_1 = i then 0 else K2 2 (x x_1, x i)) - (↑E + ↑TC)) * ((starRingEnd ℂ) (P a x) * P b x) = ↑bk * ∑ i, … + (∑ i, ↑(vv (x i))) * ((starRingEnd ℂ) (P a x) * P b x) + 2⁻¹ * ((∑ i, ∑ i_1, ↑(if i = i_1 then 0 else K2 2 (x i, x i_1))) * ((starRingEnd ℂ) (P a x) * P b x)) - (↑E + ↑TC) * ((starRingEnd ℂ) (P a x) * P b x) -/ ring
  have T := (HI.sum univ fun a _ => HI.sum univ fun b _ => (T a b).mul (dco' a*dco' b)).re
  --> T : RI (fun x => (∑ i, ∑ i_1, ↑(dco' i) * ↑(dco' i_1) * (↑bk * ∑ i_2, ∑ k, (starRingEnd ℂ) (G i_2 k i x) * G i_2 k i_1 x + ↑(U x) * ((starRingEnd ℂ) (P i x) * P i_1 x))).re) (∑ i, ∑ i_1, ↑(dco' i) * ↑(dco' i_1) * (m1 S H (dor i) (dor i_1) + 2⁻¹ * m2 S J (dor i) (dor i_1) - ↑(E + TC) * m0 S (dor i) (dor i_1))).re
  have R L := (I L).sub ((Sy L).N.mul (E+TC))
  --> R : ∀ (L : ℂ →L[ℝ] ℝ), RI (fun x => edens (fun x => L (Y x)) x - (E + TC) * L (Y x) ^ 2) (d L - (E + TC) * ∫ (x : XX), L (Y x) ^ 2)
  refine (add_nonneg (sub_nonneg.2 (le Complex.reCLM)) (sub_nonneg.2 (le Complex.imCLM))).trans (((R _).add (R _)).le T (.of_forall fun x => le_of_eq ?_))
  --> x : XX
  --> ⊢ edens (fun x => Complex.reCLM (Y x)) x - (E + TC) * Complex.reCLM (Y x) ^ 2 + (edens (fun x => Complex.imCLM (Y x)) x - (E + TC) * Complex.imCLM (Y x) ^ 2) = (∑ i, ∑ i_1, ↑(dco' i) * ↑(dco' i_1) * (↑bk * ∑ i_2, ∑ k, (starRingEnd ℂ) (G i_2 k i x) * G i_2 k i_1 x + ↑(U x) * ((starRingEnd ℂ) (P i x) * P i_1 x))).re
  have q (g : DI → ℂ) : ∑ a, ∑ b, (dco' a*dco' b:ℂ)*(conj (g a)*g b) = (((∑ a, dco' a*g a).re^2+(∑ a, dco' a*g a).im^2:ℝ):ℂ) := by
    rw [sq, sq, ← Complex.normSq_apply, Complex.normSq_eq_conj_mul_self, map_sum, sum_mul_sum]
    --> ⊢ … = ∑ i, ∑ j, (starRingEnd ℂ) (↑(dco' i) * g i) * (↑(dco' j) * g j)
    exact sum_congr rfl fun _ _ => sum_congr rfl fun _ _ => by rw [map_mul, Complex.conj_ofReal]; /-> x✝³ : DI;  x✝² : x✝³ ∈ univ;  x✝¹ : DI;  x✝ : x✝¹ ∈ univ  ⊢ ↑(dco' x✝³) * ↑(dco' x✝¹) * ((starRingEnd ℂ) (g x✝³) * g x✝¹) = ↑(dco' x✝³) * (starRingEnd ℂ) (g x✝³) * (↑(dco' x✝¹) * g x✝¹) -/ ring
  have sw {n} (g : Fin n → DI → DI → ℂ) : ∑ a, ∑ b, (dco' a*dco' b:ℂ)*∑ i, g i a b = ∑ i, ∑ a, ∑ b, (dco' a*dco' b:ℂ)*g i a b := by
    simp only [mul_sum]; /-> ⊢ ∑ x, ∑ x_1, ∑ i, ↑(dco' x) * ↑(dco' x_1) * g i x x_1 = ∑ i, ∑ a, ∑ b, ↑(dco' a) * ↑(dco' b) * g i a b -/ exact (sum_congr rfl fun _ _ => sum_comm).trans sum_comm
  simp only [mul_add, sum_add_distrib, mul_left_comm (_*_) (bk:ℂ), mul_left_comm (_*_) (U x:ℂ), ← mul_sum _ _ (bk:ℂ), ← mul_sum _ _ (U x:ℂ), sw]
  --> ⊢ … = (↑bk * ∑ x_1, ∑ i, ∑ a, ∑ b, ↑(dco' a) * ↑(dco' b) * ((starRingEnd ℂ) (G x_1 i a x) * G x_1 i b x) + ↑(U x) * ∑ i, ∑ i_1, ↑(dco' i) * ↑(dco' i_1) * ((starRingEnd ℂ) (P i x) * P i_1 x)).re
  simp only [q (P · x), fun i k => q (G i k · x), ← Complex.ofReal_sum, Complex.add_re, Complex.re_ofReal_mul, Complex.ofReal_re]
  --> ⊢ … = bk * ∑ i, ∑ i_1, ((∑ a, ↑(dco' a) * G i i_1 a x).re ^ 2 + (∑ a, ↑(dco' a) * G i i_1 a x).im ^ 2) + U x * ((∑ a, ↑(dco' a) * P a x).re ^ 2 + (∑ a, ↑(dco' a) * P a x).im ^ 2)
  simp only [edens, kin, D]
  simp only [U, S2, sum_add_distrib, ← sum_mul, ← mul_sum, Complex.reCLM_apply, Complex.imCLM_apply, Y]; ring
structure Cv {X : Type} [MeasureSpace X] (p : ENNReal) (G : ℕ → X → ℂ) (g : X → ℂ) : Prop where
  m : ∀ n, AEStronglyMeasurable (G n) volume
  b : ∃ B : X → ℝ, MemLp B p volume ∧ ∀ n x, ‖G n x‖ ≤ B x
  t : ∀ x, Tendsto (G · x) atTop (𝓝 (g x))
section
variable {X : Type} [MeasureSpace X] {p : ENNReal} {G H : ℕ → X → ℂ} {g h : X → ℂ}
lemma Cv.add (a : Cv p G g) (b : Cv p H h) : Cv p (fun n x => G n x+H n x) fun x => g x+h x := by
  obtain ⟨A, i, k⟩ := a.b; obtain ⟨B, j, l⟩ := b.b
  --> A : X → ℝ;  i : MemLp A p volume;  k : ∀ (n : ℕ) (x : X), ‖G n x‖ ≤ A x;  B : X → ℝ
  --> j : MemLp B p volume;  l : ∀ (n : ℕ) (x : X), ‖H n x‖ ≤ B x
  exact ⟨fun n => (a.m n).add (b.m n), ⟨_, i.add j, fun n x => norm_add_le_of_le (k n x) (l n x)⟩, fun x => (a.t x).add (b.t x)⟩
lemma Cv.bm (a : Cv p G g) (m : ∀ n, AEStronglyMeasurable (H n) volume) (C) (b : ∀ n x, ‖H n x‖ ≤ C) (t : ∀ x, Tendsto (H · x) atTop (𝓝 (h x))) : Cv p (fun n x => H n x*G n x) fun x => h x*g x := by
  obtain ⟨A, i, k⟩ := a.b
  --> A : X → ℝ;  i : MemLp A p volume;  k : ∀ (n : ℕ) (x : X), ‖G n x‖ ≤ A x
  exact ⟨fun n => (m n).mul (a.m n), ⟨_, i.const_mul C, fun n x => norm_mul_le_of_le (b n x) (k n x)⟩, fun x => (t x).mul (a.t x)⟩
lemma Cv.mul (a : Cv 2 G g) (b : Cv 2 H h) : Cv 1 (fun n x => conj (G n x)*H n x) fun x => conj (g x)*h x := by
  obtain ⟨A, i, k⟩ := a.b; obtain ⟨B, j, l⟩ := b.b
  --> A : X → ℝ;  i : MemLp A 2 volume;  k : ∀ (n : ℕ) (x : X), ‖G n x‖ ≤ A x;  B : X → ℝ
  --> j : MemLp B 2 volume;  l : ∀ (n : ℕ) (x : X), ‖H n x‖ ≤ B x
  exact ⟨fun n => (a.m n).star.mul (b.m n), ⟨_, memLp_one_iff_integrable.2 (i.integrable_mul j), fun n x => norm_mul_le_of_le (by simpa using k n x) (l n x)⟩, fun x => (a.t x).star.mul (b.t x)⟩
lemma Cv.lp (a : Cv p G g) (n) : MemLp (G n) p volume := by obtain ⟨A, i, k⟩ := a.b; /-> A : X → ℝ;  i : MemLp A p volume;  k : ∀ (n : ℕ) (x : X), ‖G n x‖ ≤ A x -/ exact i.mono' (a.m n) (.of_forall (k n))
lemma Cv.hi (a : Cv 1 G g) (n) : HI (G n) (∫ x, G n x) := ⟨memLp_one_iff_integrable.1 (a.lp n), rfl⟩
lemma Cv.lim (a : Cv 1 G g) : Tendsto (fun n => ∫ x, G n x) atTop (𝓝 (∫ x, g x)) := by
  obtain ⟨A, i, k⟩ := a.b
  --> A : X → ℝ;  i : MemLp A 1 volume;  k : ∀ (n : ℕ) (x : X), ‖G n x‖ ≤ A x
  exact tendsto_integral_of_dominated_convergence A a.m (memLp_one_iff_integrable.1 i) (fun n => .of_forall (k n)) (.of_forall a.t)
lemma cvc (a : MemLp g p volume) : Cv p (fun _ => g) g := ⟨fun _ => a.1, ⟨_, a.norm, fun _ _ => le_rfl⟩, fun _ => tendsto_const_nhds⟩
end
lemma cutoff (v : H1) : ∃ w : ℕ → H1, (ContDiff ℝ (⊤:ℕ∞) v.f → ∀ n, ContDiff ℝ (⊤:ℕ∞) (w n).f) ∧ (∀ n, HasCompactSupport (w n).f) ∧ Cv 2 (fun n => (w n).f) v.f ∧ ∀ k, Cv 2 (fun n => (w n).g k) (v.g k) := by
  obtain ⟨b, d, s, z⟩ : ∃ b : Space → ℂ, ContDiff ℝ (⊤:ℕ∞) b ∧ HasCompactSupport b ∧ b 0 = 1 := by
    let b : ContDiffBump (0:Space) := default
    exact ⟨fun x => b x, Complex.ofRealCLM.contDiff.comp b.contDiff, b.hasCompactSupport.comp_left (g := Complex.ofReal) rfl, by simp [b.one_of_mem_closedBall (Metric.mem_closedBall_self b.rIn_pos.le)]⟩
  obtain ⟨e, -, p, t⟩ := exists_seq_strictAnti_tendsto' (zero_lt_one' ℝ)
  --> e : ℕ → ℝ;  p : ∀ (n : ℕ), e n ∈ Set.Ioo 0 1;  t : Tendsto e atTop (𝓝 0)
  have c := d.continuous
  --> c : Continuous b
  have c' k : Continuous fun x => fderiv ℝ b x (ee k) := (d.continuous_fderiv (by simp)).clm_apply continuous_const
  have A {g} (m : C2 g) : Cv 2 (fun n x => b (e n•x)*g x) g := by
    obtain ⟨C, h⟩ := s.exists_bound_of_continuous c
    --> C : ℝ;  h : ∀ (x : Space), ‖b x‖ ≤ C
    simpa [z] using (cvc m).bm (H := fun n x => b (e n•x)) (fun n => Continuous.aestronglyMeasurable (by fun_prop)) C (fun _ _ => h _) fun x => (c.tendsto _).comp (t.smul_const x)
  have B k : Cv 2 (fun n x => e n•fderiv ℝ b (e n•x) (ee k)*v.f x+b (e n•x)*v.g k x) (v.g k) := by
    obtain ⟨C, h⟩ := (s.fderiv_apply ℝ (ee k)).exists_bound_of_continuous (c' k)
    --> C : ℝ;  h : ∀ (x : Space), ‖(fderiv ℝ b x) (ee k)‖ ≤ C
    simpa using ((cvc v.p.a).bm (H := fun n x => e n•fderiv ℝ b (e n•x) (ee k)) (fun n => (((c' k).comp (continuous_const_smul (e n))).const_smul (e n)).aestronglyMeasurable) C (fun n x => by
      --> n : ℕ;  x : Space  ⊢ ‖e n • (fderiv ℝ b (e n • x)) (ee k)‖ ≤ C
      rw [norm_smul, Real.norm_of_nonneg (p n).1.le]; exact (mul_le_of_le_one_left (norm_nonneg _) (p n).2.le).trans (h _)) fun x => t.smul (((c' k).tendsto _).comp (t.smul_const x))).add (A (v.p.b k))
  have := v.p.c
  --> this : Continuous v.f
  refine ⟨fun n => (⟨(fun x => b (e n•x)*v.f x, fun k x => e n•fderiv ℝ b (e n•x) (ee k)*v.f x+b (e n•x)*v.g k x), by fun_prop, (A v.p.a).lp n, fun k => (B k).lp n, fun k x => ?_⟩ : HS), fun h n => (d.comp (contDiff_const_smul (e n))).mul h, fun n => (s.comp_smul (p n).1.ne').mul_right, A v.p.a, B⟩
  --> n : ℕ;  k : Fin 3;  x : Space
  --> ⊢ HasDerivAt (fun t => (fun x => b (e n • x) * v.f x, fun k x => e n • (fderiv ℝ b (e n • x)) (ee k) * v.f x + b (e n • x) * v.g k x).1 (x + t • ee k)) ((fun x => b (e n • x) * v.f x, fun k x => e n • (fderiv ℝ b (e n • x)) (ee k) * v.f x + b (e n • x) * v.g k x).2 k x) 0
  refine (((d.differentiable (by simp) _).hasFDerivAt.comp_hasDerivAt _ ((((hasDerivAt_id (0:ℝ)).smul_const (ee k)).const_add x).fun_const_smul (e n))).fun_mul (v.p.d k x)).congr_deriv (by simp)
lemma hD_i (F : Facts) {p q} (a : p < MM 2) (b : q < MM 2) : HI (hD (ow 2 p) (ow 2 q)) (TH p q) := by
  have A o (m : o ∈ range 3) := (qq_i o (ow 2 p) (ow 2 q)).co (fun _ => rfl) ((fv_q (mem_range.1 m) _ _ _).trans (ow_i F (by omega) (by simp at m; omega) a b)).symm
  --> A : ∀ o ∈ range 3, HI (fun x => ↑aa * ∑ i, (starRingEnd ℂ) ((ow 2 p).g i x) * (ow 2 q).g i x - 13 * ((starRingEnd ℂ) (↑(Up o x) * (ow 2 p).f x) * (ow 2 q).f x)) ↑(OG 2 o p q)
  have B := (HI.sum univ fun k _ => cin ((ow 2 p).p.b k) ((ow 2 q).p.b k)).co (fun _ => rfl) ((ow_i F (o := 4) (by omega) (by omega) a b).symm.trans (fv_4 _ _ _))
  --> B : HI (fun x => ∑ i, (starRingEnd ℂ) ((ow 2 p).g i x) * (ow 2 q).g i x) ↑(OG 2 4 p q)
  refine (((HI.sum _ fun o m => (A o m).mul (wt o)).mul th).add (B.mul (bk-th*aa))).co (fun x => ?_) (by simp only [TH, bk]; push_cast; /-> ⊢ ↑th * ∑ x ∈ range 3, ↑(wt x) * ↑(OG 2 x p q) + (1 / 2 + 14 * ↑eps - ↑th * ↑aa) * ↑(OG 2 4 p q) = ↑th * ∑ x ∈ range 3, ↑(wt x) * ↑(OG 2 x p q) + (1 / 2 + 14 * ↑eps - ↑th * ↑aa) * ↑(OG 2 4 p q) -/ rfl)
  --> x : Space
  --> ⊢ hD (ow 2 p) (ow 2 q) x = ↑th * ∑ i ∈ range 3, ↑(wt i) * (↑aa * ∑ i, (starRingEnd ℂ) ((ow 2 p).g i x) * (ow 2 q).g i x - 13 * ((starRingEnd ℂ) (↑(Up i x) * (ow 2 p).f x) * (ow 2 q).f x)) + (↑bk - ↑th * ↑aa) * ∑ i, (starRingEnd ℂ) ((ow 2 p).g i x) * (ow 2 q).g i x
  simp [hD, sD, vv, sum_range_succ, wtv]; ring
theorem upper (F : Facts) {E} (l : LB E) : E ≤ Eup := by
  choose w sm cs A B using fun p => cutoff (ow 2 p)
  --> w : ℕ → ℕ → H1;  sm : ∀ (p : ℕ), ContDiff ℝ (↑⊤) (ow 2 p).f → ∀ (n : ℕ), ContDiff ℝ (↑⊤) (w p n).f
  --> cs : ∀ (p n : ℕ), HasCompactSupport (w p n).f;  A : ∀ (p : ℕ), Cv 2 (fun n => (w p n).f) (ow 2 p).f
  --> B : ∀ (p : ℕ) (k : Fin 3), Cv 2 (fun n => (w p n).g k) ((ow 2 p).g k)
  obtain ⟨C, hC⟩ := Kv_b 2
  --> C : ℝ;  hC : ∀ (r : ℝ), ‖Kv 2 (r ^ 2)‖ ≤ C
  have S p q : Cv 1 (fun n => sD (w p n) (w q n)) (sD (ow 2 p) (ow 2 q)) := (A p).mul (A q)
  have H p q : Cv 1 (fun n => hD (w p n) (w q n)) (hD (ow 2 p) (ow 2 q)) := by
    have g k := (B p k).mul (B q k)
    --> g : ∀ (k : Fin 3), Cv 1 (fun n x => (starRingEnd ℂ) ((w p n).g k x) * (w q n).g k x) fun x => (starRingEnd ℂ) ((ow 2 p).g k x) * (ow 2 q).g k x
    unfold hD; simp only [Fin.sum_univ_three]
    --> ⊢ Cv 1 (fun n y => ↑bk * ((starRingEnd ℂ) ((w p n).g 0 y) * (w q n).g 0 y + (starRingEnd ℂ) ((w p n).g 1 y) * (w q n).g 1 y + (starRingEnd ℂ) ((w p n).g 2 y) * (w q n).g 2 y) + ↑(vv y) * sD (w p n) (w q n) y) fun y => ↑bk * ((starRingEnd ℂ) ((ow 2 p).g 0 y) * (ow 2 q).g 0 y + (starRingEnd ℂ) ((ow 2 p).g 1 y) * (ow 2 q).g 1 y + (starRingEnd ℂ) ((ow 2 p).g 2 y) * (ow 2 q).g 2 y) + ↑(vv y) * sD (ow 2 p) (ow 2 q) y
    refine ((((g 0).add (g 1)).add (g 2)).bm (H := fun _ _ => bk) (fun _ => aestronglyMeasurable_const) _ (fun _ _ => le_rfl) fun _ => tendsto_const_nhds).add ((S p q).bm (H := fun _ y => vv y) (fun _ => Continuous.aestronglyMeasurable (by unfold vv; fun_prop)) (‖-13*th‖*∑ o ∈ range 3, ‖wt o‖*C) (fun _ _ => ?_) fun _ => tendsto_const_nhds)
    --> x✝ : Space  ⊢ ‖↑(vv x✝)‖ ≤ ‖-13 * th‖ * ∑ o ∈ range 3, ‖wt o‖ * C
    rw [Complex.norm_real]; /-> ⊢ ‖vv x✝‖ ≤ ‖-13 * th‖ * ∑ o ∈ range 3, ‖wt o‖ * C -/ exact norm_mul_le_of_le le_rfl (norm_sum_le_of_le _ fun o _ => norm_mul_le_of_le le_rfl (hC _))
  have J p r q t : Cv 1 (fun n => jD (w p n) (w r n) (w q n) (w t n)) (jD (ow 2 p) (ow 2 r) (ow 2 q) (ow 2 t)) := by
    obtain ⟨A, i, k⟩ := (S p r).b; obtain ⟨B, j, l⟩ := (S q t).b
    --> A : Space → ℝ;  i : MemLp A 1 volume;  k : ∀ (n : ℕ) (x : Space), ‖sD (w p n) (w r n) x‖ ≤ A x
    --> B : Space → ℝ;  j : MemLp B 1 volume;  l : ∀ (n : ℕ) (x : Space), ‖sD (w q n) (w t n) x‖ ≤ B x
    exact Cv.bm (H := fun _ y => K2 2 y) ⟨fun n => (((S p r).hi n).prod ((S q t).hi n)).i.1, ⟨_, memLp_one_iff_integrable.2 ((memLp_one_iff_integrable.1 i).mul_prod (memLp_one_iff_integrable.1 j)), fun n x => norm_mul_le_of_le (k n x.1) (l n x.2)⟩, fun x => ((S p r).t x.1).mul ((S q t).t x.2)⟩ (fun _ => Continuous.aestronglyMeasurable (by unfold K2; fun_prop)) C (fun _ _ => by rw [Complex.norm_real]; exact hC _) fun _ => tendsto_const_nhds
  have P n := l.tot F (w · n) (fun p => sm p (by rw [ow, funext (fw_f _ _)]; exact ContDiff.sum fun _ _ => contDiff_const.mul (Bf_s ..)) n) (cs · n) (fun p q => (S p q).hi n) (fun p q => (H p q).hi n) (fun p r q t => (J p r q t).hi n)
  --> P : ∀ (n : ℕ), 0 ≤ (Tot (E + TC) (fun p q => ∫ (x : Space), sD (w p n) (w q n) x) (fun p q => ∫ (x : Space), hD (w p n) (w q n) x) fun p r q t => ∫ (x : Space × Space), jD (w p n) (w r n) (w q n) (w t n) x).re
  have := ge_of_tendsto' (x := atTop) ((Complex.continuous_re.tendsto (576*TE-(E+TC)*(576*TN):ℝ)).comp ?_) P
  --> this : 0 ≤ (↑(576 * TE - (E + TC) * (576 * TN))).re
  · rw [Complex.ofReal_re] at this
    --> this : 0 ≤ 576 * TE - (E + TC) * (576 * TN)
    have : E+TC ≤ TE/TN := by rw [le_div_iff₀ F.up_.1]; /-> ⊢ (E + TC) * TN ≤ TE -/ linarith
    linarith [F.up_.2]
  --> ⊢ Tendsto (fun c => Tot (E + TC) (fun p q => ∫ (x : Space), sD (w p c) (w q c) x) (fun p q => ∫ (x : Space), hD (w p c) (w q c) x) fun p r q t => ∫ (x : Space × Space), jD (w p c) (w r c) (w q c) (w t c) x) atTop (𝓝 ↑(576 * TE - (E + TC) * (576 * TN)))
  rw [← det_N, ← det_E F (JJ_s F (by omega))]
  --> ⊢ Tendsto … atTop (𝓝 ↑(∑ x, ∑ y, dco' x * dco' y * (m1 TS TH (dor x) (dor y) + 2⁻¹ * m2 TS TJ (dor x) (dor y)) - (E + TC) * ∑ x, ∑ y, dco' x * dco' y * m0 TS (dor x) (dor y)))
  simp only [mul_sum, mul_left_comm (E+TC), ← sum_sub_distrib, ← mul_sub, Tot]
  --> ⊢ Tendsto (fun c => ∑ a, ∑ b, ↑(dco' a) * ↑(dco' b) * (m1 … … (dor a) (dor b) + 2⁻¹ * m2 (fun p q => ∫ (x : Space), sD (w p c) (w q c) x) (fun p r q t => …) (dor a) (dor b) - ↑(E + TC) * m0 (fun p q => ∫ (x : Space), sD (w p c) (w q c) x) (dor a) (dor b))) atTop (𝓝 ↑(∑ x, ∑ x_1, dco' x * dco' x_1 * (m1 TS TH (dor x) (dor x_1) + 2⁻¹ * m2 TS TJ (dor x) (dor x_1) - (E + TC) * m0 TS (dor x) (dor x_1))))
  push_cast
  --> ⊢ Tendsto (fun c => ∑ x, ∑ x_1, ↑(dco' x) * ↑(dco' x_1) * (m1 … … (dor x) (dor x_1) + 2⁻¹ * m2 … … (dor x) (dor x_1) - (↑E + ↑TC) * m0 … (dor x) (dor x_1))) atTop (𝓝 (∑ x, ∑ x_1, ↑(dco' x) * ↑(dco' x_1) * (↑(m1 TS TH (dor x) (dor x_1)) + 2⁻¹ * ↑(m2 TS TJ (dor x) (dor x_1)) - (↑E + ↑TC) * ↑(m0 TS (dor x) (dor x_1)))))
  refine tendsto_finset_sum _ fun a _ => tendsto_finset_sum _ fun b _ => .const_mul _ ?_
  --> a : DI;  x✝¹ : a ∈ univ;  b : DI;  x✝ : b ∈ univ
  --> ⊢ Tendsto (fun c => m1 … … (dor a) (dor b) + 2⁻¹ * m2 … … (dor a) (dor b) - (↑E + ↑TC) * m0 … (dor a) (dor b)) atTop (𝓝 (↑(m1 TS TH (dor a) (dor b)) + 2⁻¹ * ↑(m2 TS TJ (dor a) (dor b)) - (↑E + ↑TC) * ↑(m0 TS (dor a) (dor b))))
  have L := dor_l F
  --> L : ∀ (x : DI) (i : Fin 8), dor x i < MM 2
  have s i : Tendsto _ atTop (𝓝 (TS (dor a i) (dor b i):ℂ)) := (S (dor a i) (dor b i)).lim.trans_eq (congrArg _ (ow_S F (by omega) (L a i) (L b i)).e)
  --> s : ∀ (i : Fin 8), Tendsto (fun n => ∫ (x : Space), sD (w (dor a i) n) (w (dor b i) n) x) atTop (𝓝 ↑(TS (dor a i) (dor b i)))
  refine .sub (.add ?_ (.const_mul _ ?_)) (.const_mul _ ?_) <;> simp only [m0, m1, m2] <;> push_cast
  --> ⊢ Tendsto (fun c => ∑ x, (∫ (x_1 : Space), hD (w (dor a x) c) (w (dor b x) c) x_1) * ∏ x_1, if x_1 = x then 1 else ∫ (x : Space), sD (w (dor a x_1) c) (w (dor b x_1) c) x) atTop (𝓝 (∑ x, ↑(TH (dor a x) (dor b x)) * ∏ i, ↑(if i = x then 1 else TS (dor a i) (dor b i))))
  · exact tendsto_finset_sum _ fun i _ => .mul ((H _ _).lim.trans_eq (congrArg _ (hD_i F (L a i) (L b i)).e)) (tendsto_finset_prod _ fun l _ => by split_ifs; /-> i : Fin 8;  x✝¹ : i ∈ univ;  l : Fin 8;  x✝ : l ∈ univ;  h✝ : l = i  ⊢ Tendsto (fun c => 1) atTop (𝓝 ↑1) -/ exacts [tendsto_const_nhds, s l])
  --> ⊢ Tendsto (fun c => ∑ x, ∑ x_1, if x = x_1 then 0 else (∫ (x_2 : Space × Space), jD (w (dor a x) c) (w (dor b x) c) (w (dor a x_1) c) (w (dor b x_1) c) x_2) * ∏ x_2, if x_2 = x ∨ x_2 = x_1 then 1 else ∫ (x : Space), sD (w (dor a x_2) c) (w (dor b x_2) c) x) atTop (𝓝 (∑ x, ∑ i, ↑(if x = i then 0 else TJ (dor a x) (dor b x) (dor a i) (dor b i) * ∏ l, if l = x ∨ l = i then 1 else TS (dor a l) (dor b l))))
  · refine tendsto_finset_sum _ fun i _ => tendsto_finset_sum _ fun j _ => ?_
    --> i : Fin 8;  x✝¹ : i ∈ univ;  j : Fin 8;  x✝ : j ∈ univ
    --> ⊢ Tendsto (fun c => if i = j then 0 else (∫ (x : Space × Space), jD (w (dor a i) c) (w (dor b i) c) (w (dor a j) c) (w (dor b j) c) x) * ∏ x, if x = i ∨ x = j then 1 else ∫ (x_1 : Space), sD (w (dor a x) c) (w (dor b x) c) x_1) atTop (𝓝 ↑(if i = j then 0 else TJ (dor a i) (dor b i) (dor a j) (dor b j) * ∏ l, if l = i ∨ l = j then 1 else TS (dor a l) (dor b l)))
    split_ifs; /-> h✝ : i = j  ⊢ Tendsto (fun c => 0) atTop (𝓝 ↑0) -/ exact tendsto_const_nhds
    --> h✝ : ¬i = j  ⊢ Tendsto (fun c => …) atTop (𝓝 ↑(… * …))
    push_cast
    --> ⊢ Tendsto … atTop (𝓝 (↑(TJ (dor a i) (dor b i) (dor a j) (dor b j)) * ∏ i_1, ↑(if i_1 = i ∨ i_1 = j then 1 else TS (dor a i_1) (dor b i_1))))
    exact .mul ((J ..).lim.trans_eq (congrArg _ ((JJ_i F (by omega) (L a i) (L a j) (L b i) (L b j)).co (fun x => by simp only [jD, sD, pf, map_mul]; ring) rfl).e)) (tendsto_finset_prod _ fun l _ => by split_ifs; /-> l : Fin 8;  x✝ : l ∈ univ;  h✝ : l = i ∨ l = j  ⊢ Tendsto (fun c => 1) atTop (𝓝 ↑1) -/ exacts [tendsto_const_nhds, s l])
  --> ⊢ Tendsto (fun c => ∏ x, ∫ (x_1 : Space), sD (w (dor a x) c) (w (dor b x) c) x_1) atTop (𝓝 (∏ i, ↑(TS (dor a i) (dor b i))))
  · exact tendsto_finset_prod _ fun l _ => s l
theorem both (F : Facts) {a b : ℝ} (ha : a < bnd 0) (hb : bnd 1 < b) : Claim a ∧ ¬Claim b := by
  have ex e (h : 0 < e) : ∃ f, Mol.IsState f ∧ Mol.energy f < Eup+e+nuclearRepulsion nuclei := by
    by_contra! k; /-> k : ∀ (f : (Fin 8 → Space) → ℝ), Mol.IsState f → Eup + e + nuclearRepulsion nuclei ≤ Mol.energy f  ⊢ False -/ linarith [upper F (E := Eup+e) k]
  have G : Mol.groundEnergy ≤ Eup+nuclearRepulsion nuclei := le_of_forall_pos_le_add fun e h => by
    --> e : ℝ;  h : 0 < e  ⊢ Mol.groundEnergy ≤ Eup + nuclearRepulsion nuclei + e
    obtain ⟨f, s, l⟩ := ex e h; /-> f : (Fin 8 → Space) → ℝ;  s : Mol.IsState f;  l : Mol.energy f < Eup + e + nuclearRepulsion nuclei -/ exact (csInf_le (bddE F) ⟨f, s, rfl⟩).trans (by linarith)
  have k0 := F.fin_.1
  --> k0 : 0 < kap 0
  have k1 := F.fin_.2.1
  --> k1 : kap 1 < 0
  have E s (h : kap s ≠ 0) : 2.1*kap s*(bnd s-8) = Elo s-Eup := by unfold bnd; field_simp; /-> ⊢ 2.1 * kap s * 8 + (Elo s - Eup) - 2.1 * kap s * 8 = Elo s - Eup -/ ring
  let S := {a | ∃ ε > 0, ∀ ψ, Mol.IsState ψ → Mol.energy ψ ≤ Mol.groundEnergy+ε → a ≤ Ob ψ}
  have A : a ∈ S := ⟨2.1*kap 0*(bnd 0-a), by have := sub_pos.2 ha; positivity, fun f s l => le_of_mul_le_mul_left (by linarith [lower F two_pos s, E 0 k0.ne']) k0⟩
  have B : ∀ x ∈ S, x ≤ bnd 1 := by
    rintro x ⟨e, p, h⟩; by_contra! n
    --> x e : ℝ;  p : e > 0
    --> h : ∀ (ψ : (Fin 8 → Space) → ℝ), Mol.IsState ψ → Mol.energy ψ ≤ Mol.groundEnergy + e → x ≤ Ob ψ
    --> n : bnd 1 < x  ⊢ False
    obtain ⟨f, s, _⟩ := ex 1 one_pos
    --> f : (Fin 8 → Space) → ℝ;  s : Mol.IsState f
    --> right✝ : Mol.energy f < Eup + 1 + nuclearRepulsion nuclei
    have q : 0 < -kap 1*(x-bnd 1) := by nlinarith
    obtain ⟨_, ⟨g, t, rfl⟩, l⟩ := exists_lt_of_csInf_lt (s := Mol.energy '' {f | Mol.IsState f}) ⟨_, f, s, rfl⟩ (lt_min (lt_add_of_pos_right Mol.groundEnergy p) (lt_add_of_pos_right Mol.groundEnergy q))
    --> g : (Fin 8 → Space) → ℝ;  t : g ∈ {f | Mol.IsState f}
    --> l : Mol.energy g < min (Mol.groundEnergy + e) (Mol.groundEnergy + -kap 1 * (x - bnd 1))
    rw [lt_min_iff] at l
    --> l : Mol.energy g < Mol.groundEnergy + e ∧ Mol.energy g < Mol.groundEnergy + -kap 1 * (x - bnd 1)
    linarith [mul_le_mul_of_nonpos_left (h g t l.1.le) k1.le, lower F one_lt_two t, E 1 k1.ne, l.2]
  exact ⟨le_csSup ⟨_, B⟩ A, not_le.2 ((csSup_le ⟨_, A⟩ B).trans_lt hb)⟩
end
theorem main : Facts → Claim (9.11866) ∧ ¬Claim (11.34755) :=
  fun F => both F F.fin_.2.2.1 F.fin_.2.2.2
```
